# BeLi₂N in a plasma: bounds proved in Lean

## Problem

I want rigorous lower and upper bounds on the ground-state energy of the cluster BeLi₂N in a plasma, in hartree. Between every two charges, 1/r becomes exp(−μr)/r, as in Debye's theory, with μ = 0.13 per bohr. Otherwise the Hamiltonian is the nonrelativistic Coulomb one, with fixed point nuclei, and the energy includes their repulsion. The Lean file below gives their positions in bohr.

## Result

The exact value is between -79.3441 and -78.114. The bounds differ by 1.6% of the size of the lower one.

## The claim in Lean 4

```lean
import Mathlib

open MeasureTheory

abbrev Space := EuclideanSpace ℝ (Fin 3)

/-- `N` quantum particles: their masses, their potential energy, and a condition on their wave function. -/
structure Particles (N : ℕ) where
  mass : Fin N → ℝ
  potential : (Fin N → Space) → ℝ
  Allowed : ((Fin N → Space) → ℝ) → Prop

def Particles.IsState {N : ℕ} (S : Particles N) (ψ : (Fin N → Space) → ℝ) : Prop :=
  ContDiff ℝ (⊤ : ℕ∞) ψ ∧ HasCompactSupport ψ ∧ S.Allowed ψ ∧ ∫ x, ψ x ^ 2 = 1

noncomputable def kinetic {N : ℕ} (mass : Fin N → ℝ) (ψ : (Fin N → Space) → ℝ)
    (x : Fin N → Space) : ℝ :=
  ∑ i, ∑ k, fderiv ℝ ψ x (Pi.single i (EuclideanSpace.single k 1)) ^ 2 / (2 * mass i)

noncomputable def Particles.energy {N : ℕ} (S : Particles N) (ψ : (Fin N → Space) → ℝ) : ℝ :=
  ∫ x, (kinetic S.mass ψ x + S.potential x * ψ x ^ 2)

noncomputable def Particles.groundEnergy {N : ℕ} (S : Particles N) : ℝ :=
  sInf (S.energy '' {ψ | S.IsState ψ})

/-- The Pauli principle for electrons, of which the first `up` have spin up and the rest spin down. -/
def Pauli {N : ℕ} (up : ℕ) (ψ : (Fin N → Space) → ℝ) : Prop :=
  ∀ i j : Fin N, i ≠ j → (i.val < up ↔ j.val < up) → ∀ x, ψ (x ∘ Equiv.swap i j) = -ψ x

/-- The Coulomb energy of electrons at `x`, among nuclei given as (charge, position). -/
noncomputable def coulomb {N : ℕ} (nuclei : List (ℝ × Space)) (x : Fin N → Space) : ℝ :=
  ∑ i, ((∑ j ∈ Finset.Iio i, 1 / ‖x i - x j‖) - (nuclei.map fun n => n.1 / ‖x i - n.2‖).sum)

/-- The Coulomb repulsion of the nuclei, with each pair counted once. -/
noncomputable def nuclearRepulsion : List (ℝ × Space) → ℝ
  | [] => 0
  | n :: rest => (rest.map fun m => n.1 * m.1 / ‖n.2 - m.2‖).sum + nuclearRepulsion rest

/-- `N` electrons, `up` of them with spin up, among fixed nuclei. -/
noncomputable def molecule (N up : ℕ) (nuclei : List (ℝ × Space)) : Particles N where
  mass _ := 1
  potential x := coulomb nuclei x + nuclearRepulsion nuclei
  Allowed := Pauli up

/-- The same particles, with a further condition on their wave function. -/
def Particles.restrict {N : ℕ} (S : Particles N) (P : ((Fin N → Space) → ℝ) → Prop) : Particles N :=
  { S with Allowed := fun ψ => S.Allowed ψ ∧ P ψ }

/-- The same particles, with `V` added to their potential energy. -/
def Particles.perturb {N : ℕ} (S : Particles N) (V : (Fin N → Space) → ℝ) : Particles N :=
  { S with potential := fun x => S.potential x + V x }

/-- The energy levels, by the min-max principle. They are counted from 0, with multiplicity. -/
noncomputable def Particles.level {N : ℕ} (S : Particles N) (k : ℕ) : ℝ :=
  sInf {E | ∃ ψ : Fin (k + 1) → (Fin N → Space) → ℝ, ∀ c : Fin (k + 1) → ℝ, ∑ a, c a ^ 2 = 1 →
    S.IsState (∑ a, c a • ψ a) ∧ S.energy (∑ a, c a • ψ a) ≤ E}

noncomputable def mean {N : ℕ} (f ψ : (Fin N → Space) → ℝ) : ℝ :=
  ∫ x, f x * ψ x ^ 2

/-- The value of `A` in the ground state, or its least value if there are several: the lower limit of
`A ψ` as the energy of `ψ` tends to the lowest. -/
noncomputable def Particles.groundValue {N : ℕ} (S : Particles N) (A : ((Fin N → Space) → ℝ) → ℝ) : ℝ :=
  sSup {a | ∃ ε > 0, ∀ ψ, S.IsState ψ → S.energy ψ ≤ S.groundEnergy + ε → a ≤ A ψ}

/-- The repulsion of the nuclei, if two unit charges a distance `r` apart have the energy `v r`. -/
noncomputable def screenedRepulsion (v : ℝ → ℝ) : List (ℝ × Space) → ℝ
  | [] => 0
  | n :: rest => (rest.map fun m => n.1 * m.1 * v ‖n.2 - m.2‖).sum + screenedRepulsion v rest

/-- `molecule`, with `v r` in place of every `1 / r`. -/
noncomputable def screened (v : ℝ → ℝ) (N up : ℕ) (nuclei : List (ℝ × Space)) : Particles N where
  mass _ := 1
  potential x := screenedRepulsion v nuclei +
    ∑ i, ((∑ j ∈ Finset.Iio i, v ‖x i - x j‖) - (nuclei.map fun n => n.1 * v ‖x i - n.2‖).sum)
  Allowed := Pauli up

noncomputable def nuclei : List (ℝ × Space) :=
  [(7, !₂[-0.022, 0.253, 0]), (4, !₂[0.011, -2.519, 0]), (3, !₂[0.019, 1.384, -3.121]),
   (3, !₂[0.019, 1.384, 3.121])]

noncomputable def quantity : ℝ :=
  (screened (fun r => Real.exp (-0.13 * r) / r) 17 9 nuclei).groundEnergy

def Claim (bound : ℝ) : Prop :=
  bound ≤ quantity
```

## Numerical facts

These assertions were checked in ball arithmetic. The proof assumes them, as the proposition `Facts` about exact real numbers, with their definitions in the namespace `Numerics`. A body of `...` stands for an array in the certificate.

```python
# Left out here: 87 repetitive lines, which define qm_gauss_derivative, qm_gauss_coefficient, qm_boys_down, qm_hermite_coulomb, qm_expansion, qm_product, qm_overlap, qm_slopes, qm_triple, qm_cell, qm_below_gaussian, qm_below_shell and more.

def val(a: Nat) -> Real:
    return (real(a // 2) if a % 2 == 0 else -real(a // 2)) / 288230376151711744
def fm(a: Nat, b: Nat) -> Nat:
    return (a//1073741824)*(b//1073741824)+((a//1073741824)*(b//2%536870912)+(a//2%536870912)*(b//1073741824))//536870912
def fmul(a: Nat, b: Nat) -> Nat:
    return 2 * fm(a, b) + (a % 2 + b % 2) % 2
def enc(p: Nat, n: Nat) -> Nat:
    return 2 * (p - n) if n <= p else 2 * (n - p) + 1
def fadd(a: Nat, b: Nat, s: Nat) -> Nat:
    return enc((1 - a % 2) * (a // 2) + (1 - (b % 2 + s) % 2) * (b // 2), a % 2 * (a // 2) + (b % 2 + s) % 2 * (b // 2))
def fscale(a: Nat, k: Nat) -> Nat:
    return 2 * (k * (a // 2)) + a % 2
def bis(y: Real, h: Nat, lo: Nat, st: Nat) -> Nat:
    return lo if h <= st + 1 else bis(y, h // 2, lo, st) if y < lo + h // 2 else bis(y, h - h // 2, lo + h // 2, st)
def rtop(y: Real) -> Nat:
    return ((16777216 if y < 16777216 else 1099511627776) if y < 1099511627776 else 2251799813685248) if y < 2251799813685248 else 288230376151711744 if y < 288230376151711744 else 9223372036854775807
def rnd(x: Real, st: Nat) -> Nat:
    y = abs(x) * 288230376151711744 + 0.3
    return 0 if y < st + 1 else 2 * bis(y, rtop(y), 0, st) + (1 if x < 0 else 0)
def unp1(s: Nat) -> Nat:
    return 0 if s == 0 else 0 if s % 2 == 1 else unp1(s // 2) + 1
def unp2(s: Nat) -> Nat:
    return 0 if s == 0 else s // 2 if s % 2 == 1 else unp2(s // 2)
def chk(h: Nat, u: Nat, v: Nat, f: Nat, g: Nat) -> Nat:
    return h if (u == f and v == g) or (u == g and v == f) else 1000000000000 + 2 ** f * (2 * g + 1)
def sg(b: Nat) -> Real:
    return 1 if b % 2 == 0 else -1

def dba(i0: Nat) -> Real: ...
def dbA(i0: Nat) -> Real: ...
def dbs(i0: Nat) -> Nat: ...
def dpf(i0: Nat, i1: Nat, i2: Nat) -> Nat: ...
def dsl1(i0: Nat) -> Nat: ...
def dsl2(i0: Nat) -> Nat: ...
def dslh(i0: Nat, i1: Nat) -> Nat: ...
def dnsl() -> Nat: ...
def dnf() -> Nat: ...
def dnpr() -> Nat: ...
# A function on the line has the index 16 * base + 2 * power + (1 if differentiated twice).
def fa(f: Nat) -> Real:
    return max(dba(f // 16), 0.000001)
def fcnt(f: Nat) -> Nat:
    return 1 if dbs(f // 16) == 0 else 2
def fA(f: Nat, m: Nat) -> Real:
    return dbA(f // 16) if m == 0 else -dbA(f // 16)
def fl(f: Nat) -> Nat:
    return f // 2 % 8
def fL(f: Nat) -> Nat:
    return fl(f) + 2 * (f % 2)
def fco(f: Nat, m: Nat) -> Real:
    return 1 if m == 0 else sg(dbs(f // 16) + fl(f))
def fdc(f: Nat, e: Nat) -> Real:
    return 1 if f % 2 == 0 else 4 * fa(f) ** 2 if e == 0 else -2 * fa(f) * (2 * real(fl(f)) + 1) if e == 1 else real(fl(f)) * (real(fl(f)) - 1)
@table(16, 18)
def he(k: Nat, t: Nat) -> Real:
    return 0 if k < t else 1 if k == 0 else (0 if t == 0 else he(k - 1, t - 1)) + (real(t) + 1) * he(k - 1, t + 1)
@table(10, 10)
def cho(i: Nat, x: Nat) -> Real:
    return choose(i, x)
def hco(i: Nat, j: Nat, t: Nat, s: Real, u: Real, v: Real) -> Real:
    return sum(cho(i, x) * u ** (i - x) * sum(0 if he(x + y, t) == 0 else cho(j, y) * v ** (j - y) * (s ** (x + y + t) * he(x + y, t)) for y in range(j + 1)) for x in range(i + 1))
def hpair(f: Nat, g: Nat, m: Nat, n: Nat, t: Nat) -> Real:
    a = fa(f)
    b = fa(g)
    d = fA(f, m) - fA(g, n)
    return fco(f, m) * fco(g, n) * exp(-(a * b / (a + b)) * d ** 2) * sum(fdc(f, x) * fdc(g, y) * hco(fL(f) - 2 * x, fL(g) - 2 * y, t, sqrt(1 / (2 * (a + b))), -b * d / (a + b), a * d / (a + b)) for x in range(1 + 2 * (f % 2)) for y in range(1 + 2 * (g % 2)))
def sl1(s: Nat) -> Nat:
    return (dsl1(s)) if s < 1000000000000 else unp1(s - 1000000000000)
def sl2(s: Nat) -> Nat:
    return (dsl2(s)) if s < 1000000000000 else unp2(s - 1000000000000)
def slc(h: Nat, f: Nat, g: Nat) -> Nat:
    return chk(h, sl1(h), sl2(h), f, g)
def slot(f: Nat, g: Nat, k: Nat) -> Nat:
    return slc(dslh(f, g), 3 * f + k, 3 * g + k)
def scnt(s: Nat) -> Nat:
    return fcnt(sl1(s) // 3) * fcnt(sl2(s) // 3)
@table(dnsl())
def sL(s: Nat) -> Nat:
    return fL(sl1(s) // 3) + fL(sl2(s) // 3)
@table(dnsl())
def sp(s: Nat) -> Real:
    return fa(sl1(s) // 3) + fa(sl2(s) // 3)
@table(dnsl(), 4)
def sP(s: Nat, m: Nat) -> Real:
    return (fa(sl1(s) // 3) * fA(sl1(s) // 3, m // fcnt(sl2(s) // 3)) + fa(sl2(s) // 3) * fA(sl2(s) // 3, m % fcnt(sl2(s) // 3))) / sp(s)
@table(dnsl(), 4, 16)
def sE(s: Nat, m: Nat, t: Nat) -> Real:
    return hpair(sl1(s) // 3, sl2(s) // 3, m // fcnt(sl2(s) // 3), m % fcnt(sl2(s) // 3), t) if m < scnt(s) and t <= sL(s) else 0
def cl1(s: Nat, m: Nat, u: Real, v: Real, n: Nat, k: Nat, d0: Real, d1: Real) -> Real:
    return sE(s, m, n) * d1 if k == 0 else sE(s, m, n) * d1 + cl1(s, m, u, v, n + 1, k - 1, d1, u * (v * d1 if n == 0 else v * d1 + n * d0))
def i1m(s: Nat, m: Nat, al: Real, x: Real) -> Real:
    return cl1(s, m, al + al, x, 0, sL(s), x, exp(al * x * x))
cpi = pi
def i1(s: Nat, c: Real, C: Real) -> Real:
    q = sp(s) + c
    al = -(sp(s) * c / q)
    return sqrt(cpi / q) * sum(i1m(s, m, al, sP(s, m) - C) for m in range(scnt(s)))
def conv(a: Nat, m: Nat, b: Nat, l: Nat, n: Nat) -> Real:
    return sum(sE(a, m, n - sL(b) + i) * sE(b, l, n - (n - sL(b) + i)) if (n - (n - sL(b) + i)) % 2 == 0 else -(sE(a, m, n - sL(b) + i) * sE(b, l, n - (n - sL(b) + i))) for i in range(min(n, sL(a)) + 1 - (n - sL(b))))
def cl2(a: Nat, m: Nat, b: Nat, l: Nat, u: Real, v: Real, n: Nat, k: Nat, d0: Real, d1: Real) -> Real:
    return conv(a, m, b, l, n) * d1 if k == 0 else conv(a, m, b, l, n) * d1 + cl2(a, m, b, l, u, v, n + 1, k - 1, d1, u * (v * d1 if n == 0 else v * d1 + n * d0))
def i2m(a: Nat, m: Nat, b: Nat, l: Nat, al: Real, x: Real) -> Real:
    return cl2(a, m, b, l, al + al, x, 0, sL(a) + sL(b), x, exp(al * x * x))
def i2(a: Nat, b: Nat, t: Real) -> Real:
    pq = sp(a) * sp(b)
    d = pq + t * (sp(a) + sp(b))
    al = -(pq * t / d)
    return cpi / sqrt(d) * sum(i2m(a, m, b, l, al, sP(a, m) - sP(b, l)) for m in range(scnt(a)) for l in range(scnt(b)))
@table(dnsl())
def sov(s: Nat) -> Real:
    return i1(s, 0, 0)
@table(dnf())
def fnorm(f: Nat) -> Real:
    return 0 if dslh(f, f) == 0 else 1 / sqrt(sov(slot(f, f, sl1(dslh(f, f)) % 3)))
@table(dnsl())
def snorm(s: Nat) -> Real:
    return fnorm(sl1(s) // 3) * fnorm(sl2(s) // 3)
def pF(b: Nat, k: Nat, e: Nat, x: Nat) -> Nat:
    return 2 * dpf(b, k, x) + (1 if e == x else 0)
@table(8, dnpr())
def pnorm(b: Nat, k: Nat) -> Real:
    return fnorm(pF(b, k, 3, 0)) * fnorm(pF(b, k, 3, 1)) * fnorm(pF(b, k, 3, 2))
def fpar(f: Nat) -> Nat:
    return dbs(f // 16) % 2 if dbs(f // 16) != 0 else fl(f) % 2 if dbA(f // 16) == 0 else 2

def drc(i0: Nat, i1: Nat) -> Real: ...
def dra(i0: Nat, i1: Nat) -> Real: ...
def dqc(i0: Nat) -> Real: ...
def dqa(i0: Nat) -> Real: ...
def dmesh(i0: Nat) -> Real: ...
def dth(i0: Nat) -> Real: ...
def dkap(i0: Nat) -> Real: ...
def dys(i0: Nat, i1: Nat, i2: Nat) -> Real: ...
def deH() -> Real: ...
def deU() -> Real: ...
def dB(i0: Nat) -> Real: ...
def dW0() -> Real: ...
def dU0() -> Real: ...
def ddl() -> Real: ...
def drn(i0: Nat) -> Nat: ...
def dnm() -> Nat: ...
def dnd(i0: Nat, i1: Nat) -> Nat: ...
def dni(i0: Nat, i1: Nat, i2: Nat) -> Nat: ...
def rn(s: Nat) -> Nat:
    return 24 if s < 12 else drn(s) if s < 16 else drn(12)
def qa(z: Nat) -> Real:
    return max(dqa(z), 0.001)
@table(22, 24)
def ra(s: Nat, i: Nat) -> Real:
    return abs(dra(s, i)) if s < 16 else qa(s - 16) * abs(dra(12, i)) / (qa(s - 16) + abs(dra(12, i)))
@table(22, 24)
def rc(s: Nat, i: Nat) -> Real:
    return drc(s, i) if s < 16 else dqc(s - 16) * drc(12, i) * sqrt(pi / (qa(s - 16) + abs(dra(12, i)))) ** 3
def bel(s: Nat, m: Real, r: Real, R: Real, k: Nat) -> Real:
    return 0 if m == 0 else sum(qm_below_gaussian(m * rc(s, i), ra(s, i), 3, r, R, k) for i in range(rn(s)))
def low(y: Real, z: Real, s1: Nat, m1: Real, s2: Nat, s3: Nat, s4: Nat, m2: Real, r: Real, R: Real) -> Real:
    def P(k: Nat) -> Real:
        return qm_below_poles(y, z, 3, r, R, k) + bel(s1, m1, r, R, k) + bel(s2, m2, r, R, k) + bel(s3, m2, r, R, k) + bel(s4, m2, r, R, k)
    return P(0) + sum(min(0, P(k + 1)) for k in range(3))
def low1(s: Nat, m: Real, r: Real, R: Real) -> Real:
    return bel(s, m, r, R, 0) + sum(min(0, bel(s, m, r, R, k + 1)) for k in range(3))
def lowy(y: Real, z: Real, s1: Nat, m1: Real, s2: Nat, s3: Nat, s4: Nat, m2: Real, r: Real, R: Real) -> Real:
    e = exp(-0.13 * r)
    return low(y, z * e * (1 + 0.13 * r) + min(z, 0) * e * (0.13 * (R - r)) ** 2, s1, m1, s2, s3, s4, m2, r, R) - z * e * 0.13 if r < R else low(y, min(z, 0) * e, s1, m1, s2, s3, s4, m2, r, R)
def ZZ(a: Nat) -> Real:
    return real(7) if a == 0 else real(4) if a == 1 else real(3)
def XX(a: Nat, k: Nat) -> Real:
    return (-0.022 if k == 0 else 0.253 if k == 1 else real(0)) if a == 0 else (0.011 if k == 0 else -2.519 if k == 1 else real(0)) if a == 1 else (0.019 if k == 0 else 1.384 if k == 1 else -3.121 if a == 2 else 3.121)
def yuk(r: Real) -> Real:
    return exp(-0.13 * r) / r
Enn = sum(ZZ(b) * ZZ(a) * yuk(sqrt(sum((XX(b, k) - XX(a, k)) ** 2 for k in range(3)))) for a in range(4) for b in range(a))
def geo(a: Real, b: Real, n: Nat, i: Nat) -> Real:
    return 0 if i == 0 or i == n else exp(a + (b - a) * i / n)
def g1(i: Nat) -> Real:
    return geo(-21, 5.5, 24000, i)
def g2(i: Nat) -> Real:
    return geo(-7, 5, 300000, i)
def Wlow(r: Real, R: Real) -> Real:
    return dW0() + low1(13, 1, r, R)
def wchk(r: Real, R: Real) -> Real:
    w = Wlow(r, R)
    return min(w - 0.0001, lowy(0, 1, 12, -1, 0, 0, 0, 0, r, R) + ddl() - 1 / w)
assert 0 < deH() and 0 < deU() and all(0 <= rc(12, i) for i in range(rn(12)))
assert all(-dB(a) <= lowy(deH(), -ZZ(a), a, -1, 4 + a, 16 + 2 * a, 16 + (2 * a + 1), 1, g1(i), g1(i + 1)) for i in range(24000) for a in range(3))
assert all(-dB(3 + a) <= lowy(0, ZZ(a), 8 + a, 1, 0, 0, 0, 0, g1(i), g1(i + 1)) for i in range(24000) for a in range(3))
assert all(-dU0() <= lowy(deU(), -1, 14, 1, 0, 0, 0, 0, g1(i), g1(i + 1)) for i in range(24000))
assert 0.0001 <= dW0() + sum(rc(13, i) for i in range(rn(13))) and all(0 <= wchk(g2(i), g2(i + 1)) for i in range(300000))
def zm(z: Nat) -> Real:
    return 1 if z < 3 else -2
def zs(z: Nat) -> Nat:
    return z if z < 3 else z + 1
@table(6, dnm())
def vlo(z: Nat, i: Nat) -> Real:
    return (low1(zs(z), zm(z), dmesh(i), dmesh(i + 1)) + dkap(z)) / dth(z)
def ye(z: Nat, l: Nat, i: Nat) -> Real:
    return dys(z, l, i + 1) if sum(1 if dni(z, l, k) == i + 1 else 0 for k in range(dnd(z, l))) == 0 else -700
def ric(l: Nat, v: Real, r: Real, R: Real, a: Real, b: Real) -> Real:
    return real(l) * (real(l) + 1) + 2 * min(r ** 2 * v, R ** 2 * v) - max(a + a ** 2, b + b ** 2) - max(r * ((b - a) / (R - r)), R * ((b - a) / (R - r)))
def cnt(z: Nat) -> Nat:
    return sum((2 * l + 1) * dnd(z, l) for l in range(6))
assert dmesh(0) == 0 and all(dmesh(i) < dmesh(i + 1) for i in range(dnm()))
assert all(0 < dth(z) and dnd(z, 6) == 0 and 0 <= low1(zs(z), zm(z), dmesh(dnm()), 0) + dkap(z) for z in range(6))
assert all(0 <= dys(z, l, dnm()) and all(0 <= ric(l, vlo(z, i), dmesh(i), dmesh(i + 1), dys(z, l, i), ye(z, l, i)) for i in range(dnm())) for z in range(6) for l in range(7))

def ov(b: Nat, k: Nat, e: Nat, c: Nat, l: Nat, d: Nat) -> Real:
    return pnorm(b, k) * pnorm(c, l) * prod(sov(slot(pF(b, k, e, j), pF(c, l, d, j), j)) for j in range(3))
def lapm(b: Nat, k: Nat, c: Nat, l: Nat) -> Real:
    return sum(ov(b, k, e, c, l, 3) for e in range(3))

def dj1(i0: Nat) -> Nat: ...
def dj2(i0: Nat) -> Nat: ...
def dSn() -> Nat: ...
def dSlo(i0: Nat) -> Nat: ...
def dScn(i0: Nat) -> Nat: ...
def dnb(i0: Nat) -> Nat: ...
def dnbm() -> Nat: ...
def dnF(i0: Nat) -> Nat: ...
def dnFm() -> Nat: ...
def dng(i0: Nat) -> Nat: ...
def dkm() -> Nat: ...
def dF(i0: Nat, i1: Nat, i2: Nat) -> Real: ...
def dbe(i0: Nat, i1: Nat, i2: Nat) -> Real: ...
def dal(i0: Nat, i1: Nat, i2: Nat, i3: Nat) -> Real: ...
def dX(i0: Nat, i1: Nat, i2: Nat) -> Real: ...
def dk1() -> Real: ...
def dkr() -> Real: ...
def dee() -> Real: ...
Ln = 192
def Lc(j: Nat) -> Real:
    return rc(j // 24 // 4 * 4 + min(j // 24 % 4, 2), j % 24)
def La(j: Nat) -> Real:
    return ra(j // 24 // 4 * 4 + min(j // 24 % 4, 2), j % 24)
def LX(j: Nat, k: Nat) -> Real:
    return XX(j // 24 % 4, k)
def dLns() -> Nat: ...
@table(dLns(), Ln)
def LTT(s: Nat, j: Nat) -> Real:
    return 0 if Lc(j) == 0 else (Lc(j) if sl1(s) % 3 == 0 else 1) * i1(s, La(j), LX(j, sl1(s) % 3))
def Lpot(lo: Nat, n: Nat, b: Nat, k: Nat, e: Nat, c: Nat, l: Nat, d: Nat) -> Real:
    x = slot(pF(b, k, e, 0), pF(c, l, d, 0), 0)
    y = slot(pF(b, k, e, 1), pF(c, l, d, 1), 1)
    z = slot(pF(b, k, e, 2), pF(c, l, d, 2), 2)
    return pnorm(b, k) * pnorm(c, l) * sum(LTT(x, lo + j) * LTT(y, lo + j) * LTT(z, lo + j) for j in range(n))

def pre(j: Nat, k: Nat) -> Real:
    return exp(-(La(j) * La(k) / (La(j) + La(k))) * sum((LX(j, i) - LX(k, i)) ** 2 for i in range(3)))
Sn = dSn()
def Sw(x: Nat) -> Real:
    return Lc(dj1(x)) * Lc(dj2(x)) * (1 if dj1(x) == dj2(x) else 2)
@table(Sn)
def Sc(x: Nat) -> Real:
    return Sw(x) * pre(dj1(x), dj2(x))
@table(Sn)
def Sa(x: Nat) -> Real:
    return La(dj1(x)) + La(dj2(x))
@table(Sn, 3)
def SX(x: Nat, k: Nat) -> Real:
    return (La(dj1(x)) * LX(dj1(x), k) + La(dj2(x)) * LX(dj2(x), k)) / Sa(x)
def dSns() -> Nat: ...
@table(dSns(), Sn)
def STT(s: Nat, j: Nat) -> Real:
    return 0 if Sc(j) == 0 else (Sc(j) if sl1(s) % 3 == 0 else 1) * i1(s, Sa(j), SX(j, sl1(s) % 3))
def Spot(lo: Nat, n: Nat, b: Nat, k: Nat, e: Nat, c: Nat, l: Nat, d: Nat) -> Real:
    x = slot(pF(b, k, e, 0), pF(c, l, d, 0), 0)
    y = slot(pF(b, k, e, 1), pF(c, l, d, 1), 1)
    z = slot(pF(b, k, e, 2), pF(c, l, d, 2), 2)
    return pnorm(b, k) * pnorm(c, l) * sum(STT(x, lo + j) * STT(y, lo + j) * STT(z, lo + j) for j in range(n))

tau = 1 - 32 * deH()
kap = dkr() + sum(dkap(min(a, 2)) + dkap(3 + min(a, 2)) + dk1() for a in range(4))
def pth(b: Nat) -> Real:
    return tau if b < 2 else dth(b - 2)
def pka(b: Nat) -> Real:
    return kap if b < 2 else dkap(b - 2)
def plo(b: Nat) -> Nat:
    return 24 * (b - 2)
def pcn(b: Nat) -> Nat:
    return 96 if b < 2 else 24
assert all(all(plo(b) <= dj1(dSlo(b) + x) and dj1(dSlo(b) + x) < plo(b) + pcn(b) and plo(b) <= dj2(dSlo(b) + x) and dj2(dSlo(b) + x) < plo(b) + pcn(b) for x in range(dScn(b))) for b in range(5))
def kept(b: Nat, j: Nat, k: Nat) -> Real:
    return sum(Sw(dSlo(b) + x) if dj1(dSlo(b) + x) - plo(b) == j and dj2(dSlo(b) + x) - plo(b) == k else 0 for x in range(dScn(b)))
assert all(sum(abs(Lc(plo(b) + j) * Lc(plo(b) + k) - (kept(b, j, k) + kept(b, k, j)) / 2) * pre(plo(b) + j, plo(b) + k) for j in range(pcn(b)) for k in range(pcn(b))) <= dee() for b in range(5))
def Hx(b: Nat, k: Nat, c: Nat, l: Nat) -> Real:
    return -pth(b) / 2 * lapm(b, k, c, l) + (Lpot(plo(b), pcn(b), b, k, 3, c, l, 3) + pka(b) * ov(b, k, 3, c, l, 3))
def VT(b: Nat, k: Nat, l: Nat) -> Real:
    return sum(Lpot(plo(b), pcn(b), b, k, 3, b, l, e) + pka(b) * ov(b, k, 3, b, l, e) for e in range(3))
def H2x(b: Nat, k: Nat, l: Nat) -> Real:
    return (pth(b) / 2) ** 2 * sum(ov(b, k, e, b, l, d) for e in range(3) for d in range(3)) - pth(b) / 2 * (VT(b, k, l) + VT(b, l, k)) + (Spot(dSlo(b), dScn(b), b, k, 3, b, l, 3) + 2 * pka(b) * Lpot(plo(b), pcn(b), b, k, 3, b, l, 3) + (pka(b) ** 2 + dee()) * ov(b, k, 3, b, l, 3))
@table(5, 4, dnbm(), dnbm())
def MT(b: Nat, w: Nat, k: Nat, l: Nat) -> Real:
    return (ov(b, k, 3, b, l, 3) if w == 0 else Hx(b, k, b, l) if w == 1 else H2x(b, k, l) if w == 2 else Lpot(96, 96, b, k, 3, b, l, 3)) if k < dnb(b) and l <= k else 0
@table(5, 4, dnbm(), dnbm())
def MM(b: Nat, w: Nat, k: Nat, l: Nat) -> Real:
    return MT(b, w, k, l) if l <= k else MT(b, w, l, k)
@table(2, dnFm(), dnbm())
def SF(b: Nat, j: Nat, k: Nat) -> Real:
    return sum(dF(b, j, l) * MM(b, 0, k, l) for l in range(dnb(b)))
@table(2, dnFm(), dnFm())
def FF(b: Nat, i: Nat, j: Nat) -> Real:
    return sum(dF(b, i, k) * SF(b, j, k) for k in range(dnb(b)))
cm = max(cnt(0), max(cnt(1), cnt(2)))
@table(3, 2, cm, dnbm())
def Hb(a: Nat, w: Nat, j: Nat, k: Nat) -> Real:
    return sum(0 if dbe(a, j, l) == 0 else dbe(a, j, l) * MM(2 + a, 1 + w, k, l) for l in range(dnb(2 + a)))
def bHb(a: Nat, w: Nat, i: Nat, j: Nat) -> Real:
    return sum(dbe(a, i, k) * Hb(a, w, j, k) for k in range(dnb(2 + a)))
@table(3, 2, dnbm(), max(dnb(2), max(dnb(3), dnb(4))))
def HX(a: Nat, b: Nat, l: Nat, k: Nat) -> Real:
    return Hx(2 + a, k, b, l)
@table(3, 2, cm, dnbm())
def bH(a: Nat, b: Nat, i: Nat, l: Nat) -> Real:
    return sum(dbe(a, i, k) * HX(a, b, l, k) for k in range(dnb(2 + a)))
@table(3, 2, cm, dnFm())
def bR(a: Nat, b: Nat, i: Nat, j: Nat) -> Real:
    return sum(dal(a, b, i, k) * FF(b, j, k) for k in range(dnF(b))) - 2 * sum(dF(b, j, l) * bH(a, b, i, l) for l in range(dnb(b)))
def aR(a: Nat, b: Nat, i: Nat, j: Nat) -> Real:
    return sum(dal(a, b, i, k) * bR(a, b, j, k) for k in range(dnF(b)))
assert 0 < dk1() and 0 < dkr() and sum(dth(min(a, 2)) + dth(3 + min(a, 2)) for a in range(4)) <= tau and all(0 <= Lc(96 + j) for j in range(96))
assert all(dng(b) <= dnb(b) and all(fpar(2 * dpf(b, k, 2)) == b % 2 for k in range(dnb(b))) for b in range(2))
assert all(psd(cnt(a), lambda i, j: -bHb(a, 0, i, j) - (real(1) if i == j else 0)) for a in range(3))
assert all(psd(cnt(a), lambda i, j: (dk1() / 2 if i == j else 0) - (bHb(a, 1, i, j) + aR(a, 0, i, j) + aR(a, 1, i, j))) for a in range(3))
assert all(psd(dnF(b), lambda i, j: (real(1) if i == j else 0) - 2 * sum(dal(min(a, 2), b, k, i) * dal(min(a, 2), b, k, j) for a in range(4) for k in range(cnt(min(a, 2))))) for b in range(2))
assert all(cnt(3 + a) == 0 for a in range(3))
def nk(b: Nat) -> Nat:
    return dng(b) + dnF(b)
@table(2, dkm(), dnFm())
def FX(b: Nat, i: Nat, j: Nat) -> Real:
    return sum(dX(b, i, k) * SF(b, j, k) for k in range(dnb(b)))
def gco(b: Nat, i: Nat, k: Nat) -> Real:
    return (real(1) if i == k else 0) if i < dng(b) else dF(b, i - dng(b), k)
@table(2, dkm(), dnbm())
def YY(b: Nat, i: Nat, k: Nat) -> Real:
    return gco(b, i, k) - sum(FX(b, i, j) * dF(b, j, k) for j in range(dnF(b)))
@table(2, 2, dnbm(), dnbm())
def MC(b: Nat, w: Nat, k: Nat, l: Nat) -> Real:
    return 2 * dkr() * MM(b, 0, k, l) - 2 * MM(b, 1, k, l) if w == 0 else MM(b, 2, k, l) / dkr() - MM(b, 1, k, l) + 2 * MM(b, 3, k, l)
@table(2, dkm(), dnbm())
def A1(b: Nat, j: Nat, k: Nat) -> Real:
    return sum(YY(b, j, l) * MM(b, 0, k, l) for l in range(dnb(b))) + sum(dX(b, j, l) * MC(b, 0, k, l) for l in range(dnb(b))) if j < nk(b) and k < dnb(b) else 0
@table(2, dkm(), dnbm())
def A2(b: Nat, j: Nat, k: Nat) -> Real:
    return sum(dX(b, j, l) * MC(b, 1, k, l) for l in range(dnb(b))) if j < nk(b) and k < dnb(b) else 0
@table(2, dkm(), dkm())
def G0(b: Nat, i: Nat, j: Nat) -> Real:
    return sum(YY(b, i, k) * A1(b, j, k) for k in range(dnb(b))) / dkr() + sum(dX(b, i, k) * A2(b, j, k) for k in range(dnb(b))) + sum(FX(b, i, k) * FX(b, j, k) for k in range(dnF(b))) if i < nk(b) and j < nk(b) else 0
@table(2, dkm(), dkm())
def GG(b: Nat, i: Nat, j: Nat) -> Real:
    return (G0(b, i, j) + G0(b, j, i)) / 2 + (0.00000002 if i == j else 0)

def dWn(i0: Nat) -> Nat: ...
def dWpar(i0: Nat) -> Nat: ...
def dWM() -> Nat: ...
def WCn(i0: Nat, i1: Nat) -> Nat: ...
WM = dWM()
Wo = 0
Weta = real(0)
Wnt = rn(13) + 1
def Wkc(t: Nat) -> Real:
    return (dW0() if t == 0 else rc(13, t - 1)) / 2048
def Wkt(t: Nat) -> Real:
    return 0 if t == 0 else ra(13, t - 1)
@table(WM, max(dWn(0), dWn(1)))
def WC(p: Nat, k: Nat) -> Real:
    return val(WCn(p, k))
def dWq1(i0: Nat) -> Nat: ...
def dWq2(i0: Nat) -> Nat: ...
def dWnq() -> Nat: ...
def dWst(i0: Nat) -> Nat: ...
def dWid(i0: Nat) -> Nat: ...
def dWpi(i0: Nat, i1: Nat) -> Nat: ...
def dWpr(i0: Nat, i1: Nat) -> Nat: ...
def dWrow(i0: Nat, i1: Nat) -> Nat: ...
def dWcol(i0: Nat, i1: Nat, i2: Nat) -> Nat: ...
def dWNN() -> Nat: ...
def dWN() -> Nat: ...
def dWnk() -> Nat: ...
def dWp1(i0: Nat) -> Nat: ...
def dWp2(i0: Nat) -> Nat: ...
def dWph(i0: Nat, i1: Nat) -> Nat: ...
def dWnp() -> Nat: ...
def dWeps() -> Real: ...
def Wq1(s: Nat) -> Nat:
    return (dWq1(s)) if s < 1000000000000 else unp1(s - 1000000000000)
def Wq2(s: Nat) -> Nat:
    return (dWq2(s)) if s < 1000000000000 else unp2(s - 1000000000000)
def Wqc(h: Nat, f: Nat, g: Nat) -> Nat:
    return chk(h, Wq1(h), Wq2(h), f, g)
@table(dWnq(), Wnt)
def WT(s: Nat, t: Nat) -> Nat:
    return rnd(snorm(Wq1(s)) * snorm(Wq2(s)) * i2(Wq1(s), Wq2(s), Wkt(t)), dWst(t))
@table(Wnt)
def Wkn(t: Nat) -> Nat:
    return rnd(Wkc(t), 0)
@table(dWNN(), dWNN(), 3)
def WPS(m: Nat, n: Nat, j: Nat) -> Nat:
    return slot(pF(Wo + m % 2, m // 2, 3, j), pF(Wo + n % 2, n // 2, 3, j), j)
@table(dWNN(), 3)
def WID(m: Nat, j: Nat) -> Nat:
    return dWid(dpf(Wo + m % 2, m // 2, j))
def Whs(a: Nat, b: Nat, c: Nat, d: Nat) -> Nat:
    return dWrow(a, c) + dWcol(b, d, 1 if a == c else 0) if c <= a else dWrow(c, a) + dWcol(d, b, 0)
def Whq(a: Nat, b: Nat, c: Nat, d: Nat) -> Nat:
    u = dWpi(a, b)
    v = dWpi(c, d)
    return Whs(a, b, c, d) if a >= 256 or c >= 256 else Whs(b, a, d, c) if b >= 256 or d >= 256 else dWpr(a, b) + v if v <= u else dWpr(c, d) + u
def Wqs(m: Nat, n: Nat, l: Nat, k: Nat, j: Nat) -> Nat:
    return Wqc(Whq(WID(m, j), WID(n, j), WID(l, j), WID(k, j)), WPS(m, n, j), WPS(l, k, j))
def Wd0(x: Nat, y: Nat, z: Nat, k: Nat, pp: Nat, nn: Nat) -> Nat:
    a1 = fmul(WT(x, k - 1), WT(y, k - 1))
    b1 = fmul(WT(z, k - 1), Wkn(k - 1))
    m1 = (a1//1073741824)*(b1//1073741824)+((a1//1073741824)*(b1//2%536870912)+(a1//2%536870912)*(b1//1073741824))//536870912
    s1 = (a1 % 2 + b1 % 2) % 2 * m1
    a2 = fmul(WT(x, k - 2), WT(y, k - 2)) if 1 < k else 0
    b2 = fmul(WT(z, k - 2), Wkn(k - 2))
    m2 = (a2//1073741824)*(b2//1073741824)+((a2//1073741824)*(b2//2%536870912)+(a2//2%536870912)*(b2//1073741824))//536870912
    s2 = (a2 % 2 + b2 % 2) % 2 * m2
    a3 = fmul(WT(x, k - 3), WT(y, k - 3)) if 2 < k else 0
    b3 = fmul(WT(z, k - 3), Wkn(k - 3))
    m3 = (a3//1073741824)*(b3//1073741824)+((a3//1073741824)*(b3//2%536870912)+(a3//2%536870912)*(b3//1073741824))//536870912
    s3 = (a3 % 2 + b3 % 2) % 2 * m3
    a4 = fmul(WT(x, k - 4), WT(y, k - 4)) if 3 < k else 0
    b4 = fmul(WT(z, k - 4), Wkn(k - 4))
    m4 = (a4//1073741824)*(b4//1073741824)+((a4//1073741824)*(b4//2%536870912)+(a4//2%536870912)*(b4//1073741824))//536870912
    s4 = (a4 % 2 + b4 % 2) % 2 * m4
    return enc(pp, nn) if k == 0 else Wd0(x, y, z, k - 4, pp + (m1 - s1) + (m2 - s2) + (m3 - s3) + (m4 - s4), nn + s1 + s2 + s3 + s4)
def Weri(m: Nat, n: Nat, l: Nat, k: Nat) -> Nat:
    return Wd0(Wqs(m, n, l, k, 0), Wqs(m, n, l, k, 1), Wqs(m, n, l, k, 2), Wnt, 0, 0)
def Wp1(s: Nat) -> Nat:
    return (dWp1(s)) if s < 1000000000000 else unp1(s - 1000000000000)
def Wp2(s: Nat) -> Nat:
    return (dWp2(s)) if s < 1000000000000 else unp2(s - 1000000000000)
def Wpc(h: Nat, f: Nat, g: Nat) -> Nat:
    return chk(h, Wp1(h), Wp2(h), f, g)
@table(dWnp(), dWN(), dWnk())
def WA(x: Nat, l: Nat, k: Nat) -> Nat:
    return Weri(Wp1(x), Wp2(x), l, 2 * k + (Wp1(x) + Wp2(x) + l) % 2) if l // 2 < dWn(l % 2) and k < dWn((Wp1(x) + Wp2(x) + l) % 2) and 2 * k + (Wp1(x) + Wp2(x) + l) % 2 <= l else 0
def Wd1(x: Nat, l: Nat, b: Nat, s: Nat, k: Nat, pp: Nat, nn: Nat) -> Nat:
    a1 = (WA(x, l, k - 1) if 2 * (k - 1) + b <= l else WA(x, 2 * (k - 1) + b, l // 2))
    b1 = WCn(s, k - 1)
    m1 = (a1//1073741824)*(b1//1073741824)+((a1//1073741824)*(b1//2%536870912)+(a1//2%536870912)*(b1//1073741824))//536870912
    s1 = (a1 % 2 + b1 % 2) % 2 * m1
    a2 = (WA(x, l, k - 2) if 2 * (k - 2) + b <= l else WA(x, 2 * (k - 2) + b, l // 2)) if 1 < k else 0
    b2 = WCn(s, k - 2)
    m2 = (a2//1073741824)*(b2//1073741824)+((a2//1073741824)*(b2//2%536870912)+(a2//2%536870912)*(b2//1073741824))//536870912
    s2 = (a2 % 2 + b2 % 2) % 2 * m2
    a3 = (WA(x, l, k - 3) if 2 * (k - 3) + b <= l else WA(x, 2 * (k - 3) + b, l // 2)) if 2 < k else 0
    b3 = WCn(s, k - 3)
    m3 = (a3//1073741824)*(b3//1073741824)+((a3//1073741824)*(b3//2%536870912)+(a3//2%536870912)*(b3//1073741824))//536870912
    s3 = (a3 % 2 + b3 % 2) % 2 * m3
    a4 = (WA(x, l, k - 4) if 2 * (k - 4) + b <= l else WA(x, 2 * (k - 4) + b, l // 2)) if 3 < k else 0
    b4 = WCn(s, k - 4)
    m4 = (a4//1073741824)*(b4//1073741824)+((a4//1073741824)*(b4//2%536870912)+(a4//2%536870912)*(b4//1073741824))//536870912
    s4 = (a4 % 2 + b4 % 2) % 2 * m4
    return enc(pp, nn) if k == 0 else Wd1(x, l, b, s, k - 4, pp + (m1 - s1) + (m2 - s2) + (m3 - s3) + (m4 - s4), nn + s1 + s2 + s3 + s4)
@table(dWnp(), WM, dWnk())
def WB(x: Nat, s: Nat, k: Nat) -> Nat:
    return Wd1(x, 2 * k + (Wp1(x) + Wp2(x) + dWpar(s)) % 2, dWpar(s) % 2, s, dWn(dWpar(s) % 2), 0, 0) if k < dWn((Wp1(x) + Wp2(x) + dWpar(s)) % 2) else 0
def Wd2(x: Nat, s: Nat, r: Nat, k: Nat, pp: Nat, nn: Nat) -> Nat:
    a1 = WB(x, s, k - 1)
    b1 = WCn(r, k - 1)
    m1 = (a1//1073741824)*(b1//1073741824)+((a1//1073741824)*(b1//2%536870912)+(a1//2%536870912)*(b1//1073741824))//536870912
    s1 = (a1 % 2 + b1 % 2) % 2 * m1
    a2 = WB(x, s, k - 2) if 1 < k else 0
    b2 = WCn(r, k - 2)
    m2 = (a2//1073741824)*(b2//1073741824)+((a2//1073741824)*(b2//2%536870912)+(a2//2%536870912)*(b2//1073741824))//536870912
    s2 = (a2 % 2 + b2 % 2) % 2 * m2
    a3 = WB(x, s, k - 3) if 2 < k else 0
    b3 = WCn(r, k - 3)
    m3 = (a3//1073741824)*(b3//1073741824)+((a3//1073741824)*(b3//2%536870912)+(a3//2%536870912)*(b3//1073741824))//536870912
    s3 = (a3 % 2 + b3 % 2) % 2 * m3
    a4 = WB(x, s, k - 4) if 3 < k else 0
    b4 = WCn(r, k - 4)
    m4 = (a4//1073741824)*(b4//1073741824)+((a4//1073741824)*(b4//2%536870912)+(a4//2%536870912)*(b4//1073741824))//536870912
    s4 = (a4 % 2 + b4 % 2) % 2 * m4
    return enc(pp, nn) if k == 0 else Wd2(x, s, r, k - 4, pp + (m1 - s1) + (m2 - s2) + (m3 - s3) + (m4 - s4), nn + s1 + s2 + s3 + s4)
@table(WM, WM, dWN(), dWnk())
def WCC(r: Nat, s: Nat, m: Nat, k: Nat) -> Nat:
    return Wd2(Wpc(dWph(m, 2 * k + (dWpar(r) + dWpar(s) + m) % 2), m, 2 * k + (dWpar(r) + dWpar(s) + m) % 2), s, r, dWn(dWpar(r) % 2), 0, 0) if s <= r and m // 2 < dWn(m % 2) and k < dWn((dWpar(r) + dWpar(s) + m) % 2) else 0
def Wd3(r: Nat, s: Nat, m: Nat, q: Nat, k: Nat, pp: Nat, nn: Nat) -> Nat:
    a1 = WCC(r, s, m, k - 1)
    b1 = WCn(q, k - 1)
    m1 = (a1//1073741824)*(b1//1073741824)+((a1//1073741824)*(b1//2%536870912)+(a1//2%536870912)*(b1//1073741824))//536870912
    s1 = (a1 % 2 + b1 % 2) % 2 * m1
    a2 = WCC(r, s, m, k - 2) if 1 < k else 0
    b2 = WCn(q, k - 2)
    m2 = (a2//1073741824)*(b2//1073741824)+((a2//1073741824)*(b2//2%536870912)+(a2//2%536870912)*(b2//1073741824))//536870912
    s2 = (a2 % 2 + b2 % 2) % 2 * m2
    a3 = WCC(r, s, m, k - 3) if 2 < k else 0
    b3 = WCn(q, k - 3)
    m3 = (a3//1073741824)*(b3//1073741824)+((a3//1073741824)*(b3//2%536870912)+(a3//2%536870912)*(b3//1073741824))//536870912
    s3 = (a3 % 2 + b3 % 2) % 2 * m3
    a4 = WCC(r, s, m, k - 4) if 3 < k else 0
    b4 = WCn(q, k - 4)
    m4 = (a4//1073741824)*(b4//1073741824)+((a4//1073741824)*(b4//2%536870912)+(a4//2%536870912)*(b4//1073741824))//536870912
    s4 = (a4 % 2 + b4 % 2) % 2 * m4
    return enc(pp, nn) if k == 0 else Wd3(r, s, m, q, k - 4, pp + (m1 - s1) + (m2 - s2) + (m3 - s3) + (m4 - s4), nn + s1 + s2 + s3 + s4)
@table(WM, WM, WM, dWnk())
def WD(r: Nat, s: Nat, q: Nat, k: Nat) -> Nat:
    return Wd3(r, s, 2 * k + (dWpar(r) + dWpar(s) + dWpar(q)) % 2, q, dWn(dWpar(q) % 2), 0, 0) if s <= r and r <= q and k < dWn((dWpar(r) + dWpar(s) + dWpar(q)) % 2) else 0
def Wd4(r: Nat, s: Nat, q: Nat, p: Nat, k: Nat, pp: Nat, nn: Nat) -> Nat:
    a1 = WD(r, s, q, k - 1)
    b1 = WCn(p, k - 1)
    m1 = (a1//1073741824)*(b1//1073741824)+((a1//1073741824)*(b1//2%536870912)+(a1//2%536870912)*(b1//1073741824))//536870912
    s1 = (a1 % 2 + b1 % 2) % 2 * m1
    a2 = WD(r, s, q, k - 2) if 1 < k else 0
    b2 = WCn(p, k - 2)
    m2 = (a2//1073741824)*(b2//1073741824)+((a2//1073741824)*(b2//2%536870912)+(a2//2%536870912)*(b2//1073741824))//536870912
    s2 = (a2 % 2 + b2 % 2) % 2 * m2
    a3 = WD(r, s, q, k - 3) if 2 < k else 0
    b3 = WCn(p, k - 3)
    m3 = (a3//1073741824)*(b3//1073741824)+((a3//1073741824)*(b3//2%536870912)+(a3//2%536870912)*(b3//1073741824))//536870912
    s3 = (a3 % 2 + b3 % 2) % 2 * m3
    a4 = WD(r, s, q, k - 4) if 3 < k else 0
    b4 = WCn(p, k - 4)
    m4 = (a4//1073741824)*(b4//1073741824)+((a4//1073741824)*(b4//2%536870912)+(a4//2%536870912)*(b4//1073741824))//536870912
    s4 = (a4 % 2 + b4 % 2) % 2 * m4
    return enc(pp, nn) if k == 0 else Wd4(r, s, q, p, k - 4, pp + (m1 - s1) + (m2 - s2) + (m3 - s3) + (m4 - s4), nn + s1 + s2 + s3 + s4)
@table(WM, WM, WM, WM)
def WE(r: Nat, s: Nat, q: Nat, p: Nat) -> Nat:
    return Wd4(r, s, q, p, dWn(dWpar(p) % 2), 0, 0) if s <= r and r <= q and p <= q and (dWpar(r) + dWpar(s) + dWpar(q) + dWpar(p)) % 2 == 0 else 0
def WEE(r: Nat, s: Nat, q: Nat, p: Nat) -> Nat:
    return WE(max(r, s), min(r, s), max(q, p), min(q, p)) if max(r, s) <= max(q, p) else WE(max(q, p), min(q, p), max(r, s), min(r, s))
@table(WM)
def Ww(p: Nat) -> Real:
    return 1 + sum(abs(WC(p, k)) for k in range(dWn(dWpar(p) % 2)))
assert sum(abs(Wkc(t)) for t in range(Wnt)) <= 16 and all(dWst(t) < 1000000000000 for t in range(Wnt)) and sum(abs(Wkc(t)) * (3.1 * real(dWst(t)) + 5.1) + 6 for t in range(Wnt)) / 288230376151711744 <= dWeps() and dWeps() <= 1 and all(dWn(b) * (2 + 17 * Weta) / 288230376151711744 <= dWeps() for b in range(2))


def dGL(i0: Nat, i1: Nat, i2: Nat, i3: Nat) -> Nat: ...
def dGn(i0: Nat, i1: Nat) -> Nat: ...
def dGr(i0: Nat, i1: Nat) -> Nat: ...
def dGm() -> Nat: ...
def dpos(i0: Nat, i1: Nat, i2: Nat) -> Nat: ...
def dco(i0: Nat, i1: Nat, i2: Nat) -> Real: ...
def dY(i0: Nat, i1: Nat, i2: Nat) -> Real: ...
def dy3() -> Real: ...
def dy4() -> Real: ...
@table(4, 2, dGm())
def GLs(w: Nat, b: Nat, i: Nat) -> Nat:
    return sum(dGL(w, b, i, r) for r in range(dGr(w, b)))
@table(4, 2, dGm(), dGm())
def GM0(w: Nat, b: Nat, i: Nat, j: Nat) -> Real:
    return real(sum(dGL(w, b, i, r) * dGL(w, b, j, r) for r in range(dGr(w, b))) + dGr(w, b) * 70368744177664 + (1 if i == j else 0)) - real(8388608 * (GLs(w, b, i) + GLs(w, b, j))) if j <= i and i < dGn(w, b) else 0
def GM(w: Nat, b: Nat, i: Nat, j: Nat) -> Real:
    return GM0(w, b, max(i, j), min(i, j))
def pp2(p: Nat, q: Nat) -> Nat:
    return (dWpar(p) + dWpar(q)) % 2
def G4(w: Nat, p: Nat, q: Nat, r: Nat, s: Nat) -> Real:
    return dco(w, p, q) * dco(w, r, s) * GM(w, pp2(p, q), dpos(w, p, q), dpos(w, r, s)) if pp2(p, q) == pp2(r, s) and dpos(w, p, q) < dGn(w, pp2(p, q)) and dpos(w, r, s) < dGn(w, pp2(r, s)) else 0
def GQ(p: Nat, q: Nat, r: Nat, s: Nat) -> Real:
    return G4(2, p, q, r, s) + G4(3, p, q, r, s)
def Yc(p: Nat, q: Nat) -> Real:
    return dY(0, p, q) - dY(1, p, q) - (dy3() if p == q else 0)
def Z4(p: Nat, q: Nat, r: Nat, s: Nat) -> Real:
    return G4(0, p, r, s, q) - G4(1, p, r, s, q) - 2 * G4(1, p, s, r, q) + GQ(p, q, r, s) - (Yc(p, r) if q == s else 0)
ytr = 2 * sum(dY(1, p, p) for p in range(WM)) + 16 * dy3() + dy4()
@table(WM, WM)
def mone(p: Nat, r: Nat) -> Real:
    return sum(G4(0, p, q, r, q) + 3 * G4(1, p, q, r, q) - 2 * GQ(q, p, q, r) - 2 * GQ(p, q, r, q) + GQ(q, p, r, q) + GQ(p, q, q, r) for q in range(WM)) + G4(0, p, r, WM, WM) + G4(0, WM, WM, p, r) + 16 * Yc(p, r) - (ytr if p == r else 0)
czero = G4(0, WM, WM, WM, WM) + sum(4 * GQ(p, q, p, q) - 2 * GQ(p, q, q, p) for p in range(WM) for q in range(WM)) + 17 * ytr
def dnmo() -> Nat: ...
def dmpar(i0: Nat) -> Nat: ...
def dAm(i0: Nat, i1: Nat) -> Real: ...
@table(dnmo(), WM + 1, WM + 1)
def Am(m: Nat, p: Nat, q: Nat) -> Real:
    return dco(0, p, q) * dAm(m, dpos(0, p, q)) if dmpar(m) == pp2(p, q) and dpos(0, p, q) < dGn(0, pp2(p, q)) else 0
assert all(psd(dGn(w, b), lambda i, j: GM(w, b, i, j) - (sum(dAm(m, i) * dAm(m, j) if dmpar(m) == b else 0 for m in range(dnmo())) / 2 if w == 0 else 0)) for w in range(4) for b in range(2))
assert all(psd(WM, lambda i, j: dY(w, i, j)) for w in range(2)) and 0 <= dy3() and 0 <= dy4()
assert all(pp2(p, q) == 0 or (Yc(p, q) == 0 and mone(p, q) == 0) for p in range(WM) for q in range(WM))
assert all(Am(m, WM, WM) == 0 and all(Am(m, p, q) == -Am(m, q, p) for p in range(WM) for q in range(WM)) for m in range(dnmo()))

def dnp(i0: Nat) -> Nat: ...
def dap(i0: Nat, i1: Nat) -> Nat: ...
def daq(i0: Nat, i1: Nat) -> Nat: ...
def dnx(i0: Nat) -> Nat: ...
def dnxm() -> Nat: ...
def dnc(i0: Nat) -> Nat: ...
def dof(i0: Nat, i1: Nat, i2: Nat, i3: Nat) -> Nat: ...
def ddeg(i0: Nat, i1: Nat, i2: Nat, i3: Nat) -> Nat: ...
def dgn(i0: Nat, i1: Nat, i2: Nat, i3: Nat) -> Nat: ...
def dngm() -> Nat: ...
def dnnm() -> Nat: ...
def dWs() -> Nat: ...
def dgv(i0: Nat, i1: Nat, i2: Nat, i3: Nat) -> Real: ...
def dpi(i0: Nat, i1: Nat, i2: Nat) -> Real: ...
def dQi(i0: Nat, i1: Nat, i2: Nat) -> Real: ...
def dDD(i0: Nat, i1: Nat, i2: Nat) -> Real: ...
def dCI(i0: Nat, i1: Nat, i2: Nat) -> Real: ...
def dlam(i0: Nat, i1: Nat) -> Real: ...
def ddd(i0: Nat, i1: Nat) -> Real: ...
def dZs() -> Real: ...
def gnb(B: Nat, i: Nat, b: Nat, k: Nat, j: Nat) -> Nat:
    return dgn(B, i, b, dof(B, i, b, k) + j)
def gv(B: Nat, i: Nat, b: Nat, k: Nat, j: Nat) -> Real:
    return dgv(B, i, b, dof(B, i, b, k) + j)
def gm(B: Nat, i: Nat, b: Nat, k: Nat, l: Nat) -> Real:
    return sum(gv(B, i, b, k, j) if gnb(B, i, b, k, j) == l else 0 for j in range(ddeg(B, i, b, k)))
def aw(P: Nat, a: Nat) -> Real:
    return 1 / 2 if dap(P, a) == daq(P, a) else 1
def lam(B: Nat, i: Nat) -> Real:
    return max(dlam(B, i), 0.001)
def Qi(b: Nat, k: Nat, l: Nat) -> Real:
    return dQi(b, max(k, l), min(k, l))
def DD(b: Nat, k: Nat, l: Nat) -> Real:
    return dDD(b, max(k, l), min(k, l))
@table(2, WM, dngm())
def Cb(b: Nat, p: Nat, k: Nat) -> Real:
    return WC(p, k) if dWpar(p) % 2 == b and k < dWn(b) else 0
def pim(b: Nat, k: Nat, p: Nat) -> Real:
    return dpi(b, k, p) if dWpar(p) % 2 == b else 0
@table(WM, WM)
def OV(p: Nat, q: Nat) -> Real:
    return sum(WC(p, k) * sum(WC(q, l) * MM(dWpar(p) % 2, 0, k, l) for l in range(dWn(dWpar(p) % 2))) for k in range(dWn(dWpar(p) % 2))) if dWpar(q) % 2 == dWpar(p) % 2 else 0
assert all(dWn(P) <= dng(P) and dnc(P) <= dnp(P) and all(dap(P, a) < WM and daq(P, a) < WM and pp2(dap(P, a), daq(P, a)) == P for a in range(dnp(P))) for P in range(2))
assert all(sum((aw(P, a) if dap(P, a) == p and daq(P, a) == q else 0) + (aw(P, a) if daq(P, a) == p and dap(P, a) == q else 0) for P in range(2) for a in range(dnp(P))) == 1 for p in range(WM) for q in range(WM))
assert all(all(gnb(B, i, b, k, j) < dng((b + B) % 2) for j in range(ddeg(B, i, b, k))) and all(gm(B, i, b, k, l) == sg(B // 2) * gm(B, i, (b + B) % 2, l, k) for l in range(dng((b + B) % 2))) for B in range(4) for i in range(dnx(B)) for b in range(2) for k in range(dng(b)))
assert all(OV(p, p) <= 1 for p in range(WM)) and psd(2 * WM, lambda p, q: (real(1) if p == q else 0) - (real(1) if p % 2 == q % 2 else 0) * OV(p // 2, q // 2))
assert all(0 <= ddd(P, a) for P in range(2) for a in range(dnc(P))) and all(psd(dnc(B % 2), lambda a, c: (ddd(B % 2, a) if a == c else 0) - sum(lam(B, i) * (dCI(B, i, a) * dCI(B, i, c)) for i in range(dnx(B)))) for B in range(4))
assert all(psd(dng(b) + dng(b), lambda i, j: (DD(b, i, j) if j < dng(b) else real(1) if i == j - dng(b) else 0) if i < dng(b) else ((real(1) if j == i - dng(b) else 0) if j < dng(b) else Qi(b, i - dng(b), j - dng(b)))) for b in range(2))
Lam = 16 * sum(ddd(P, a) for P in range(2) for a in range(dnc(P)))
@table(2, 2, dngm(), dngm())
def LL(s: Nat, b: Nat, k: Nat, l: Nat) -> Real:
    return (real(1) if k == l else 0) + sg(s) * sum(pim(b, k, p) * Cb(b, p, l) for p in range(WM))
@table(2, dngm(), dngm())
def Sp0(b: Nat, l: Nat, m: Nat) -> Real:
    return sum(LL(0, b, l, n) * MM(b, 0, m, n) for n in range(dng(b)))
@table(2, dngm(), dngm())
def Spl(b: Nat, k: Nat, l: Nat) -> Real:
    return sum(LL(0, b, k, m) * Sp0(b, l, m) for m in range(dng(b)))
@table(4, dnxm(), dnxm())
def cost(B: Nat, i: Nat, h: Nat) -> Real:
    return sum(0 if ddeg(B, i, b, k) == 0 else sum(Qi(b, k, l) * sum(gv(B, h, b, l, n) * sum(gv(B, i, b, k, m) * Spl((b + B) % 2, gnb(B, h, b, l, n), gnb(B, i, b, k, m)) for m in range(ddeg(B, i, b, k))) for n in range(ddeg(B, h, b, l))) for l in range(dng(b))) for b in range(2) for k in range(dng(b)))
@table(2, 2, dngm(), dngm())
def FD(s: Nat, b: Nat, k: Nat, l: Nat) -> Real:
    return sum(Lam / lam(B, i) * sum(gv(B, i, b, k, m) * sum(gv(B, i, b, l, n) * Qi((b + B) % 2, gnb(B, i, b, k, m), gnb(B, i, b, l, n)) for n in range(ddeg(B, i, b, l))) for m in range(ddeg(B, i, b, k))) for B in range(4) for i in range(dnx(B))) if s == 0 else DD(b, k, l)
@table(2, 2, dngm(), dngm())
def N0(s: Nat, b: Nat, l: Nat, m: Nat) -> Real:
    return sum(LL(s, b, n, l) * FD(s, b, m, n) for n in range(dng(b)))
@table(2, dngm(), WM)
def N1(b: Nat, l: Nat, p: Nat) -> Real:
    return sum(Cb(b, q, l) * mone(p, q) for q in range(WM))
@table(2, dngm(), dngm())
def NN(b: Nat, k: Nat, l: Nat) -> Real:
    return sum(Cb(b, p, k) * N1(b, l, p) for p in range(WM)) + sum(LL(s, b, m, k) * N0(s, b, l, m) for s in range(2) for m in range(dng(b))) / 2
@table(4, dnxm(), dnnm())
def PI(B: Nat, i: Nat, a: Nat) -> Real:
    return aw(B % 2, a) * sum(dgv(B, i, b, dof(B, i, b, k) + j) * (pim(b, k, dap(B % 2, a)) * pim(((b + B) % 2), gnb(B, i, b, k, j), daq(B % 2, a))) for b in range(2) for k in range(dng(b)) for j in range(ddeg(B, i, b, k)))
def nz(B: Nat) -> Nat:
    return dnp(B % 2) + dnx(B)
@table(4, dnxm(), dnnm())
def DX(B: Nat, i: Nat, a: Nat) -> Real:
    return 2 * ((real(1) if a == dnp(B % 2) + i else 0) - (PI(B, i, a) if a < dnp(B % 2) else 0)) + (sum(cost(B, i, h) * dCI(B, h, a) for h in range(dnx(B))) if a < dnc(B % 2) else 0)
def Zq(s: Real, p: Nat, q: Nat, r: Nat, u: Nat) -> Real:
    return Z4(p, q, r, u) + Z4(q, p, u, r) + s * (Z4(q, p, r, u) + Z4(p, q, u, r))
def Zp(B: Nat, a: Nat, c: Nat) -> Real:
    return aw(B % 2, a) * aw(B % 2, c) / 2 * Zq(sg(B // 2), dap(B % 2, a), daq(B % 2, a), dap(B % 2, c), daq(B % 2, c))
def Zx(B: Nat, a: Nat, c: Nat) -> Real:
    return ((Zp(B, a, c) if c < dnp(B % 2) else 0) if a < dnp(B % 2) else 0) + (sum(dCI(B, i, a) * DX(B, i, c) for i in range(dnx(B))) if a < dnc(B % 2) else 0)

def hw(b: Nat, k: Nat, c: Nat, l: Nat) -> Real:
    return 1 if 2 * l + c < 2 * k + b else 1 / 2 if 2 * l + c == 2 * k + b else 0
def hv(b: Nat, k: Nat, c: Nat, l: Nat, m: Nat, n: Nat) -> Real:
    return val(Weri(2 * k + b, m, 2 * l + c, n)) if 2 * l + c < 2 * k + b else val(Weri(2 * k + b, m, 2 * l + c, n)) / 2 if 2 * l + c == 2 * k + b else 0
@table(4, dnxm(), 2, dWnk(), dWnk())
def XA(B: Nat, i: Nat, e: Nat, m: Nat, n: Nat) -> Real:
    return sum(dgv(B, i, b, dof(B, i, b, k) + j) * (hv(b, k, ((b + B) % 2), gnb(B, i, b, k, j), 2 * m + e, 2 * n + (e + B) % 2)) for b in range(2) for k in range(dng(b)) for j in range(ddeg(B, i, b, k))) if i < dnx(B) and m < dWn(e) and n < dWn((e + B) % 2) else 0
@table(4, dnxm(), WM, dWnk())
def XB(B: Nat, i: Nat, q: Nat, m: Nat) -> Real:
    return sum(WC(q, n) * XA(B, i, (dWpar(q) + B) % 2, m, n) for n in range(dWn(dWpar(q) % 2)))
def XC(B: Nat, i: Nat, p: Nat, q: Nat) -> Real:
    return sum(WC(p, m) * XB(B, i, q, m) for m in range(dWn(dWpar(p) % 2)))
def XD(B: Nat, i: Nat, m: Nat, n: Nat) -> Real:
    return sum(dgv(B, i, b, dof(B, i, b, k) + j) * (hv(b, k, ((b + B) % 2), gnb(B, i, b, k, j), m, n)) for b in range(2) for k in range(dng(b)) for j in range(ddeg(B, i, b, k)))
def XE(B: Nat, i: Nat, b: Nat, k: Nat, c: Nat, l: Nat) -> Real:
    return 0 if 2 * k + b < 2 * l + c else hw(b, k, c, l) * (XD(B, i, 2 * k + b, 2 * l + c) + sg(B // 2) * XD(B, i, 2 * l + c, 2 * k + b))
@table(4, dnxm(), dnxm())
def XF(B: Nat, h: Nat, i: Nat) -> Real:
    return sum(dgv(B, i, b, dof(B, i, b, k) + j) * (XE(B, h, b, k, ((b + B) % 2), gnb(B, i, b, k, j))) for b in range(2) for k in range(dng(b)) for j in range(ddeg(B, i, b, k))) if i <= h else 0
@table(4, dnxm(), dnnm())
def XW(B: Nat, i: Nat, a: Nat) -> Real:
    return XC(B, i, dap(B % 2, a), daq(B % 2, a)) + sg(B // 2) * XC(B, i, daq(B % 2, a), dap(B % 2, a)) if a < dnp(B % 2) else XF(B, i, a - dnp(B % 2)) if a < nz(B) else 0
@table(4, dnnm())
def wa(B: Nat, a: Nat) -> Real:
    return Ww(dap(B % 2, a)) * Ww(daq(B % 2, a)) if a < dnp(B % 2) else 1 + sum(abs(gv(B, a - dnp(B % 2), b, k, j)) * hw(b, k, (b + B) % 2, gnb(B, a - dnp(B % 2), b, k, j)) for b in range(2) for k in range(dng(b)) for j in range(ddeg(B, a - dnp(B % 2), b, k))) if a < nz(B) else 1
uR = 1 / 288230376151711744
def mgx(B: Nat, a: Nat) -> Nat:
    return 1 if B == 2 and a < dnp(0) and dap(0, a) == daq(0, a) else 0
def mg(B: Nat, a: Nat) -> Real:
    return real(nz(B)) * (real(dWs()) * (2 * dWeps()) + uR) * wa(B, a) ** 2 + 2 * uR + real(mgx(B, a)) / 100000
def W0(B: Nat, a: Nat, c: Nat) -> Nat:
    return fscale(fadd(WEE(dap(B % 2, a), dap(B % 2, c), daq(B % 2, a), daq(B % 2, c)), WEE(dap(B % 2, a), daq(B % 2, c), daq(B % 2, a), dap(B % 2, c)), B // 2), dWs()) if a < dnp(B % 2) else rnd(real(dWs()) * XW(B, a - dnp(B % 2), c), 0)
@table(4, dnnm(), dnnm())
def WW(B: Nat, a: Nat, c: Nat) -> Nat:
    return fadd(W0(B, max(a, c), min(a, c)), rnd(mg(B, a), 0) if a == c else 0, 0) if a < nz(B) and c < nz(B) else 0
@table(4, dnnm(), dnnm())
def ZR(B: Nat, a: Nat, c: Nat) -> Real:
    return dZs() * ((Zx(B, a, c) + Zx(B, c, a)) / 2) + (real(nz(B)) * (67108864 * uR) if a == c else 0) if a < nz(B) and c <= a else 0
@table(4, dnnm(), dnnm())
def ZN0(B: Nat, a: Nat, c: Nat) -> Nat:
    return rnd(ZR(B, a, c), 67108863)
@table(4, dnnm(), dnnm())
def ZN(B: Nat, a: Nat, c: Nat) -> Nat:
    return ZN0(B, max(a, c), min(a, c))
assert all(abs(mg(B, a)) <= 31 and all(abs(real(dWs()) * XW(B, i, a)) <= 31 for i in range(dnx(B))) and all(abs(ZR(B, a, c)) <= 31 for c in range(a + 1)) for B in range(4) for a in range(nz(B)))
def pd1(B: Nat, a: Nat, c: Nat, k: Nat, pp: Nat, nn: Nat) -> Nat:
    a1 = WW(B, a, k - 1)
    b1 = ZN(B, c, k - 1)
    m1 = (a1//1073741824)*(b1//1073741824)+((a1//1073741824)*(b1//2%536870912)+(a1//2%536870912)*(b1//1073741824))//536870912
    s1 = (a1 % 2 + b1 % 2) % 2 * m1
    a2 = WW(B, a, k - 2) if 1 < k else 0
    b2 = ZN(B, c, k - 2)
    m2 = (a2//1073741824)*(b2//1073741824)+((a2//1073741824)*(b2//2%536870912)+(a2//2%536870912)*(b2//1073741824))//536870912
    s2 = (a2 % 2 + b2 % 2) % 2 * m2
    a3 = WW(B, a, k - 3) if 2 < k else 0
    b3 = ZN(B, c, k - 3)
    m3 = (a3//1073741824)*(b3//1073741824)+((a3//1073741824)*(b3//2%536870912)+(a3//2%536870912)*(b3//1073741824))//536870912
    s3 = (a3 % 2 + b3 % 2) % 2 * m3
    a4 = WW(B, a, k - 4) if 3 < k else 0
    b4 = ZN(B, c, k - 4)
    m4 = (a4//1073741824)*(b4//1073741824)+((a4//1073741824)*(b4//2%536870912)+(a4//2%536870912)*(b4//1073741824))//536870912
    s4 = (a4 % 2 + b4 % 2) % 2 * m4
    return enc(pp, nn) if k == 0 else pd1(B, a, c, k - 4, pp + (m1 - s1) + (m2 - s2) + (m3 - s3) + (m4 - s4), nn + s1 + s2 + s3 + s4)
@table(4, dnnm(), dnnm())
def P1(B: Nat, a: Nat, c: Nat) -> Nat:
    return pd1(B, a, c, nz(B), 0, 0) if a < nz(B) and c < nz(B) else 0
def pd2(B: Nat, a: Nat, c: Nat, k: Nat, pp: Nat, nn: Nat) -> Nat:
    a1 = WW(B, a, k - 1)
    b1 = P1(B, c, k - 1)
    m1 = (a1//1073741824)*(b1//1073741824)+((a1//1073741824)*(b1//2%536870912)+(a1//2%536870912)*(b1//1073741824))//536870912
    s1 = (a1 % 2 + b1 % 2) % 2 * m1
    a2 = WW(B, a, k - 2) if 1 < k else 0
    b2 = P1(B, c, k - 2)
    m2 = (a2//1073741824)*(b2//1073741824)+((a2//1073741824)*(b2//2%536870912)+(a2//2%536870912)*(b2//1073741824))//536870912
    s2 = (a2 % 2 + b2 % 2) % 2 * m2
    a3 = WW(B, a, k - 3) if 2 < k else 0
    b3 = P1(B, c, k - 3)
    m3 = (a3//1073741824)*(b3//1073741824)+((a3//1073741824)*(b3//2%536870912)+(a3//2%536870912)*(b3//1073741824))//536870912
    s3 = (a3 % 2 + b3 % 2) % 2 * m3
    a4 = WW(B, a, k - 4) if 3 < k else 0
    b4 = P1(B, c, k - 4)
    m4 = (a4//1073741824)*(b4//1073741824)+((a4//1073741824)*(b4//2%536870912)+(a4//2%536870912)*(b4//1073741824))//536870912
    s4 = (a4 % 2 + b4 % 2) % 2 * m4
    return enc(pp, nn) if k == 0 else pd2(B, a, c, k - 4, pp + (m1 - s1) + (m2 - s2) + (m3 - s3) + (m4 - s4), nn + s1 + s2 + s3 + s4)
@table(4, dnnm(), dnnm())
def P2(B: Nat, a: Nat, c: Nat) -> Nat:
    return pd2(B, a, c, nz(B), 0, 0) if a < nz(B) and c <= a else 0
def wr(B: Nat, a: Nat) -> Real:
    return 1 + sum(abs(val(WW(B, a, c))) for c in range(nz(B)))
rho = 4096 / (real(dWs()) * dZs())
assert 0 < dWs() and 0 < dZs() and all(psd(nz(B), lambda a, c: val(WW(B, a, c)) - rho * (val(P2(B, max(a, c), min(a, c))) + (real(nz(B)) * (real(nz(B)) * (2 * uR)) * wr(B, a) ** 2 if a == c else 0))) for B in range(4))

def dnJ() -> Nat: ...
def dzz(i0: Nat, i1: Nat) -> Real: ...
def dLm(i0: Nat, i1: Nat) -> Real: ...
def dTq(i0: Nat, i1: Nat) -> Real: ...
def dRb(i0: Nat, i1: Nat) -> Real: ...
def dkF() -> Real: ...
def kz(i: Nat, j: Nat) -> Real:
    return sum((dzz(i, k) - dzz(j, k)) ** 2 for k in range(3))
Hn = dnJ()
def Hc(j: Nat) -> Real:
    return 1
def Ha(j: Nat) -> Real:
    return ra(12, 0)
def HHX(j: Nat, k: Nat) -> Real:
    return dzz(j, k)
def dHns() -> Nat: ...
@table(dHns(), Hn)
def HTT(s: Nat, j: Nat) -> Real:
    return 0 if Hc(j) == 0 else (Hc(j) if sl1(s) % 3 == 0 else 1) * i1(s, Ha(j), HHX(j, sl1(s) % 3))
def Hpot(lo: Nat, n: Nat, b: Nat, k: Nat, e: Nat, c: Nat, l: Nat, d: Nat) -> Real:
    x = slot(pF(b, k, e, 0), pF(c, l, d, 0), 0)
    y = slot(pF(b, k, e, 1), pF(c, l, d, 1), 1)
    z = slot(pF(b, k, e, 2), pF(c, l, d, 2), 2)
    return pnorm(b, k) * pnorm(c, l) * sum(HTT(x, lo + j) * HTT(y, lo + j) * HTT(z, lo + j) for j in range(n))

Jn = dnJ() * dnJ()
def Jc(x: Nat) -> Real:
    return exp(-(ra(12, 0) / 2) * kz(x // dnJ(), x % dnJ()))
def Ja(x: Nat) -> Real:
    return 2 * ra(12, 0)
def JX(x: Nat, k: Nat) -> Real:
    return (dzz(x // dnJ(), k) + dzz(x % dnJ(), k)) / 2
def dJns() -> Nat: ...
@table(dJns(), Jn)
def JTT(s: Nat, j: Nat) -> Real:
    return 0 if Jc(j) == 0 else (Jc(j) if sl1(s) % 3 == 0 else 1) * i1(s, Ja(j), JX(j, sl1(s) % 3))
def Jpot(lo: Nat, n: Nat, b: Nat, k: Nat, e: Nat, c: Nat, l: Nat, d: Nat) -> Real:
    x = slot(pF(b, k, e, 0), pF(c, l, d, 0), 0)
    y = slot(pF(b, k, e, 1), pF(c, l, d, 1), 1)
    z = slot(pF(b, k, e, 2), pF(c, l, d, 2), 2)
    return pnorm(b, k) * pnorm(c, l) * sum(JTT(x, lo + j) * JTT(y, lo + j) * JTT(z, lo + j) for j in range(n))

@table(WM, dnJ(), WM)
def UA0(p: Nat, j: Nat, q: Nat) -> Real:
    return sum(dLm(m, j) * Am(m, p, q) for m in range(dnmo()))
@table(WM, dnJ(), 2, dWnk())
def UU(p: Nat, j: Nat, b: Nat, k: Nat) -> Real:
    return sum(UA0(p, j, q) * Cb(b, q, k) for q in range(WM))
@table(dnJ(), 2, dWnk(), dnJ(), 2, dWnk())
def JJ(i: Nat, b: Nat, k: Nat, j: Nat, c: Nat, l: Nat) -> Real:
    return Jpot(dnJ() * i + j, 1, b, k, 3, c, l, 3) if k < dWn(b) and l < dWn(c) else 0
@table(2, dngm(), dnJ(), 2, dWnk())
def JH(b: Nat, k: Nat, j: Nat, c: Nat, l: Nat) -> Real:
    return Hpot(j, 1, c, l, 3, b, k, 3) if k < dng(b) and l < dWn(c) else 0
@table(WM, dnJ(), 2, dWnk())
def JU(p: Nat, i: Nat, b: Nat, k: Nat) -> Real:
    return sum(UU(p, j, c, l) * JJ(i, b, k, j, c, l) for j in range(dnJ()) for c in range(2) for l in range(dWn(c)))
def Tq(p: Nat, b: Nat, k: Nat) -> Real:
    return dTq(p, k) if dWpar(p) % 2 == b else 0
@table(WM, 2, dngm())
def HU(p: Nat, b: Nat, k: Nat) -> Real:
    return sum(Tq(p, b, l) * MM(b, 0, k, l) for l in range(dng(b))) - 2 * sum(UU(p, j, c, l) * JH(b, k, j, c, l) for j in range(dnJ()) for c in range(2) for l in range(dWn(c)))
def Rb(p: Nat, q: Nat) -> Real:
    return dRb(p, q) if dWpar(p) % 2 == dWpar(q) % 2 else 0
assert 0 < dkF() and 0 < rn(12) and psd(dnmo(), lambda m, n: (rc(12, 0) if m == n else 0) - sum(dLm(m, i) * sum(dLm(n, j) * exp(-ra(12, 0) * kz(i, j)) for j in range(dnJ())) for i in range(dnJ()))) and 0 < rc(12, 0)
assert psd(WM, lambda p, q: 4 * dkF() * Rb(p, q) - (sum(UU(p, j, c, l) * JU(q, j, c, l) for j in range(dnJ()) for c in range(2) for l in range(dWn(c))) + sum(Tq(p, b, k) * HU(q, b, k) for b in range(2) for k in range(dng(b)))))
@table(2, dngm(), WM)
def NF0(b: Nat, l: Nat, p: Nat) -> Real:
    return Tq(p, b, l) + sum(Cb(b, q, l) * dRb(p, q) for q in range(WM))
@table(2, dngm(), dngm())
def NT(b: Nat, k: Nat, l: Nat) -> Real:
    return NN(b, k, l) + sum(Cb(b, p, k) * NF0(b, l, p) for p in range(WM))
@table(2, dkm(), dngm())
def NG(b: Nat, j: Nat, k: Nat) -> Real:
    return sum(GG(b, j, l) * NT(b, k, l) for l in range(dng(b)))
assert all(psd(nk(b), lambda i, j: GG(b, i, j) - (sum(GG(b, i, k) * NG(b, j, k) for k in range(dng(b))) + sum(GG(b, i, dng(b) + k) * GG(b, j, dng(b) + k) for k in range(dnF(b))))) for b in range(2))
def cz(z: Nat) -> Nat:
    return 2 * min(z // 2, 2) + z % 2
qq = sum(dqc(cz(y)) * sum(rc(16 + cz(z), i) * (sqrt(pi / (qa(cz(y)) + ra(16 + cz(z), i))) ** 3 * exp(-(qa(cz(y)) * ra(16 + cz(z), i) / (qa(cz(y)) + ra(16 + cz(z), i))) * sum((XX(y // 2, k) - XX(z // 2, k)) ** 2 for k in range(3)))) for z in range(8) for i in range(rn(12))) for y in range(8))
K0 = sum(rc(12, i) for i in range(rn(12)))
Elow = Enn - 136 * ddl() - 17 * K0 / 2 - qq / 2 - 17 * (kap + dkF() + dB(0) + dB(1) + 2 * dB(2)) - czero

def dUn(i0: Nat) -> Nat: ...
def dUpar(i0: Nat) -> Nat: ...
def dUM() -> Nat: ...
def dUC(i0: Nat, i1: Nat) -> Real: ...
UM = dUM()
Uo = 6
Ueta = real(1)
Unt = rn(14)
def Ukc(t: Nat) -> Real:
    return rc(14, t) / 16384
def Ukt(t: Nat) -> Real:
    return ra(14, t)
Vn = 96
def Vc(j: Nat) -> Real:
    return rc(8 + min(j // 24, 2), j % 24)
def Va(j: Nat) -> Real:
    return ra(8 + min(j // 24, 2), j % 24)
def VX(j: Nat, k: Nat) -> Real:
    return XX(j // 24, k)
def dVns() -> Nat: ...
@table(dVns(), Vn)
def VTT(s: Nat, j: Nat) -> Real:
    return 0 if Vc(j) == 0 else (Vc(j) if sl1(s) % 3 == 0 else 1) * i1(s, Va(j), VX(j, sl1(s) % 3))
def Vpot(lo: Nat, n: Nat, b: Nat, k: Nat, e: Nat, c: Nat, l: Nat, d: Nat) -> Real:
    x = slot(pF(b, k, e, 0), pF(c, l, d, 0), 0)
    y = slot(pF(b, k, e, 1), pF(c, l, d, 1), 1)
    z = slot(pF(b, k, e, 2), pF(c, l, d, 2), 2)
    return pnorm(b, k) * pnorm(c, l) * sum(VTT(x, lo + j) * VTT(y, lo + j) * VTT(z, lo + j) for j in range(n))

Um = max(dUn(0), dUn(1))
@table(2, 2, Um, Um)
def Uh0(w: Nat, b: Nat, k: Nat, l: Nat) -> Real:
    return (ov(6 + b, k, 3, 6 + b, l, 3) if w == 0 else (1 + 64 * deU()) * (-lapm(6 + b, k, 6 + b, l) / 2) + Vpot(0, 96, 6 + b, k, 3, 6 + b, l, 3)) if k < dUn(b) and l < dUn(b) else 0
def UCm(b: Nat, p: Nat, k: Nat) -> Real:
    return dUC(p, k) if dUpar(p) % 2 == b else 0
@table(2, UM, Um)
def USC(b: Nat, p: Nat, k: Nat) -> Real:
    return sum(UCm(b, p, l) * Uh0(0, b, k, l) for l in range(dUn(b)))
@table(2, UM, UM)
def UO(b: Nat, p: Nat, q: Nat) -> Real:
    return sum(UCm(b, p, k) * USC(b, q, k) for k in range(dUn(b)))
@table(UM, 4, UM)
def GS(p: Nat, w: Nat, k: Nat) -> Real:
    return (((sum(GS(k, 3, l) * UO(dUpar(p) % 2, l, p) for l in range(UM)) if dUpar(k) % 2 == dUpar(p) % 2 else 0) if k < p else 0) if w == 0 else
        (real(1) if k == p else 0) - sum(GS(p, 0, q) * GS(q, 3, k) for q in range(p)) if w == 1 else
        (sum(GS(p, 1, m) * sum(GS(p, 1, l) * UO(dUpar(p) % 2, m, l) for l in range(UM)) for m in range(UM)) if k == 0 else 0) if w == 2 else
        GS(p, 1, k) / sqrt(GS(p, 2, 0)))
@table(UM, Um)
def UC(p: Nat, k: Nat) -> Real:
    return sum(GS(p, 3, q) * UCm(dUpar(p) % 2, q, k) for q in range(UM))
@table(UM, Um)
def UCn(p: Nat, k: Nat) -> Nat:
    return rnd(UC(p, k), 0)
def dUq1(i0: Nat) -> Nat: ...
def dUq2(i0: Nat) -> Nat: ...
def dUnq() -> Nat: ...
def dUst(i0: Nat) -> Nat: ...
def dUid(i0: Nat) -> Nat: ...
def dUpi(i0: Nat, i1: Nat) -> Nat: ...
def dUpr(i0: Nat, i1: Nat) -> Nat: ...
def dUrow(i0: Nat, i1: Nat) -> Nat: ...
def dUcol(i0: Nat, i1: Nat, i2: Nat) -> Nat: ...
def dUNN() -> Nat: ...
def dUN() -> Nat: ...
def dUnk() -> Nat: ...
def dUp1(i0: Nat) -> Nat: ...
def dUp2(i0: Nat) -> Nat: ...
def dUph(i0: Nat, i1: Nat) -> Nat: ...
def dUnp() -> Nat: ...
def dUeps() -> Real: ...
def Uq1(s: Nat) -> Nat:
    return (dUq1(s)) if s < 1000000000000 else unp1(s - 1000000000000)
def Uq2(s: Nat) -> Nat:
    return (dUq2(s)) if s < 1000000000000 else unp2(s - 1000000000000)
def Uqc(h: Nat, f: Nat, g: Nat) -> Nat:
    return chk(h, Uq1(h), Uq2(h), f, g)
@table(dUnq(), Unt)
def UT(s: Nat, t: Nat) -> Nat:
    return rnd(snorm(Uq1(s)) * snorm(Uq2(s)) * i2(Uq1(s), Uq2(s), Ukt(t)), dUst(t))
@table(Unt)
def Ukn(t: Nat) -> Nat:
    return rnd(Ukc(t), 0)
@table(dUNN(), dUNN(), 3)
def UPS(m: Nat, n: Nat, j: Nat) -> Nat:
    return slot(pF(Uo + m % 2, m // 2, 3, j), pF(Uo + n % 2, n // 2, 3, j), j)
@table(dUNN(), 3)
def UID(m: Nat, j: Nat) -> Nat:
    return dUid(dpf(Uo + m % 2, m // 2, j))
def Uhs(a: Nat, b: Nat, c: Nat, d: Nat) -> Nat:
    return dUrow(a, c) + dUcol(b, d, 1 if a == c else 0) if c <= a else dUrow(c, a) + dUcol(d, b, 0)
def Uhq(a: Nat, b: Nat, c: Nat, d: Nat) -> Nat:
    u = dUpi(a, b)
    v = dUpi(c, d)
    return Uhs(a, b, c, d) if a >= 256 or c >= 256 else Uhs(b, a, d, c) if b >= 256 or d >= 256 else dUpr(a, b) + v if v <= u else dUpr(c, d) + u
def Uqs(m: Nat, n: Nat, l: Nat, k: Nat, j: Nat) -> Nat:
    return Uqc(Uhq(UID(m, j), UID(n, j), UID(l, j), UID(k, j)), UPS(m, n, j), UPS(l, k, j))
def Ud0(x: Nat, y: Nat, z: Nat, k: Nat, pp: Nat, nn: Nat) -> Nat:
    a1 = fmul(UT(x, k - 1), UT(y, k - 1))
    b1 = fmul(UT(z, k - 1), Ukn(k - 1))
    m1 = (a1//1073741824)*(b1//1073741824)+((a1//1073741824)*(b1//2%536870912)+(a1//2%536870912)*(b1//1073741824))//536870912
    s1 = (a1 % 2 + b1 % 2) % 2 * m1
    a2 = fmul(UT(x, k - 2), UT(y, k - 2)) if 1 < k else 0
    b2 = fmul(UT(z, k - 2), Ukn(k - 2))
    m2 = (a2//1073741824)*(b2//1073741824)+((a2//1073741824)*(b2//2%536870912)+(a2//2%536870912)*(b2//1073741824))//536870912
    s2 = (a2 % 2 + b2 % 2) % 2 * m2
    a3 = fmul(UT(x, k - 3), UT(y, k - 3)) if 2 < k else 0
    b3 = fmul(UT(z, k - 3), Ukn(k - 3))
    m3 = (a3//1073741824)*(b3//1073741824)+((a3//1073741824)*(b3//2%536870912)+(a3//2%536870912)*(b3//1073741824))//536870912
    s3 = (a3 % 2 + b3 % 2) % 2 * m3
    a4 = fmul(UT(x, k - 4), UT(y, k - 4)) if 3 < k else 0
    b4 = fmul(UT(z, k - 4), Ukn(k - 4))
    m4 = (a4//1073741824)*(b4//1073741824)+((a4//1073741824)*(b4//2%536870912)+(a4//2%536870912)*(b4//1073741824))//536870912
    s4 = (a4 % 2 + b4 % 2) % 2 * m4
    return enc(pp, nn) if k == 0 else Ud0(x, y, z, k - 4, pp + (m1 - s1) + (m2 - s2) + (m3 - s3) + (m4 - s4), nn + s1 + s2 + s3 + s4)
def Ueri(m: Nat, n: Nat, l: Nat, k: Nat) -> Nat:
    return Ud0(Uqs(m, n, l, k, 0), Uqs(m, n, l, k, 1), Uqs(m, n, l, k, 2), Unt, 0, 0)
def Up1(s: Nat) -> Nat:
    return (dUp1(s)) if s < 1000000000000 else unp1(s - 1000000000000)
def Up2(s: Nat) -> Nat:
    return (dUp2(s)) if s < 1000000000000 else unp2(s - 1000000000000)
def Upc(h: Nat, f: Nat, g: Nat) -> Nat:
    return chk(h, Up1(h), Up2(h), f, g)
@table(dUnp(), dUN(), dUnk())
def UA(x: Nat, l: Nat, k: Nat) -> Nat:
    return Ueri(Up1(x), Up2(x), l, 2 * k + (Up1(x) + Up2(x) + l) % 2) if l // 2 < dUn(l % 2) and k < dUn((Up1(x) + Up2(x) + l) % 2) and 2 * k + (Up1(x) + Up2(x) + l) % 2 <= l else 0
def Ud1(x: Nat, l: Nat, b: Nat, s: Nat, k: Nat, pp: Nat, nn: Nat) -> Nat:
    a1 = (UA(x, l, k - 1) if 2 * (k - 1) + b <= l else UA(x, 2 * (k - 1) + b, l // 2))
    b1 = UCn(s, k - 1)
    m1 = (a1//1073741824)*(b1//1073741824)+((a1//1073741824)*(b1//2%536870912)+(a1//2%536870912)*(b1//1073741824))//536870912
    s1 = (a1 % 2 + b1 % 2) % 2 * m1
    a2 = (UA(x, l, k - 2) if 2 * (k - 2) + b <= l else UA(x, 2 * (k - 2) + b, l // 2)) if 1 < k else 0
    b2 = UCn(s, k - 2)
    m2 = (a2//1073741824)*(b2//1073741824)+((a2//1073741824)*(b2//2%536870912)+(a2//2%536870912)*(b2//1073741824))//536870912
    s2 = (a2 % 2 + b2 % 2) % 2 * m2
    a3 = (UA(x, l, k - 3) if 2 * (k - 3) + b <= l else UA(x, 2 * (k - 3) + b, l // 2)) if 2 < k else 0
    b3 = UCn(s, k - 3)
    m3 = (a3//1073741824)*(b3//1073741824)+((a3//1073741824)*(b3//2%536870912)+(a3//2%536870912)*(b3//1073741824))//536870912
    s3 = (a3 % 2 + b3 % 2) % 2 * m3
    a4 = (UA(x, l, k - 4) if 2 * (k - 4) + b <= l else UA(x, 2 * (k - 4) + b, l // 2)) if 3 < k else 0
    b4 = UCn(s, k - 4)
    m4 = (a4//1073741824)*(b4//1073741824)+((a4//1073741824)*(b4//2%536870912)+(a4//2%536870912)*(b4//1073741824))//536870912
    s4 = (a4 % 2 + b4 % 2) % 2 * m4
    return enc(pp, nn) if k == 0 else Ud1(x, l, b, s, k - 4, pp + (m1 - s1) + (m2 - s2) + (m3 - s3) + (m4 - s4), nn + s1 + s2 + s3 + s4)
@table(dUnp(), UM, dUnk())
def UB(x: Nat, s: Nat, k: Nat) -> Nat:
    return Ud1(x, 2 * k + (Up1(x) + Up2(x) + dUpar(s)) % 2, dUpar(s) % 2, s, dUn(dUpar(s) % 2), 0, 0) if k < dUn((Up1(x) + Up2(x) + dUpar(s)) % 2) else 0
def Ud2(x: Nat, s: Nat, r: Nat, k: Nat, pp: Nat, nn: Nat) -> Nat:
    a1 = UB(x, s, k - 1)
    b1 = UCn(r, k - 1)
    m1 = (a1//1073741824)*(b1//1073741824)+((a1//1073741824)*(b1//2%536870912)+(a1//2%536870912)*(b1//1073741824))//536870912
    s1 = (a1 % 2 + b1 % 2) % 2 * m1
    a2 = UB(x, s, k - 2) if 1 < k else 0
    b2 = UCn(r, k - 2)
    m2 = (a2//1073741824)*(b2//1073741824)+((a2//1073741824)*(b2//2%536870912)+(a2//2%536870912)*(b2//1073741824))//536870912
    s2 = (a2 % 2 + b2 % 2) % 2 * m2
    a3 = UB(x, s, k - 3) if 2 < k else 0
    b3 = UCn(r, k - 3)
    m3 = (a3//1073741824)*(b3//1073741824)+((a3//1073741824)*(b3//2%536870912)+(a3//2%536870912)*(b3//1073741824))//536870912
    s3 = (a3 % 2 + b3 % 2) % 2 * m3
    a4 = UB(x, s, k - 4) if 3 < k else 0
    b4 = UCn(r, k - 4)
    m4 = (a4//1073741824)*(b4//1073741824)+((a4//1073741824)*(b4//2%536870912)+(a4//2%536870912)*(b4//1073741824))//536870912
    s4 = (a4 % 2 + b4 % 2) % 2 * m4
    return enc(pp, nn) if k == 0 else Ud2(x, s, r, k - 4, pp + (m1 - s1) + (m2 - s2) + (m3 - s3) + (m4 - s4), nn + s1 + s2 + s3 + s4)
@table(UM, UM, dUN(), dUnk())
def UCC(r: Nat, s: Nat, m: Nat, k: Nat) -> Nat:
    return Ud2(Upc(dUph(m, 2 * k + (dUpar(r) + dUpar(s) + m) % 2), m, 2 * k + (dUpar(r) + dUpar(s) + m) % 2), s, r, dUn(dUpar(r) % 2), 0, 0) if s <= r and m // 2 < dUn(m % 2) and k < dUn((dUpar(r) + dUpar(s) + m) % 2) else 0
def Ud3(r: Nat, s: Nat, m: Nat, q: Nat, k: Nat, pp: Nat, nn: Nat) -> Nat:
    a1 = UCC(r, s, m, k - 1)
    b1 = UCn(q, k - 1)
    m1 = (a1//1073741824)*(b1//1073741824)+((a1//1073741824)*(b1//2%536870912)+(a1//2%536870912)*(b1//1073741824))//536870912
    s1 = (a1 % 2 + b1 % 2) % 2 * m1
    a2 = UCC(r, s, m, k - 2) if 1 < k else 0
    b2 = UCn(q, k - 2)
    m2 = (a2//1073741824)*(b2//1073741824)+((a2//1073741824)*(b2//2%536870912)+(a2//2%536870912)*(b2//1073741824))//536870912
    s2 = (a2 % 2 + b2 % 2) % 2 * m2
    a3 = UCC(r, s, m, k - 3) if 2 < k else 0
    b3 = UCn(q, k - 3)
    m3 = (a3//1073741824)*(b3//1073741824)+((a3//1073741824)*(b3//2%536870912)+(a3//2%536870912)*(b3//1073741824))//536870912
    s3 = (a3 % 2 + b3 % 2) % 2 * m3
    a4 = UCC(r, s, m, k - 4) if 3 < k else 0
    b4 = UCn(q, k - 4)
    m4 = (a4//1073741824)*(b4//1073741824)+((a4//1073741824)*(b4//2%536870912)+(a4//2%536870912)*(b4//1073741824))//536870912
    s4 = (a4 % 2 + b4 % 2) % 2 * m4
    return enc(pp, nn) if k == 0 else Ud3(r, s, m, q, k - 4, pp + (m1 - s1) + (m2 - s2) + (m3 - s3) + (m4 - s4), nn + s1 + s2 + s3 + s4)
@table(UM, UM, UM, dUnk())
def UD(r: Nat, s: Nat, q: Nat, k: Nat) -> Nat:
    return Ud3(r, s, 2 * k + (dUpar(r) + dUpar(s) + dUpar(q)) % 2, q, dUn(dUpar(q) % 2), 0, 0) if s <= r and r <= q and k < dUn((dUpar(r) + dUpar(s) + dUpar(q)) % 2) else 0
def Ud4(r: Nat, s: Nat, q: Nat, p: Nat, k: Nat, pp: Nat, nn: Nat) -> Nat:
    a1 = UD(r, s, q, k - 1)
    b1 = UCn(p, k - 1)
    m1 = (a1//1073741824)*(b1//1073741824)+((a1//1073741824)*(b1//2%536870912)+(a1//2%536870912)*(b1//1073741824))//536870912
    s1 = (a1 % 2 + b1 % 2) % 2 * m1
    a2 = UD(r, s, q, k - 2) if 1 < k else 0
    b2 = UCn(p, k - 2)
    m2 = (a2//1073741824)*(b2//1073741824)+((a2//1073741824)*(b2//2%536870912)+(a2//2%536870912)*(b2//1073741824))//536870912
    s2 = (a2 % 2 + b2 % 2) % 2 * m2
    a3 = UD(r, s, q, k - 3) if 2 < k else 0
    b3 = UCn(p, k - 3)
    m3 = (a3//1073741824)*(b3//1073741824)+((a3//1073741824)*(b3//2%536870912)+(a3//2%536870912)*(b3//1073741824))//536870912
    s3 = (a3 % 2 + b3 % 2) % 2 * m3
    a4 = UD(r, s, q, k - 4) if 3 < k else 0
    b4 = UCn(p, k - 4)
    m4 = (a4//1073741824)*(b4//1073741824)+((a4//1073741824)*(b4//2%536870912)+(a4//2%536870912)*(b4//1073741824))//536870912
    s4 = (a4 % 2 + b4 % 2) % 2 * m4
    return enc(pp, nn) if k == 0 else Ud4(r, s, q, p, k - 4, pp + (m1 - s1) + (m2 - s2) + (m3 - s3) + (m4 - s4), nn + s1 + s2 + s3 + s4)
@table(UM, UM, UM, UM)
def UE(r: Nat, s: Nat, q: Nat, p: Nat) -> Nat:
    return Ud4(r, s, q, p, dUn(dUpar(p) % 2), 0, 0) if s <= r and r <= q and p <= q and (dUpar(r) + dUpar(s) + dUpar(q) + dUpar(p)) % 2 == 0 else 0
def UEE(r: Nat, s: Nat, q: Nat, p: Nat) -> Nat:
    return UE(max(r, s), min(r, s), max(q, p), min(q, p)) if max(r, s) <= max(q, p) else UE(max(q, p), min(q, p), max(r, s), min(r, s))
@table(UM)
def Uw(p: Nat) -> Real:
    return 1 + sum(abs(UC(p, k)) for k in range(dUn(dUpar(p) % 2)))
assert sum(abs(Ukc(t)) for t in range(Unt)) <= 16 and all(dUst(t) < 1000000000000 for t in range(Unt)) and sum(abs(Ukc(t)) * (3.1 * real(dUst(t)) + 5.1) + 6 for t in range(Unt)) / 288230376151711744 <= dUeps() and dUeps() <= 1 and all(dUn(b) * (2 + 17 * Ueta) / 288230376151711744 <= dUeps() for b in range(2))

assert all(0 < GS(p, 2, 0) and all(abs(UC(p, k)) <= 31 for k in range(dUn(dUpar(p) % 2))) for p in range(UM)) and all(fpar(2 * dpf(6 + b, k, 2)) == b % 2 for b in range(2) for k in range(dUn(b)))
@table(UM, UM)
def Uh(p: Nat, q: Nat) -> Real:
    return sum(UC(p, k) * sum(UC(q, l) * Uh0(1, dUpar(p) % 2, k, l) for l in range(dUn(dUpar(p) % 2))) for k in range(dUn(dUpar(p) % 2)))

def dta(i0: Nat, i1: Nat, i2: Nat, i3: Nat) -> Nat: ...
def dnv() -> Nat: ...
def dts() -> Real: ...
nv = dnv()
@table(nv, nv, 17, 17)
def TN(a: Nat, b: Nat, i: Nat, j: Nat) -> Nat:
    return 4194304 + dta(a, b, i, j) + dta(b, a, j, i) - dta(b, a, i, j) - dta(a, b, j, i)
@table(nv, 17, nv, 17)
def TR(a: Nat, i: Nat, b: Nat, j: Nat) -> Nat:
    return TN(a, b, i, j)
def tt(a: Nat, b: Nat, i: Nat, j: Nat) -> Real:
    return dts() * (real(TN(a, b, i, j)) - 4194304)
def cov(n: Nat, x: Nat, y: Nat, z: Nat) -> Real:
    return dts() ** 2 * (real(x + n * 17592186044416) - real(4194304 * (y + z)))
@table(nv, nv)
def Sv(a: Nat, b: Nat) -> Nat:
    return sum(TN(a, b, i, j) for i in range(17) for j in range(17))
@table(17, 17)
def So(i: Nat, j: Nat) -> Nat:
    return sum(TN(a, b, i, j) for a in range(nv) for b in range(nv))
@table(nv, 17)
def Sr(a: Nat, i: Nat) -> Nat:
    return sum(TN(a, b, i, j) for b in range(nv) for j in range(17))
def nLv(a: Nat, b: Nat, c: Nat, d: Nat) -> Real:
    return cov(17 * 17, sum(TN(a, b, i, j) * TN(c, d, i, j) for i in range(17) for j in range(17)), Sv(a, b), Sv(c, d))
def nLo(i: Nat, j: Nat, k: Nat, l: Nat) -> Real:
    return cov(nv * nv, sum(TN(a, b, i, j) * TN(a, b, k, l) for a in range(nv) for b in range(nv)), So(i, j), So(k, l))
def nLr(a: Nat, c: Nat, i: Nat, k: Nat) -> Real:
    return cov(nv * 17, sum(TR(a, i, b, j) * TR(c, k, b, j) for b in range(nv) for j in range(17)), Sr(a, i), Sr(c, k))
Nrm = 1 + 4 * sum(nLv(a, b, a, b) for a in range(nv) for b in range(nv))
@table(17, 17)
def eo(i: Nat, k: Nat) -> Real:
    return 8 * sum(nLr(a, a, i, k) for a in range(nv))
@table(17 + nv, 17 + nv)
def u1(p: Nat, q: Nat) -> Real:
    return ((Nrm if p == q else 0) - eo(q, p) if q < 17 else 0) if p < 17 else (0 if q < 17 else 8 * sum(nLv(p - 17, b, q - 17, b) for b in range(nv)))
def u2(p: Nat, r: Nat, q: Nat, s: Nat) -> Real:
    return (((u1(p, q) if r == s else 0) - (u1(p, s) if r == q else 0) + (eo(q, r) if p == s else 0) - (eo(s, r) if p == q else 0) + 8 * nLo(s, q, r, p) if q < 17 else 0 if s < 17 else 4 * tt(q - 17, s - 17, r, p)) if p < 17 else
        (0 if q < 17 else (u1(p, q) if r == s else 0) - 16 * nLr(p - 17, q - 17, s, r) if s < 17 else 0) if r < 17 else
        (4 * tt(p - 17, r - 17, s, q) if q < 17 else 0 if s < 17 else 8 * nLv(p - 17, r - 17, q - 17, s - 17)))
def gso(p: Nat, q: Nat, r: Nat, s: Nat) -> Real:
    return val(UEE(p // 2, q // 2, r // 2, s // 2)) if p % 2 == q % 2 and r % 2 == s % 2 else 0
def uterm(p: Nat, r: Nat, q: Nat, s: Nat, g: Real) -> Real:
    return (gso(p, q, r, s) - gso(p, s, r, q)) * g + 2 * dUeps() * (Uw(p // 2) * Uw(q // 2) * (Uw(r // 2) * Uw(s // 2))) * abs(g)
Ucon = Enn + 136 * dU0() + 17 * (dB(3) + dB(4) + 2 * dB(5))
Eup = Ucon * Nrm + sum((Uh(p // 2, q // 2) if p % 2 == q % 2 else 0) * u1(p, q) for p in range(17 + nv) for q in range(17 + nv)) + 16384 * sum(
    uterm(p, r, q, s, u2(p, r, q, s)) if p % 2 + r % 2 == q % 2 + s % 2 and (dUpar(p // 2) + dUpar(q // 2) + dUpar(r // 2) + dUpar(s // 2)) % 2 == 0 else 0
    for p in range(17 + nv) for r in range(p) for q in range(17 + nv) for s in range(q))
assert 17 + nv == 2 * UM and all(dUpar(q // 2) % 2 == dUpar(p // 2) % 2 or u1(p, q) == 0 for p in range(17 + nv) for q in range(17 + nv))
assert all(TN(a, b, i, j) + TN(b, a, i, j) == 8388608 and TN(a, b, i, j) + TN(a, b, j, i) == 8388608 and (TN(a, b, i, j) == 4194304 or (17 + a) % 2 + (17 + b) % 2 == i % 2 + j % 2) for a in range(nv) for b in range(nv) for i in range(17) for j in range(17))

assert -79.3441 <= show(Elow) and 0 < Nrm and show(Eup / Nrm) < -78.114
```

The certificate's arrays, by value or by size: dco: 4 × 81 × 81; dpos: 4 × 81 × 81; dGn = [[1679, 1362], [822, 618], [393, 291], [384, 291]]; dGr = [[282, 203], [221, 164], [12, 4], [7, 3]]; dY: 2 × 80 × 80; dGm = 1679; dAm: 16 × 1679; dGL: 4 × 2 × 1679 × 282; dy3 = 0.0; dy4 = 1.6e-09; drc: 16 × 24; dra: 16 × 24; drn = [0, 0, 0, 0, 0, 0, 0, 0, 0, 0, 0, 0, 3, 10, 13, 0]; dqc: 8; dqa = [0.22, 1.5, 0.22, 1.5, 0.22, 1.5, 0.22, 1.5]; dmesh: 35999; dnm = 35998; dth: 6; dkap = [0.019, 0.014, 0.009, 1e-05, 1e-05, 1e-05]; dys: 6 × 7 × 35999; dnd: 6 × 7; dni: 6 × 7 × 7; deH = 2.0000002e-07; deU = 1.01202e-06; dB: 6; dW0 = 1666.9961130569905; dU0 = 0.02268197384640491; ddl = 0.0006029999999999999; dJns = 4847; dSns = 68405; dHns = 69376; dVns = 73849; dLns = 239111; dba: 406; dbA: 406; dbs: 406; dpf: 8 × 747 × 3; dsl1: 347422; dsl2: 347422; dslh: 6496 × 6496; dnsl = 347422; dnf = 6496; dnpr = 747; dj1: 1900; dj2: 1900; dSn = 1900; dSlo = [0, 0, 0, 253, 443]; dScn = [1900, 1900, 253, 190, 153]; dee = 1e-07; dk1 = 0.003; dkr = 0.072; dnb = [747, 526, 356, 333, 312]; dnbm = 747; dnF = [140, 107]; dnFm = 140; dng = [363, 245]; dngm = 363; dkm = 503; dF: 2 × 340 × 747; dbe: 3 × 64 × 356; dal: 3 × 2 × 64 × 140; dX: 2 × 503 × 747; dWn = [108, 60]; dWpar: 81; dWM = 80; WCn: 80 × 108; dgv: 4 × 16 × 2 × 354; dgn: 4 × 16 × 2 × 354; ddeg: 4 × 16 × 2 × 363; dof: 4 × 16 × 2 × 363; dnx = [16, 6, 9, 5]; dnxm = 16; dnp = [1761, 1479]; dap: 2 × 1821; daq: 2 × 1821; dnc = [24, 12]; dCI: 4 × 16 × 24; dlam: 4 × 16; ddd: 2 × 24; dnnm = 1777; ….

The calls to `show` printed:

```text
[-79.33475880664542442680061 +/- 3.73e-24]
[-78.11701955147640898403627 +/- 2.91e-24]
```

## Proof

Comments that start with `-->` or `/->` are Lean's own output: what is new in the first goal and its hypotheses before the next tactic, apart from very long entries. In them, … is a subterm that hasn't changed since that goal or hypothesis was last shown.

```lean
-- Left out here: 1337 repetitive declarations (quad, quad_add, quad_sub, …, ip).
section
noncomputable section
namespace Y
open QM Finset Numerics
def cb (n : ℕ) (c : ℕ → ℝ) (b : ℕ → Fn) : Fn := fun x => ∑ i ∈ range n, c i * b i x
variable {n m k : ℕ} {c d : ℕ → ℝ} {b e : ℕ → Fn} {f g h : Fn}
theorem ip_comm (f g : Fn) : ip f g = ip g f := by simp only [ip, mul_comm]
theorem ip_nonneg (f : Fn) : 0 ≤ ip f f := integral_nonneg fun _ => mul_self_nonneg _
theorem rapid_cb (hb : ∀ i, Rapid (b i)) : Rapid (cb n c b) := Rapid.sum _ fun i _ => (hb i).const_mul _
theorem trial_cb (hb : ∀ i, Trial (b i)) : Trial (cb n c b) := Trial.sum _ fun i _ => (hb i).const_mul _
theorem rmul (hf : Rapid f) (hg : Rapid g) : Rapid fun x => f x * g x := hf.mul_slow hg.slow
theorem ip_cb (hb : ∀ i, Rapid (b i)) (hg : Rapid g) : ip (cb n c b) g = ∑ i ∈ range n, c i * ip (b i) g := by
  simp only [ip, cb, sum_mul, mul_assoc]
  --> ⊢ ∫ (x : Space), ∑ x_1 ∈ range n, c x_1 * (b x_1 x * g x) = ∑ i ∈ range n, c i * ∫ (x : Space), b i x * g x
  rw [integral_finsetSum _ fun i _ => (rmul (hb i) hg).integrable.const_mul _]
  --> ⊢ ∑ i ∈ range n, ∫ (a : Space), c i * (b i a * g a) = ∑ i ∈ range n, c i * ∫ (x : Space), b i x * g x
  simp only [integral_const_mul]
theorem ip_cb' (hb : ∀ i, Rapid (b i)) (hg : Rapid g) : ip g (cb n c b) = ∑ i ∈ range n, c i * ip g (b i) := by
  simp only [ip_comm g, ip_cb hb hg]
theorem ip_add (hf : Rapid f) (hg : Rapid g) (hh : Rapid h) : ip (fun x => f x + g x) h = ip f h + ip g h := by
  simp only [ip, add_mul]; /-> ⊢ ∫ (x : Space), f x * h x + g x * h x = (∫ (x : Space), f x * h x) + ∫ (x : Space), g x * h x -/ exact integral_add (rmul hf hh).integrable (rmul hg hh).integrable
theorem ip_sub (hf : Rapid f) (hg : Rapid g) (hh : Rapid h) : ip (fun x => f x - g x) h = ip f h - ip g h := by
  simp only [ip, sub_mul]; /-> ⊢ ∫ (x : Space), f x * h x - g x * h x = (∫ (x : Space), f x * h x) - ∫ (x : Space), g x * h x -/ exact integral_sub (rmul hf hh).integrable (rmul hg hh).integrable
theorem ip_add' (hf : Rapid f) (hg : Rapid g) (hh : Rapid h) : ip h (fun x => f x + g x) = ip h f + ip h g := by
  simp only [ip_comm h, ip_add hf hg hh]
theorem ip_sub' (hf : Rapid f) (hg : Rapid g) (hh : Rapid h) : ip h (fun x => f x - g x) = ip h f - ip h g := by
  simp only [ip_comm h, ip_sub hf hg hh]
def bl (n m : ℕ) (A : ℕ → ℕ → ℝ) (c d : ℕ → ℝ) : ℝ := ∑ i ∈ range n, c i * ∑ j ∈ range m, d j * A i j
def mv (k : ℕ) (c : ℕ → ℝ) (X : ℕ → ℕ → ℝ) (j : ℕ) : ℝ := ∑ i ∈ range k, c i * X i j
macro "sums" : tactic => `(tactic| repeat (refine Finset.sum_congr rfl fun _ _ => ?_))
macro "sring" : tactic => `(tactic| (sums; ring))
theorem ip_cbcb (hb : ∀ i, Rapid (b i)) (he : ∀ i, Rapid (e i)) :
    ip (cb n c b) (cb m d e) = bl n m (fun i j => ip (b i) (e j)) c d := by
  rw [ip_cb hb (rapid_cb he)]; /-> ⊢ ∑ i ∈ range n, c i * ip (b i) (cb m d e) = bl n m (fun i j => ip (b i) (e j)) c d -/ simp only [ip_cb' he (hb _), bl]
theorem quad_bl (A c) : quad n A c = bl n n A c c := by
  simp only [quad, bl, mul_sum]; /-> ⊢ ∑ i ∈ range n, ∑ j ∈ range n, c i * A i j * c j = ∑ x ∈ range n, ∑ i ∈ range n, c x * (c i * A x i) -/ sring
theorem mv_dot (X : ℕ → ℕ → ℝ) (a : ℕ → ℝ) :
    ∑ j ∈ range n, mv k c X j * a j = ∑ i ∈ range k, c i * ∑ j ∈ range n, X i j * a j := by
  simp only [mv, sum_mul, mul_sum]; rw [sum_comm]; sring
theorem cb_cb (X : ℕ → ℕ → ℝ) : cb k c (fun i => cb n (X i) b) = cb n (mv k c X) b := by
  ext x; /-> x : Space  ⊢ cb k c (fun i => cb n (X i) b) x = cb n (mv k c X) b x -/ exact (mv_dot X _).symm
theorem bl_swap (A) : bl n m A c d = bl m n (fun i j => A j i) d c := by
  simp only [bl, mul_sum]; rw [sum_comm]; /-> ⊢ ∑ y ∈ range m, ∑ x ∈ range n, c x * (d y * A x y) = ∑ x ∈ range m, ∑ i ∈ range n, d x * (c i * A i x) -/ sring
theorem bl_mv {l : ℕ} (A X Z : ℕ → ℕ → ℝ) :
    bl n m A (mv k c X) (mv l d Z) = bl k l (fun i j => bl n m A (X i) (Z j)) c d := by
  rw [bl, mv_dot, bl]; refine sum_congr rfl fun i _ => ?_; congr 1
  --> i : ℕ;  x✝ : i ∈ range k
  --> ⊢ ∑ j ∈ range n, X i j * ∑ j_1 ∈ range m, mv l d Z j_1 * A j j_1 = ∑ j ∈ range l, d j * bl n m A (X i) (Z j)
  rw [← bl, bl_swap, bl, mv_dot]; refine sum_congr rfl fun j _ => ?_
  --> j : ℕ;  x✝ : j ∈ range l
  --> ⊢ d j * ∑ j_1 ∈ range m, Z j j_1 * ∑ j ∈ range n, X i j * A j j_1 = d j * bl n m A (X i) (Z j)
  rw [bl_swap, bl]
theorem quad_div (A : ℕ → ℕ → ℝ) (t : ℝ) : quad n (fun i j => A i j / t) c = quad n A c / t := by
  simp only [quad, sum_div]; sring
theorem quad_sym (A : ℕ → ℕ → ℝ) : quad n (fun i j => (A i j + A j i) / 2) c = quad n A c := by
  rw [quad_div, quad_add, quad_transpose (A := A)]; /-> ⊢ (quad n A c + quad n A c) / 2 = quad n A c -/ ring
theorem quad_vec (A) (h : ∀ i < n, c i = d i) : quad n A c = quad n A d :=
  sum_congr rfl fun i hi => sum_congr rfl fun j hj => by rw [h i (mem_range.1 hi), h j (mem_range.1 hj)]
theorem quad_gram (L : ℕ → ℕ → ℝ) : quad n (fun i j => ∑ a ∈ range k, L i a * L j a) c = ∑ a ∈ range k, mv n c L a ^ 2 := by
  rw [quad_sum]; sums; rw [quad_outer, mv, sq]; /-> x✝ : x✝¹ ∈ range k  ⊢ (∑ i ∈ range n, L i x✝¹ * c i) * ∑ i ∈ range n, L i x✝¹ * c i = (∑ i ∈ range n, c i * L i x✝¹) * ∑ i ∈ range n, c i * L i x✝¹ -/ simp only [mul_comm]

theorem solve_pd {W : ℕ → ℕ → ℝ} {ε : ℝ} (hε : 0 < ε) (h : ∀ c, ε * ∑ i ∈ range n, c i ^ 2 ≤ quad n W c) (y : ℕ → ℝ) :
    ∃ c, ∀ j < n, y j = mv n c W j := by
  let A : Matrix (Fin n) (Fin n) ℝ := .of fun i j => W j i
  let ex (v : Fin n → ℝ) (i : ℕ) : ℝ := if h : i < n then v ⟨i, h⟩ else 0
  have key (v) (j) (hj : j < n) : mv n (ex v) W j = A.mulVecLin v ⟨j, hj⟩ := by
    simp [mv, sum_range, ex, A, Matrix.mulVec, dotProduct, mul_comm]
  have inj : Function.Injective A.mulVecLin := by
    rw [injective_iff_map_eq_zero]; intro v hv
    --> v : Fin n → ℝ;  hv : A.mulVecLin v = 0  ⊢ v = 0
    have h1 := h (ex v)
    --> h1 : ε * ∑ i ∈ range n, ex v i ^ 2 ≤ quad n W (ex v)
    have : quad n W (ex v) = 0 := by
      rw [quad_bl, bl_swap]; refine sum_eq_zero fun j hj => ?_
      --> j : ℕ;  hj : j ∈ range n  ⊢ ex v j * ∑ j_1 ∈ range n, ex v j_1 * (fun i j => W j i) j j_1 = 0
      have := key v j (mem_range.1 hj); rw [hv, mv] at this; /-> this : ∑ i ∈ range n, ex v i * W i j = 0 ⟨j, ⋯⟩ -/ simp [this]
    have h2 : ∑ i ∈ range n, ex v i ^ 2 = 0 := le_antisymm (by nlinarith) (by positivity)
    ext i
    --> i : Fin n  ⊢ v i = 0 i
    simpa [ex] using (sum_eq_zero_iff_of_nonneg fun _ _ => sq_nonneg _).1 h2 i (mem_range.2 i.2)
  obtain ⟨v, hv⟩ := LinearMap.injective_iff_surjective.1 inj fun i => y i
  --> v : Fin n → ℝ;  hv : A.mulVecLin v = fun i => y ↑i
  exact ⟨ex v, fun j hj => by rw [key v j hj, hv]⟩

/-- From a dual bound to a quadratic one. -/
theorem dual_le {W Z : ℕ → ℕ → ℝ} {ε I : ℝ} (hε : 0 < ε) (h : ∀ c, ε * ∑ i ∈ range n, c i ^ 2 ≤ quad n W c)
    (hZ : ∀ c, quad n (fun i j => bl n n Z (W i) (W j)) c ≤ quad n W c) {y : ℕ → ℝ}
    (hy : ∀ c, 2 * ∑ i ∈ range n, c i * y i - quad n W c ≤ I) : quad n Z y ≤ I := by
  obtain ⟨c, hc⟩ := solve_pd hε h y
  --> c : ℕ → ℝ;  hc : ∀ j < n, y j = mv n c W j
  have h1 := hy c
  --> h1 : 2 * ∑ i ∈ range n, c i * y i - quad n W c ≤ I
  have : ∑ i ∈ range n, c i * y i = quad n W c := by
    rw [quad_bl, bl_swap]; /-> ⊢ ∑ i ∈ range n, c i * y i = bl n n (fun i j => W j i) c c -/ exact sum_congr rfl fun j hj => by rw [hc j (mem_range.1 hj), mv]
  rw [quad_vec Z hc, quad_bl, bl_mv, ← quad_bl]
  --> ⊢ quad n (fun i j => bl n n Z (W i) (W j)) c ≤ I
  linarith [hZ c]

theorem quad_err {A B : ℕ → ℕ → ℝ} {w : ℕ → ℝ} {ε : ℝ} (hε : 0 ≤ ε)
    (h : ∀ i < n, ∀ j < n, |B i j - A i j| ≤ ε * (w i * w j)) (c : ℕ → ℝ) :
    quad n A c ≤ quad n B c + ∑ i ∈ range n, (n * ε * w i ^ 2) * c i ^ 2 := by
  have h1 : quad n A c - quad n B c ≤ ε * (∑ i ∈ range n, w i * |c i|) ^ 2 := by
    rw [← quad_sub, sq, sum_mul_sum]; simp only [mul_sum]
    --> ⊢ quad n (fun i j => A i j - B i j) c ≤ ∑ x ∈ range n, ∑ i ∈ range n, ε * (w x * |c x| * (w i * |c i|))
    refine sum_le_sum fun i hi => sum_le_sum fun j hj => (le_abs_self _).trans ?_
    --> i : ℕ;  hi : i ∈ range n;  j : ℕ;  hj : j ∈ range n
    --> ⊢ |c i * (fun i j => A i j - B i j) i j * c j| ≤ ε * (w i * |c i| * (w j * |c j|))
    have := h i (mem_range.1 hi) j (mem_range.1 hj)
    --> this : |B i j - A i j| ≤ ε * (w i * w j)
    rw [abs_mul, abs_mul, abs_sub_comm]
    --> ⊢ |c i| * |B i j - A i j| * |c j| ≤ ε * (w i * |c i| * (w j * |c j|))
    nlinarith [mul_nonneg (abs_nonneg (c i)) (abs_nonneg (c j))]
  have h2 := mul_le_mul_of_nonneg_left (sq_sum_le_card_mul_sum_sq (s := range n) (f := fun i => w i * |c i|)) hε
  --> h2 : ε * (∑ i ∈ range n, w i * |c i|) ^ 2 ≤ ε * (↑(#(range n)) * ∑ i ∈ range n, (w i * |c i|) ^ 2)
  have : ε * (#(range n) * ∑ i ∈ range n, (w i * |c i|) ^ 2) = ∑ i ∈ range n, (n * ε * w i ^ 2) * c i ^ 2 := by
    simp only [mul_sum, card_range, mul_pow, sq_abs]; /-> ⊢ ∑ i ∈ range n, ε * (↑n * (w i ^ 2 * c i ^ 2)) = ∑ i ∈ range n, ↑n * ε * w i ^ 2 * c i ^ 2 -/ sring
  linarith

def sgn (b : ℕ) : ℝ := (-1) ^ b
theorem sgn_eq (b : ℕ) : sgn b = if b % 2 = 0 then 1 else -1 := by
  simp [sgn, neg_one_pow_eq_ite, Nat.even_iff]
def rf : Space ≃ₗᵢ[ℝ] Space := LinearIsometryEquiv.piLpCongrRight 2 fun k : Fin 3 =>
  if k = 2 then LinearIsometryEquiv.neg ℝ else LinearIsometryEquiv.refl ℝ ℝ
theorem rf_apply (x : Space) (k : Fin 3) : rf x k = if k = 2 then -x k else x k := by
  by_cases h : k = 2 <;> simp [rf, h]
theorem rf_rf (x : Space) : rf (rf x) = x := by ext k; simp only [rf_apply]; split_ifs <;> simp
theorem int_rf (f : Fn) : ∫ x, f (rf x) = ∫ x, f x :=
  rf.measurePreserving.integral_comp rf.toHomeomorph.measurableEmbedding f
def Par (b : ℕ) (f : Fn) : Prop := ∀ x, f (rf x) = sgn b * f x
theorem par_cb {p : ℕ} (h : ∀ i < n, Par p (b i)) : Par p (cb n c b) := fun x => by
  --> ⊢ cb n c b (rf x) = sgn p * cb n c b x
  simp only [cb, mul_sum]; /-> ⊢ ∑ i ∈ range n, c i * b i (rf x) = ∑ i ∈ range n, sgn p * (c i * b i x) -/ exact sum_congr rfl fun i hi => by rw [h i (mem_range.1 hi)]; /-> i : ℕ;  hi : i ∈ range n  ⊢ c i * (sgn p * b i x) = sgn p * (c i * b i x) -/ ring
theorem ip_par {p q : ℕ} (hf : Par p f) (hg : Par q g) (h : p % 2 ≠ q % 2) : ip f g = 0 := by
  have := int_rf fun x => f x * g x
  --> this : ∫ (x : Space), f (rf x) * g (rf x) = ∫ (x : Space), f x * g x
  have s : sgn p * sgn q = -1 := by simp only [sgn_eq]; /-> ⊢ ((if p % 2 = 0 then 1 else -1) * if q % 2 = 0 then 1 else -1) = -1 -/ split_ifs <;> first | omega | norm_num
  simp only [hf _, hg _, mul_mul_mul_comm (sgn p) _ (sgn q), s, integral_const_mul] at this
  --> this : -1 * ∫ (a : Space), f a * g a = ∫ (x : Space), f x * g x
  rw [ip]; /-> ⊢ ∫ (x : Space), f x * g x = 0 -/ linarith
end Y
end
end

-- Module Fix
section
noncomputable section
namespace Y
open QM Numerics
open Finset hiding val
def uu : ℝ := 1 / 288230376151711744
theorem uu_pos : 0 < uu := by norm_num [uu]
theorem sg_eq (b) : sg b = sgn b := by simp [sg, sgn_eq]
theorem sgn_add (a b) : sgn (a + b) = sgn a * sgn b := pow_add ..
theorem sgn_mod (a) : sgn (a % 2) = sgn a := by simp [sgn_eq]
theorem sgn_sq (a) : sgn a * sgn a = 1 := by rw [sgn_eq]; split_ifs <;> norm_num
theorem abs_sgn (a) : |sgn a| = 1 := by simp [sgn]
theorem val_eq (a) : val a = sgn a * (a / 2 : ℕ) * uu := by
  rw [Numerics.val, sgn_eq, uu]; /-> ⊢ (if a % 2 = 0 then ↑(a / 2) else -↑(a / 2)) / 288230376151711744 = (if a % 2 = 0 then 1 else -1) * ↑(a / 2) * (1 / 288230376151711744) -/ split_ifs <;> ring
theorem val_mk (m s : ℕ) : val (2 * m + s % 2) = sgn s * m * uu := by
  rw [val_eq, ← sgn_mod, show (2 * m + s % 2) / 2 = m by omega, show (2 * m + s % 2) % 2 = s % 2 by omega, sgn_mod]
theorem val_zero : Numerics.val 0 = 0 := by simp [val_eq]
theorem val_enc (p n) : val (enc p n) = ((p : ℝ) - n) * uu := by
  unfold enc; split_ifs with h
  --> h : n ≤ p  ⊢ val (2 * (p - n)) = (↑p - ↑n) * uu
  · have := val_mk (p - n) 0; simp [sgn] at this; /-> this : val (2 * (p - n)) = ↑(p - n) * uu -/ rw [this, Nat.cast_sub h]
  --> h : ¬n ≤ p  ⊢ val (2 * (n - p) + 1) = (↑p - ↑n) * uu
  · have := val_mk (n - p) 1; simp [sgn] at this; rw [this, Nat.cast_sub (by omega)]; /-> this : val (2 * (n - p) + 1) = -(↑(n - p) * uu)  ⊢ -((↑n - ↑p) * uu) = (↑p - ↑n) * uu -/ ring
theorem val_fadd (a b s) : val (fadd a b s) = val a + sgn s * val b := by
  rw [fadd, val_enc, val_eq, val_eq, Nat.add_mod (b % 2)]; simp only [sgn_eq]
  --> ⊢ (↑((1 - a % 2) * (a / 2) + (1 - (b % 2 % 2 + s % 2) % 2) * (b / 2)) - ↑(a % 2 * (a / 2) + (b % 2 % 2 + s % 2) % 2 * (b / 2))) * uu = (if a % 2 = 0 then 1 else -1) * ↑(a / 2) * uu + (if s % 2 = 0 then 1 else -1) * ((if b % 2 = 0 then 1 else -1) * ↑(b / 2) * uu)
  rcases Nat.mod_two_eq_zero_or_one a with h | h <;> rcases Nat.mod_two_eq_zero_or_one b with g | g <;>
    rcases Nat.mod_two_eq_zero_or_one s with k | k <;> simp [h, g, k] <;> ring
theorem val_fscale (a k) : val (fscale a k) = k * val a := by
  rw [fscale, val_mk, val_eq]; push_cast; /-> ⊢ sgn a * (↑k * ↑(a / 2)) * uu = ↑k * (sgn a * ↑(a / 2) * uu) -/ ring
theorem val_fmul' (a b) : val (fmul a b) = sgn a * sgn b * fm a b * uu := by
  rw [fmul, val_mk, sgn_add, sgn_mod, sgn_mod]
theorem val_fmul (a b) : |val (fmul a b) - val a * val b| ≤ 2 * uu := by
  have : val (fmul a b) - val a * val b = sgn a * sgn b * (fm a b - (a / 2 * (b / 2) : ℕ) * uu) * uu := by
    rw [val_fmul', val_eq, val_eq]; push_cast; /-> ⊢ sgn a * sgn b * ↑(fm a b) * uu - sgn a * ↑(a / 2) * uu * (sgn b * ↑(b / 2) * uu) = sgn a * sgn b * (↑(fm a b) - ↑(a / 2) * ↑(b / 2) * uu) * uu -/ ring
  rw [this, abs_mul, abs_mul, abs_mul, abs_sgn, abs_sgn, abs_of_pos uu_pos, one_mul, one_mul]
  --> ⊢ |↑(fm a b) - ↑(a / 2 * (b / 2)) * uu| * uu ≤ 2 * uu
  refine mul_le_mul_of_nonneg_right ?_ uu_pos.le
  --> ⊢ |↑(fm a b) - ↑(a / 2 * (b / 2)) * uu| ≤ 2
  have e : a / 2 * (b / 2) = 288230376151711744 * (a / 1073741824 * (b / 1073741824)) + 536870912 *
      (a / 1073741824 * (b / 2 % 536870912) + a / 2 % 536870912 * (b / 1073741824)) + a / 2 % 536870912 * (b / 2 % 536870912) := by
    have h (a : ℕ) : a / 2 = 536870912 * (a / 1073741824) + a / 2 % 536870912 := by omega
    conv_lhs => rw [h a, h b]
    --> ⊢ (536870912 * (a / 1073741824) + a / 2 % 536870912) * (536870912 * (b / 1073741824) + b / 2 % 536870912) = …
    ring
  have l : a / 2 % 536870912 * (b / 2 % 536870912) ≤ 536870912 * 536870912 := Nat.mul_le_mul (by omega) (by omega)
  have k : 288230376151711744 * fm a b ≤ a / 2 * (b / 2) ∧ a / 2 * (b / 2) ≤ 288230376151711744 * (fm a b + 2) := by
    unfold fm; /-> ⊢ 288230376151711744 * (a / 1073741824 * (b / 1073741824) + (a / 1073741824 * (b / 2 % 536870912) + a / 2 % 536870912 * (b / 1073741824)) / 536870912) ≤ a / 2 * (b / 2) ∧ a / 2 * (b / 2) ≤ 288230376151711744 * (a / 1073741824 * (b / 1073741824) + (a / 1073741824 * (b / 2 % 536870912) + a / 2 % 536870912 * (b / 1073741824)) / 536870912 + 2) -/ omega
  generalize a / 2 * (b / 2) = z at k
  --> z : ℕ;  k : 288230376151711744 * fm a b ≤ z ∧ z ≤ 288230376151711744 * (fm a b + 2)
  --> ⊢ |↑(fm a b) - ↑z * uu| ≤ 2
  obtain ⟨k1, k2⟩ := k
  --> k1 : 288230376151711744 * fm a b ≤ z;  k2 : z ≤ 288230376151711744 * (fm a b + 2)
  have k1 := (Nat.cast_le (α := ℝ)).2 k1; have k2 := (Nat.cast_le (α := ℝ)).2 k2
  --> k1 : ↑(288230376151711744 * fm a b) ≤ ↑z;  k2 : ↑z ≤ ↑(288230376151711744 * (fm a b + 2))
  push_cast at k1 k2; rw [abs_le, uu]; /-> k1 : 288230376151711744 * ↑(fm a b) ≤ ↑z;  k2 : ↑z ≤ 288230376151711744 * (↑(fm a b) + 2)  ⊢ -2 ≤ ↑(fm a b) - ↑z * (1 / 288230376151711744) ∧ ↑(fm a b) - ↑z * (1 / 288230376151711744) ≤ 2 -/ constructor <;> linarith
theorem bis_spec (y : ℝ) (st h : ℕ) : ∀ lo : ℕ, lo ≤ y → y < (lo + h : ℕ) →
    bis y h lo st ≤ y ∧ y < bis y h lo st + st + 1 := by
  induction h using Nat.strong_induction_on with
  | _ h ih =>
    --> ih : ∀ m < h, ∀ (lo : ℕ), ↑lo ≤ y → y < ↑(lo + m) → ↑(bis y m lo st) ≤ y ∧ y < ↑(bis y m lo st) + ↑st + 1
    intro lo h1 h2
    --> lo : ℕ;  h1 : ↑lo ≤ y;  h2 : y < ↑(lo + h)
    rw [bis]; split_ifs with a b
    --> a : h ≤ st + 1  ⊢ ↑lo ≤ y ∧ y < ↑lo + ↑st + 1
    · refine ⟨h1, h2.trans_le ?_⟩; /-> ⊢ ↑(lo + h) ≤ ↑lo + ↑st + 1 -/ exact_mod_cast (by omega)
    --> a : ¬h ≤ st + 1;  b : y < ↑(lo + h / 2)
    --> ⊢ ↑(bis y (h / 2) lo st) ≤ y ∧ y < ↑(bis y (h / 2) lo st) + ↑st + 1
    · exact ih _ (by omega) _ h1 b
    --> a : ¬h ≤ st + 1;  b : ¬y < ↑(lo + h / 2)
    --> ⊢ ↑(bis y (h - h / 2) (lo + h / 2) st) ≤ y ∧ y < ↑(bis y (h - h / 2) (lo + h / 2) st) + ↑st + 1
    · exact ih _ (by omega) _ (not_lt.1 b) (by rwa [show lo + h / 2 + (h - h / 2) = lo + h by omega])
theorem val_rnd {x : ℝ} (h : |x| ≤ 31) (st : ℕ) : |val (rnd x st) - x| ≤ (st + 1) * uu := by
  unfold rnd; extract_lets y
  --> y : ℝ
  --> ⊢ |val (if y < ↑(st + 1) then 0 else 2 * bis y (rtop y) 0 st + if x < 0 then 1 else 0) - x| ≤ (↑st + 1) * uu
  have hy : y = |x| * 288230376151711744 + 0.3 := rfl
  have := abs_nonneg x
  --> this : 0 ≤ |x|
  have s0 : (0 : ℝ) ≤ st := by positivity
  have t : y < (0 + rtop y : ℕ) := by unfold rtop; /-> ⊢ y < ↑(0 + if y < 2251799813685248 then if y < 1099511627776 then if y < 16777216 then 16777216 else 1099511627776 else 2251799813685248 else if y < 288230376151711744 then 288230376151711744 else 9223372036854775807) -/ split_ifs <;> push_cast <;> linarith
  obtain ⟨b1, b2⟩ := bis_spec y st _ 0 (by push_cast; linarith) t
  --> b1 : ↑(bis y (rtop y) 0 st) ≤ y;  b2 : y < ↑(bis y (rtop y) 0 st) + ↑st + 1
  generalize bis y _ 0 st = m at *
  --> m : ℕ;  b1 : ↑m ≤ y;  b2 : y < ↑m + ↑st + 1
  --> ⊢ |val (if y < ↑(st + 1) then 0 else 2 * m + if x < 0 then 1 else 0) - x| ≤ (↑st + 1) * uu
  split_ifs with a b
  --> a : y < ↑(st + 1)  ⊢ |val 0 - x| ≤ (↑st + 1) * uu
  · rw [val_zero, zero_sub, abs_neg, uu]; push_cast at a; /-> a : y < ↑st + 1  ⊢ |x| ≤ (↑st + 1) * (1 / 288230376151711744) -/ linarith
  --> a : ¬y < ↑(st + 1);  b : x < 0  ⊢ |val (2 * m + 1) - x| ≤ (↑st + 1) * uu
  · have := val_mk m 1; simp [sgn] at this; rw [abs_of_neg b] at hy
    --> hy : y = -x * 288230376151711744 + 0.3;  this : val (2 * m + 1) = -(↑m * uu)
    rw [this, abs_le, uu]; /-> ⊢ -((↑st + 1) * (1 / 288230376151711744)) ≤ -(↑m * (1 / 288230376151711744)) - x ∧ -(↑m * (1 / 288230376151711744)) - x ≤ (↑st + 1) * (1 / 288230376151711744) -/ constructor <;> linarith
  --> a : ¬y < ↑(st + 1);  b : ¬x < 0  ⊢ |val (2 * m + 0) - x| ≤ (↑st + 1) * uu
  · have := val_mk m 0; simp [sgn] at this; rw [abs_of_nonneg (not_lt.1 b)] at hy
    --> hy : y = x * 288230376151711744 + 0.3;  this : val (2 * m) = ↑m * uu
    rw [add_zero, this, abs_le, uu]; /-> ⊢ -((↑st + 1) * (1 / 288230376151711744)) ≤ ↑m * (1 / 288230376151711744) - x ∧ ↑m * (1 / 288230376151711744) - x ≤ (↑st + 1) * (1 / 288230376151711744) -/ constructor <;> linarith
theorem unp (f g : ℕ) : unp1 (2 ^ f * (2 * g + 1)) = f ∧ unp2 (2 ^ f * (2 * g + 1)) = g := by
  induction f with
  --> ⊢ unp1 (2 ^ 0 * (2 * g + 1)) = 0 ∧ unp2 (2 ^ 0 * (2 * g + 1)) = g
  | zero => rw [unp1, unp2]; simp; /-> ⊢ (2 * g + 1) / 2 = g -/ omega
  | succ f ih =>
    --> ih : unp1 (2 ^ f * (2 * g + 1)) = f ∧ unp2 (2 ^ f * (2 * g + 1)) = g
    --> ⊢ unp1 (2 ^ (f + 1) * (2 * g + 1)) = f + 1 ∧ unp2 (2 ^ (f + 1) * (2 * g + 1)) = g
    have : 0 < 2 ^ f * (2 * g + 1) := by positivity
    rw [pow_succ', mul_assoc]
    --> ⊢ unp1 (2 * (2 ^ f * (2 * g + 1))) = f + 1 ∧ unp2 (2 * (2 ^ f * (2 * g + 1))) = g
    generalize 2 ^ f * (2 * g + 1) = z at *
    --> z : ℕ;  ih : unp1 z = f ∧ unp2 z = g;  this : 0 < z  ⊢ unp1 (2 * z) = f + 1 ∧ unp2 (2 * z) = g
    rw [unp1, unp2]; /-> ⊢ (if 2 * z = 0 then 0 else if 2 * z % 2 = 1 then 0 else unp1 (2 * z / 2) + 1) = f + 1 ∧ (if 2 * z = 0 then 0 else if 2 * z % 2 = 1 then 2 * z / 2 else unp2 (2 * z / 2)) = g -/ simp [this.ne', ih]
theorem chk_spec {d1 d2 t1 t2 : ℕ → ℕ}
    (h1 : ∀ s, d1 s = if s < 1000000000000 then t1 s else unp1 (s - 1000000000000))
    (h2 : ∀ s, d2 s = if s < 1000000000000 then t2 s else unp2 (s - 1000000000000)) (h f g : ℕ) :
    (d1 (chk h (d1 h) (d2 h) f g) = f ∧ d2 (chk h (d1 h) (d2 h) f g) = g) ∨
    (d1 (chk h (d1 h) (d2 h) f g) = g ∧ d2 (chk h (d1 h) (d2 h) f g) = f) := by
  unfold chk; split_ifs with a
  --> a : d1 h = f ∧ d2 h = g ∨ d1 h = g ∧ d2 h = f  ⊢ d1 h = f ∧ d2 h = g ∨ d1 h = g ∧ d2 h = f
  · exact a
  --> a : ¬(d1 h = f ∧ d2 h = g ∨ d1 h = g ∧ d2 h = f)
  --> ⊢ d1 (1000000000000 + 2 ^ f * (2 * g + 1)) = f ∧ d2 (1000000000000 + 2 ^ f * (2 * g + 1)) = g ∨ d1 (1000000000000 + 2 ^ f * (2 * g + 1)) = g ∧ d2 (1000000000000 + 2 ^ f * (2 * g + 1)) = f
  · left; rw [h1, h2]; /-> ⊢ (if 1000000000000 + 2 ^ f * (2 * g + 1) < 1000000000000 then t1 … else unp1 (1000000000000 + 2 ^ f * (2 * g + 1) - 1000000000000)) = f ∧ (if 1000000000000 + 2 ^ f * (2 * g + 1) < 1000000000000 then t2 … else unp2 (1000000000000 + 2 ^ f * (2 * g + 1) - 1000000000000)) = g -/ simp [unp]
theorem acc (a b : ℕ) : (((fm a b - (a % 2 + b % 2) % 2 * fm a b : ℕ) : ℝ) - ((a % 2 + b % 2) % 2 * fm a b : ℕ)) * uu = val (fmul a b) := by
  rw [fmul, val_mk, sgn_eq]
  --> ⊢ … = (if (a % 2 + b % 2) % 2 = 0 then 1 else -1) * ↑(fm a b) * uu
  rcases Nat.mod_two_eq_zero_or_one (a % 2 + b % 2) with h | h <;> rw [h] <;> simp
theorem fmul_zero (b) : val (fmul 0 b) = 0 := by simp [val_fmul', fm]
def ng (a b : ℕ) := (a % 2 + b % 2) % 2 * fm a b
def ps (a b : ℕ) := fm a b - ng a b
theorem dot_spec {F : ℕ → ℕ → ℕ → ℕ} (A B : ℕ → ℕ) (h : ∀ k p n, F k p n = if k = 0 then enc p n else
    F (k - 4) (p + ps (A (k - 1)) (B (k - 1)) + ps (if 1 < k then A (k - 2) else 0) (B (k - 2)) +
      ps (if 2 < k then A (k - 3) else 0) (B (k - 3)) + ps (if 3 < k then A (k - 4) else 0) (B (k - 4)))
      (n + ng (A (k - 1)) (B (k - 1)) + ng (if 1 < k then A (k - 2) else 0) (B (k - 2)) +
      ng (if 2 < k then A (k - 3) else 0) (B (k - 3)) + ng (if 3 < k then A (k - 4) else 0) (B (k - 4)))) (k : ℕ) :
    val (F k 0 0) = ∑ i ∈ range k, val (fmul (A i) (B i)) := by
  suffices ∀ p n, val (F k p n) = ((p : ℝ) - n) * uu + ∑ i ∈ range k, val (fmul (A i) (B i)) by simpa using this 0 0
  induction k using Nat.strong_induction_on with
  | _ k ih =>
    --> ih : ∀ m < k, ∀ (p n : ℕ), val (F m p n) = (↑p - ↑n) * uu + ∑ i ∈ range m, val (fmul (A i) (B i))
    intro p n
    --> p n : ℕ
    rw [h]; by_cases k0 : k = 0
    --> k0 : k = 0
    --> ⊢ val (if k = 0 then enc p n else F (k - 4) (p + ps (A (k - 1)) (B (k - 1)) + ps (if 1 < k then A (k - 2) else 0) (B (k - 2)) + ps (if 2 < k then A (k - 3) else 0) (B (k - 3)) + ps (if 3 < k then A (k - 4) else 0) (B (k - 4))) (n + ng (A (k - 1)) (B (k - 1)) + ng (if 1 < k then A (k - 2) else 0) (B (k - 2)) + ng (if 2 < k then A (k - 3) else 0) (B (k - 3)) + ng (if 3 < k then A (k - 4) else 0) (B (k - 4)))) = …
    · simp [k0, val_enc]
    --> k0 : ¬k = 0
    --> ⊢ val (if k = 0 then enc p n else F (k - 4) (p + ps (A (k - 1)) (B (k - 1)) + ps (if 1 < k then A (k - 2) else 0) (B (k - 2)) + ps (if 2 < k then A (k - 3) else 0) (B (k - 3)) + ps (if 3 < k then A (k - 4) else 0) (B (k - 4))) (n + ng (A (k - 1)) (B (k - 1)) + ng (if 1 < k then A (k - 2) else 0) (B (k - 2)) + ng (if 2 < k then A (k - 3) else 0) (B (k - 3)) + ng (if 3 < k then A (k - 4) else 0) (B (k - 4)))) = …
    rw [if_neg k0, ih _ (by omega)]
    --> ⊢ (↑… - ↑…) * uu + ∑ i ∈ range (k - 4), val (fmul (A i) (B i)) = …
    have a (a b) : ((ps a b : ℝ) - ng a b) * uu = val (fmul a b) := acc a b
    have : ∑ i ∈ range k, val (fmul (A i) (B i)) = ∑ i ∈ range (k - 4), val (fmul (A i) (B i)) +
        val (fmul (if 3 < k then A (k - 4) else 0) (B (k - 4))) + val (fmul (if 2 < k then A (k - 3) else 0) (B (k - 3))) +
        val (fmul (if 1 < k then A (k - 2) else 0) (B (k - 2))) + val (fmul (A (k - 1)) (B (k - 1))) := by
      rcases k with _ | _ | _ | _ | k
      --> ih : ∀ m < 0, ∀ (p n : ℕ), val (F m p n) = (↑p - ↑n) * uu + ∑ i ∈ range m, val (fmul (A i) (B i))
      --> k0 : ¬0 = 0
      --> ⊢ ∑ i ∈ range 0, val (fmul (A i) (B i)) = ∑ i ∈ range (0 - 4), val (fmul (A i) (B i)) + val (fmul (if 3 < 0 then A (0 - 4) else 0) (B (0 - 4))) + val (fmul (if 2 < 0 then A (0 - 3) else 0) (B (0 - 3))) + val (fmul (if 1 < 0 then A (0 - 2) else 0) (B (0 - 2))) + val (fmul (A (0 - 1)) (B (0 - 1)))
      · omega
      --> ih : ∀ m < 0 + 1, ∀ (p n : ℕ), val (F m p n) = (↑p - ↑n) * uu + ∑ i ∈ range m, val (fmul (A i) (B i))
      --> k0 : ¬0 + 1 = 0
      --> ⊢ ∑ i ∈ range (0 + 1), val (fmul (A i) (B i)) = ∑ i ∈ range (0 + 1 - 4), val (fmul (A i) (B i)) + val (fmul (if 3 < 0 + 1 then A (0 + 1 - 4) else 0) (B (0 + 1 - 4))) + val (fmul (if 2 < 0 + 1 then A (0 + 1 - 3) else 0) (B (0 + 1 - 3))) + val (fmul (if 1 < 0 + 1 then A (0 + 1 - 2) else 0) (B (0 + 1 - 2))) + val (fmul (A (0 + 1 - 1)) (B (0 + 1 - 1)))
      all_goals simp [sum_range_succ, fmul_zero]
    rw [this]; simp only [← a]; push_cast; ring

/-- `v` approximates `x`. -/
def Ap (ε w v x : ℝ) : Prop := |v - x| ≤ ε * w ∧ |x| ≤ 16 * w ∧ 1 ≤ w
theorem dot_err {A B : ℕ → ℕ} {x c e : ℕ → ℝ} {n : ℕ} (h : ∀ i < n, |val (A i) * val (B i) - c i * x i| ≤ e i) :
    |∑ i ∈ range n, val (fmul (A i) (B i)) - ∑ i ∈ range n, c i * x i| ≤ ∑ i ∈ range n, e i + n * (2 * uu) := by
  rw [← sum_sub_distrib]; refine (abs_sum_le_sum_abs _ _).trans ?_
  --> ⊢ ∑ i ∈ range n, |val (fmul (A i) (B i)) - c i * x i| ≤ ∑ i ∈ range n, e i + ↑n * (2 * uu)
  refine (sum_le_sum fun i hi => (abs_sub_le _ (val (A i) * val (B i)) _).trans (add_le_add (val_fmul _ _) (h i (mem_range.1 hi)))).trans ?_
  --> ⊢ ∑ i ∈ range n, (2 * uu + e i) ≤ ∑ i ∈ range n, e i + ↑n * (2 * uu)
  simp [sum_add_distrib, add_comm]
theorem dot_ap {A B : ℕ → ℕ} {x c : ℕ → ℝ} {n : ℕ} {ε η w : ℝ} (h1 : ε ≤ 1) (hη : 0 ≤ η) (hw : 1 ≤ w)
    (hn : n * (2 * uu + 17 * η) ≤ ε) (hA : ∀ i < n, Ap ε w (val (A i)) (x i)) (hB : ∀ i < n, |val (B i) - c i| ≤ η) :
    Ap ε (w * (1 + ∑ i ∈ range n, |c i|)) (∑ i ∈ range n, val (fmul (A i) (B i))) (∑ i ∈ range n, c i * x i) := by
  have s0 : 0 ≤ ∑ i ∈ range n, |c i| := by positivity
  have := uu_pos
  --> this : 0 < uu
  refine ⟨?_, ?_, by nlinarith⟩
  --> ⊢ |∑ i ∈ range n, val (fmul (A i) (B i)) - ∑ i ∈ range n, c i * x i| ≤ ε * (w * (1 + ∑ i ∈ range n, |c i|))
  · refine (dot_err (e := fun i => ε * w * |c i| + 17 * w * η) fun i hi => ?_).trans ?_
    --> i : ℕ;  hi : i < n  ⊢ |val (A i) * val (B i) - c i * x i| ≤ ε * w * |c i| + 17 * w * η
    · obtain ⟨a, b, -⟩ := hA i hi
      --> a : |val (A i) - x i| ≤ ε * w;  b : |x i| ≤ 16 * w
      rw [show val (A i) * val (B i) - c i * x i = (val (A i) - x i) * c i + val (A i) * (val (B i) - c i) by ring]
      --> ⊢ |(val (A i) - x i) * c i + val (A i) * (val (B i) - c i)| ≤ ε * w * |c i| + 17 * w * η
      refine (abs_add_le _ _).trans ?_
      --> ⊢ |(val (A i) - x i) * c i| + |val (A i) * (val (B i) - c i)| ≤ ε * w * |c i| + 17 * w * η
      rw [abs_mul, abs_mul]; gcongr
      --> ⊢ |val (A i)| ≤ 17 * w
      · nlinarith [abs_sub_abs_le_abs_sub (val (A i)) (x i)]
      --> ⊢ |val (B i) - c i| ≤ η
      · exact hB i hi
    --> ⊢ ∑ i ∈ range n, (ε * w * |c i| + 17 * w * η) + ↑n * (2 * uu) ≤ ε * (w * (1 + ∑ i ∈ range n, |c i|))
    · simp only [sum_add_distrib, ← mul_sum, sum_const, card_range, nsmul_eq_mul]
      --> ⊢ ε * w * ∑ i ∈ range n, |c i| + 17 * w * (↑n * η) + ↑n * (2 * uu) ≤ ε * (w * (1 + ∑ i ∈ range n, |c i|))
      have : 0 ≤ n * uu := by positivity
      nlinarith
  --> ⊢ |∑ i ∈ range n, c i * x i| ≤ 16 * (w * (1 + ∑ i ∈ range n, |c i|))
  · refine (abs_sum_le_sum_abs _ _).trans ((sum_le_sum (g := fun i => |c i| * (16 * w)) fun i hi => ?_).trans ?_)
    --> i : ℕ;  hi : i ∈ range n  ⊢ |c i * x i| ≤ |c i| * (16 * w)
    · rw [abs_mul]; gcongr; /-> ⊢ |x i| ≤ 16 * w -/ exact (hA i (mem_range.1 hi)).2.1
    --> ⊢ ∑ i ∈ range n, |c i| * (16 * w) ≤ 16 * (w * (1 + ∑ i ∈ range n, |c i|))
    · rw [← sum_mul]; /-> ⊢ (∑ i ∈ range n, |c i|) * (16 * w) ≤ 16 * (w * (1 + ∑ i ∈ range n, |c i|)) -/ nlinarith
theorem mul_err {a b x y e d X : ℝ} (h1 : |a - x| ≤ e) (h2 : |b - y| ≤ d) (hx : |x| ≤ 1) (hy : |y| ≤ X) (he : e ≤ 0.01) :
    |a * b - x * y| ≤ e * X + 1.01 * d := by
  rw [show a * b - x * y = (a - x) * y + a * (b - y) by ring]
  --> ⊢ |(a - x) * y + a * (b - y)| ≤ e * X + 1.01 * d
  refine (abs_add_le _ _).trans ?_
  --> ⊢ |(a - x) * y| + |a * (b - y)| ≤ e * X + 1.01 * d
  have := (abs_nonneg _).trans h1
  --> this : 0 ≤ e
  rw [abs_mul, abs_mul]; gcongr
  --> ⊢ |a| ≤ 1.01
  linarith [abs_sub_abs_le_abs_sub a x]
end Y
end
end

-- Module Lin
section
noncomputable section
namespace Y
open QM Numerics Real QM.Gaussian QM.HermiteGaussian
open Finset hiding val
theorem fa_pos (f) : 0 < fa f := lt_max_of_lt_right (by norm_num)
def fnm (f m : ℕ) (x : ℝ) : ℝ := fco f m * ∑ e ∈ range (1 + 2 * (f % 2)), fdc f e * line (fa f) (fA f m) (fL f - 2 * e) x
def fn (f : ℕ) (x : ℝ) : ℝ := ∑ m ∈ range (fcnt f), fnm f m x
theorem he_eq (s : ℝ) (k t : ℕ) : s ^ (k + t) * he k t = qm_expansion k 0 t (s ^ 2) 0 0 := by
  induction k generalizing t with
  --> ⊢ s ^ (0 + t) * he 0 t = qm_expansion 0 0 t (s ^ 2) 0 0
  | zero => rw [he, qm_expansion]; rcases t with _ | t <;> simp
  | succ k ih =>
    --> ih : ∀ (t : ℕ), s ^ (k + t) * he k t = qm_expansion k 0 t (s ^ 2) 0 0
    --> ⊢ s ^ (k + 1 + t) * he (k + 1) t = qm_expansion (k + 1) 0 t (s ^ 2) 0 0
    rw [he, qm_expansion]; simp only [add_zero, Nat.add_sub_cancel, ← ih]
    by_cases h : k + 1 < t
    --> h : k + 1 < t  ⊢ (long)
    · simp [h]
    --> h : ¬k + 1 < t  ⊢ (long)
    rcases t with _ | t <;> simp only [h, if_false] <;> simp <;> ring
theorem hco_eq {p : ℝ} (hp : 0 < p) {i j L : ℕ} (h : i + j ≤ L) (u v y : ℝ) :
    ∑ t ∈ range (L + 1), hco i j t √(1 / (2 * p)) u v * D t p y = (-y + u) ^ i * (-y + v) ^ j * exp (-p * y ^ 2) := by
  have z (h a b : ℝ) : (if h = 0 then 0 else a * (b * h)) = a * (b * h) := by split_ifs with e <;> simp [e]
  simp only [hco, z, cho]
  --> ⊢ ∑ x ∈ range (L + 1), (∑ x_1 ∈ range (i + 1), ↑(i.choose x_1) * u ^ (i - x_1) * ∑ y ∈ range (j + 1), ↑(j.choose y) * v ^ (j - y) * (√(1 / (2 * p)) ^ (x_1 + y + x) * he (x_1 + y) x)) * D x p y = …
  simp only [he_eq, sq_sqrt (by positivity : 0 ≤ 1 / (2 * p))]
  --> ⊢ ∑ x ∈ range (L + 1), (∑ x_1 ∈ range (i + 1), ↑(i.choose x_1) * u ^ (i - x_1) * ∑ x_2 ∈ range (j + 1), ↑(j.choose x_2) * v ^ (j - x_2) * qm_expansion (x_1 + x_2) 0 x (1 / (2 * p)) 0 0) * D x p y = …
  rw [add_pow, add_pow, sum_mul_sum]; simp only [sum_mul, mul_sum]
  --> ⊢ ∑ x ∈ range (L + 1), ∑ x_1 ∈ range (i + 1), ∑ i_1 ∈ range (j + 1), ↑(i.choose x_1) * u ^ (i - x_1) * (↑(j.choose i_1) * v ^ (j - i_1) * qm_expansion (x_1 + i_1) 0 x (1 / (2 * p)) 0 0) * D x p y = ∑ x ∈ range (i + 1), ∑ i_1 ∈ range (j + 1), (-y) ^ x * u ^ (i - x) * ↑(i.choose x) * ((-y) ^ i_1 * v ^ (j - i_1) * ↑(j.choose i_1)) * rexp (-p * y ^ 2)
  rw [sum_comm]; refine sum_congr rfl fun a ha => ?_
  --> a : ℕ;  ha : a ∈ range (i + 1)
  --> ⊢ ∑ x ∈ range (L + 1), ∑ i_1 ∈ range (j + 1), ↑(i.choose a) * u ^ (i - a) * (↑(j.choose i_1) * v ^ (j - i_1) * qm_expansion (a + i_1) 0 x (1 / (2 * p)) 0 0) * D x p y = ∑ i_1 ∈ range (j + 1), (-y) ^ a * u ^ (i - a) * ↑(i.choose a) * … * rexp (-p * y ^ 2)
  rw [sum_comm]; refine sum_congr rfl fun b hb => ?_
  --> b : ℕ;  hb : b ∈ range (j + 1)
  --> ⊢ ∑ x ∈ range (L + 1), ↑(i.choose a) * u ^ (i - a) * (↑(j.choose b) * v ^ (j - b) * qm_expansion (a + b) 0 x (1 / (2 * p)) 0 0) * D x p y = … * ((-y) ^ b * v ^ (j - b) * ↑(j.choose b)) * rexp (-p * y ^ 2)
  rw [mem_range] at ha hb
  --> ha : a < i + 1;  hb : b < j + 1
  have := expand (i := a + b) (j := 0) (u := 0) (v := 0) hp.ne' y
  --> this : ∑ t ∈ range (a + b + 0 + 1), qm_expansion (a + b) 0 t (1 / (2 * p)) 0 0 * D t p y = (0 - y) ^ (a + b) * (0 - y) ^ 0 * rexp (-p * y ^ 2)
  rw [sum_subset (s₂ := range (L + 1)) (range_mono (by omega)) (fun t _ ht => by
    --> t : ℕ;  x✝ : t ∈ range (L + 1);  ht : t ∉ range (a + b + 0 + 1)
    --> ⊢ qm_expansion (a + b) 0 t (1 / (2 * p)) 0 0 * D t p y = 0
    rw [expansion_eq_zero (by rw [mem_range] at ht; omega), zero_mul])] at this
  --> this : ∑ x ∈ range (L + 1), qm_expansion (a + b) 0 x (1 / (2 * p)) 0 0 * D x p y = …
  simp only [mul_assoc, ← mul_sum]; rw [this, zero_sub]; /-> ⊢ ↑(i.choose a) * (u ^ (i - a) * (↑(j.choose b) * (v ^ (j - b) * ((-y) ^ (a + b) * (-y) ^ 0 * rexp (-p * y ^ 2))))) = (-y) ^ a * (u ^ (i - a) * (↑(i.choose a) * ((-y) ^ b * (v ^ (j - b) * (↑(j.choose b) * rexp (-p * y ^ 2)))))) -/ ring
theorem hpair_eq (f g m n : ℕ) (x : ℝ) : fnm f m x * fnm g n x = ∑ t ∈ range (fL f + fL g + 1),
    hpair f g m n t * D t (fa f + fa g) ((fa f * fA f m + fa g * fA g n) / (fa f + fa g) - x) := by
  have hp := add_pos (fa_pos f) (fa_pos g)
  --> hp : 0 < fa f + fa g
  rw [fnm, fnm, mul_mul_mul_comm, sum_mul_sum]
  --> ⊢ fco f m * fco g n * ∑ i ∈ range (1 + 2 * (f % 2)), ∑ j ∈ range (1 + 2 * (g % 2)), fdc f i * line (fa f) (fA f m) (fL f - 2 * i) x * (fdc g j * line (fa g) (fA g n) (fL g - 2 * j) x) = …
  simp only [hpair, sum_mul, mul_sum]
  symm; rw [sum_comm]; refine sum_congr rfl fun a _ => ?_
  --> a : ℕ;  x✝ : a ∈ range (1 + 2 * (f % 2))  ⊢ (long)
  rw [sum_comm]; refine sum_congr rfl fun b _ => ?_
  --> b : ℕ;  x✝ : b ∈ range (1 + 2 * (g % 2))  ⊢ (long)
  simp only [mul_assoc, ← mul_sum]; rw [hco_eq hp (by omega), line, line]
  generalize fa f = α at *; generalize fa g = β at *; generalize fA f m = A; generalize fA g n = B
  --> α β : ℝ;  hp : 0 < α + β;  A B : ℝ  ⊢ (long)
  rw [show -((α * A + β * B) / (α + β) - x) + -β * (A - B) / (α + β) = x - A by field_simp; /-> ⊢ -(α * A + β * B - (α + β) * x) + -(β * (A - B)) = (α + β) * (x - A) -/ ring,
    show -((α * A + β * B) / (α + β) - x) + α * (A - B) / (α + β) = x - B by field_simp; /-> ⊢ -(α * A + β * B - (α + β) * x) + α * (A - B) = (α + β) * (x - B) -/ ring]
  --> ⊢ fco f m * (fco g n * (rexp (-(α * β / (α + β)) * (A - B) ^ 2) * (fdc f a * (fdc g b * ((x - A) ^ (fL f - 2 * a) * (x - B) ^ (fL g - 2 * b) * rexp (-(α + β) * ((α * A + β * B) / (α + β) - x) ^ 2)))))) = fco f m * (fco g n * (fdc f a * ((x - A) ^ (fL f - 2 * a) * rexp (-α * (x - A) ^ 2) * (fdc g b * ((x - B) ^ (fL g - 2 * b) * rexp (-β * (x - B) ^ 2))))))
  have : exp (-(α * β / (α + β)) * (A - B) ^ 2) * exp (-(α + β) * ((α * A + β * B) / (α + β) - x) ^ 2) =
      exp (-α * (x - A) ^ 2) * exp (-β * (x - B) ^ 2) := by
    rw [← exp_add, ← exp_add]; congr 1; field_simp; /-> ⊢ -(α * β * (A - B) ^ 2) + -(α * A + β * B - (α + β) * x) ^ 2 = (α + β) * (-(α * (x - A) ^ 2) + -(β * (x - B) ^ 2)) -/ ring
  linear_combination (fco f m * fco g n * fdc f a * fdc g b * (x - A) ^ (fL f - 2 * a) * (x - B) ^ (fL g - 2 * b)) * this
def sfn (s : ℕ) (x : ℝ) : ℝ := fn (sl1 s / 3) x * fn (sl2 s / 3) x
theorem slot_spec (f g : ℕ) {k : ℕ} (hk : k < 3) : (sfn (slot f g k) = fun x => fn f x * fn g x) ∧ sl1 (slot f g k) % 3 = k ∧
    snorm (slot f g k) = fnorm f * fnorm g := by
  have e (f : ℕ) : (3 * f + k) / 3 = f := by omega
  unfold sfn snorm slot slc
  rcases chk_spec (d1 := sl1) (d2 := sl2) (fun _ => rfl) (fun _ => rfl) (dslh f g) (3 * f + k) (3 * g + k) with ⟨a, b⟩ | ⟨a, b⟩ <;>
    rw [a, b, e, e] <;> exact ⟨funext fun _ => by ring, by omega, by ring⟩
theorem sfn_eq (s : ℕ) (x : ℝ) : sfn s x = ∑ m ∈ range (scnt s), ∑ t ∈ range (sL s + 1), sE s m t * D t (sp s) (sP s m - x) := by
  rw [sfn, fn, fn, sum_mul_sum, ← sum_range_div_mod]
  --> ⊢ ∑ p ∈ range (fcnt (sl1 s / 3) * fcnt (sl2 s / 3)), fnm (sl1 s / 3) (p / fcnt (sl2 s / 3)) x * fnm (sl2 s / 3) (p % fcnt (sl2 s / 3)) x = …
  refine sum_congr rfl fun m hm => ?_
  --> m : ℕ;  hm : m ∈ range (scnt s)
  --> ⊢ fnm (sl1 s / 3) (m / fcnt (sl2 s / 3)) x * fnm (sl2 s / 3) (m % fcnt (sl2 s / 3)) x = …
  rw [hpair_eq]; refine sum_congr rfl fun t ht => ?_
  --> t : ℕ;  ht : t ∈ range (sL s + 1)
  --> ⊢ hpair (sl1 s / 3) (sl2 s / 3) (m / fcnt (sl2 s / 3)) (m % fcnt (sl2 s / 3)) t * D t (fa (sl1 s / 3) + fa (sl2 s / 3)) ((fa (sl1 s / 3) * fA (sl1 s / 3) (m / fcnt (sl2 s / 3)) + fa (sl2 s / 3) * fA (sl2 s / 3) (m % fcnt (sl2 s / 3))) / (fa (sl1 s / 3) + fa (sl2 s / 3)) - x) = sE s m t * D t (sp s) (sP s m - x)
  rw [sE, if_pos ⟨mem_range.1 hm, mem_range_succ_iff.1 ht⟩]; /-> ⊢ … = hpair (sl1 s / 3) (sl2 s / 3) (m / fcnt (sl2 s / 3)) (m % fcnt (sl2 s / 3)) t * D t (sp s) (sP s m - x) -/ rfl
theorem clen {F : ℕ → ℕ → ℝ → ℝ → ℝ} {c : ℕ → ℝ} {a x : ℝ}
    (h : ∀ n k d0 d1, F n k d0 d1 = if k = 0 then c n * d1 else c n * d1 + F (n + 1) (k - 1) d1
      ((-a + -a) * if n = 0 then x * d1 else x * d1 + n * d0)) (k : ℕ) :
    F 0 k x (exp (-a * x * x)) = ∑ t ∈ range (k + 1), c t * D t a x := by
  suffices ∀ n d0, (n ≠ 0 → d0 = D (n - 1) a x) → F n k d0 (D n a x) = ∑ t ∈ range (k + 1), c (n + t) * D (n + t) a x by
    --> this : ∀ (n : ℕ) (d0 : ℝ), (n ≠ 0 → d0 = D (n - 1) a x) → F n k d0 (D n a x) = ∑ t ∈ range (k + 1), c (n + t) * D (n + t) a x
    simpa only [D_zero, zero_add, sq, mul_assoc] using this 0 x (by simp)
  induction k with
  --> ⊢ ∀ (n : ℕ) (d0 : ℝ), (n ≠ 0 → d0 = D (n - 1) a x) → F n 0 d0 (D n a x) = ∑ t ∈ range (0 + 1), c (n + t) * D (n + t) a x
  | zero => intro n d0 _; rw [h]; /-> n : ℕ;  d0 : ℝ;  a✝ : n ≠ 0 → d0 = D (n - 1) a x  ⊢ (if 0 = 0 then c n * D n a x else c n * D n a x + F (n + 1) (0 - 1) (D n a x) ((-a + -a) * if n = 0 then x * D n a x else x * D n a x + ↑n * d0)) = … -/ simp
  | succ k ih =>
    --> ih : ∀ (n : ℕ) (d0 : ℝ), (n ≠ 0 → d0 = D (n - 1) a x) → F n k d0 (D n a x) = ∑ t ∈ range (k + 1), c (n + t) * D (n + t) a x
    --> ⊢ ∀ (n : ℕ) (d0 : ℝ), (n ≠ 0 → d0 = D (n - 1) a x) → F n (k + 1) d0 (D n a x) = ∑ t ∈ range (k + 1 + 1), c (n + t) * D (n + t) a x
    intro n d0 hd
    --> n : ℕ;  d0 : ℝ;  hd : n ≠ 0 → d0 = D (n - 1) a x
    have : ((-a + -a) * if n = 0 then x * D n a x else x * D n a x + n * d0) = D (n + 1) a x := by
      rw [D_succ]; split_ifs with z
      --> z : n = 0  ⊢ (-a + -a) * (x * D n a x) = -2 * a * (x * D n a x + ↑n * D (n - 1) a x)
      · subst z; simp only [Nat.cast_zero]; /-> hd : 0 ≠ 0 → d0 = D (0 - 1) a x  ⊢ (-a + -a) * (x * D 0 a x) = -2 * a * (x * D 0 a x + 0 * D (0 - 1) a x) -/ ring
      --> z : ¬n = 0  ⊢ (-a + -a) * (x * D n a x + ↑n * d0) = -2 * a * (x * D n a x + ↑n * D (n - 1) a x)
      · rw [hd z]; /-> ⊢ (-a + -a) * (x * D n a x + ↑n * D (n - 1) a x) = -2 * a * (x * D n a x + ↑n * D (n - 1) a x) -/ ring
    rw [h, if_neg (by omega), this, Nat.add_sub_cancel, ih _ _ (by simp), sum_range_succ' _ (k + 1), add_comm]
    --> ⊢ ∑ t ∈ range (k + 1), c (n + 1 + t) * D (n + 1 + t) a x + c n * D n a x = ∑ k ∈ range (k + 1), c (n + (k + 1)) * D (n + (k + 1)) a x + c (n + 0) * D (n + 0) a x
    simp only [add_assoc, add_comm 1, add_zero]
theorem trial_D' {p : ℝ} (hp : 0 < p) (t : ℕ) (P : ℝ) : Trial fun x => D t p (P - x) :=
  (trial_D hp t).comp (Proper.id.const_sub P)
theorem sp_pos (s) : 0 < sp s := add_pos (fa_pos _) (fa_pos _)
theorem trial_sfn (s) : Trial (sfn s) := by
  rw [funext (sfn_eq s)]; /-> ⊢ Trial fun x => ∑ m ∈ range (scnt s), ∑ t ∈ range (sL s + 1), sE s m t * D t (sp s) (sP s m - x) -/ exact Trial.sum _ fun _ _ => Trial.sum _ fun _ _ => (trial_D' (sp_pos s) _ _).const_mul _
theorem int_sfn (s : ℕ) {g : ℝ → ℝ} (hg : Tempered g) : ∫ x, sfn s x * g x =
    ∑ m ∈ range (scnt s), ∑ t ∈ range (sL s + 1), sE s m t * ∫ x, D t (sp s) (sP s m - x) * g x := by
  have i (m t) := ((trial_D' (sp_pos s) t (sP s m)).mul_tempered hg).integrable.const_mul (sE s m t)
  --> i : ∀ (m t : ℕ), Integrable (fun x => sE s m t * (D t (sp s) (sP s m - x) * g x)) volume
  simp only [sfn_eq, sum_mul, mul_assoc]
  --> ⊢ ∫ (x : ℝ), ∑ x_1 ∈ range (scnt s), ∑ x_2 ∈ range (sL s + 1), sE s x_1 x_2 * (D x_2 (sp s) (sP s x_1 - x) * g x) = …
  rw [integral_finsetSum _ fun m _ => integrable_finsetSum _ fun t _ => i m t]; refine sum_congr rfl fun m _ => ?_
  --> m : ℕ;  x✝ : m ∈ range (scnt s)
  --> ⊢ ∫ (a : ℝ), ∑ i ∈ range (sL s + 1), sE s m i * (D i (sp s) (sP s m - a) * g a) = …
  rw [integral_finsetSum _ fun t _ => i m t]; /-> ⊢ ∑ i ∈ range (sL s + 1), ∫ (a : ℝ), … = … -/ simp only [integral_const_mul]
theorem i1_eq (s : ℕ) {c : ℝ} (hc : 0 ≤ c) (C : ℝ) : i1 s c C = ∫ x, sfn s x * exp (-c * (x - C) ^ 2) := by
  simp only [← D_zero]
  --> ⊢ i1 s c C = ∫ (x : ℝ), sfn s x * D 0 c (x - C)
  rw [int_sfn s (g := fun x => D 0 c (x - C)) ((tempered_D hc 0).comp (by fun_prop))]
  --> ⊢ i1 s c C = ∑ m ∈ range (scnt s), ∑ t ∈ range (sL s + 1), sE s m t * ∫ (x : ℝ), D t (sp s) (sP s m - x) * D 0 c (x - C)
  simp only [i1, i1m, integral_D_mul_D (sp_pos s) hc, cpi]; rw [mul_sum]; refine sum_congr rfl fun m _ => ?_
  --> m : ℕ;  x✝ : m ∈ range (scnt s)
  --> ⊢ √(π / (sp s + c)) * cl1 s m (-(sp s * c / (sp s + c)) + -(sp s * c / (sp s + c))) (sP s m - C) 0 (sL s) (sP s m - C) (rexp (-(sp s * c / (sp s + c)) * (sP s m - C) * (sP s m - C))) = ∑ x ∈ range (sL s + 1), sE s m x * (√(π / (sp s + c)) * D (x + 0) (sp s * c / (sp s + c)) (sP s m - C))
  rw [clen (F := cl1 s m _ _) (c := sE s m) (fun _ _ _ _ => by rw [cl1]), mul_sum]; sums; rw [add_zero]; /-> x✝ : x✝¹ ∈ range (sL s + 1)  ⊢ √(π / (sp s + c)) * (sE s m x✝¹ * D x✝¹ (sp s * c / (sp s + c)) (sP s m - C)) = sE s m x✝¹ * (√(π / (sp s + c)) * D x✝¹ (sp s * c / (sp s + c)) (sP s m - C)) -/ ring
theorem conv_eq (a m b l : ℕ) (d : ℕ → ℝ) : ∑ n ∈ range (sL a + sL b + 1), Numerics.conv a m b l n * d n =
    ∑ i ∈ range (sL a + 1), ∑ j ∈ range (sL b + 1), sE a m i * sE b l j * sgn j * d (i + j) := by
  simp only [Numerics.conv, sum_mul]; rw [sum_sigma', sum_sigma']
  --> ⊢ ∑ x ∈ (range (sL a + sL b + 1)).sigma fun n => range (min n (sL a) + 1 - (n - sL b)), (if (x.fst - (x.fst - sL b + x.snd)) % 2 = 0 then sE a m (x.fst - sL b + x.snd) * sE b l (x.fst - (x.fst - sL b + x.snd)) else -(sE a m (x.fst - sL b + x.snd) * sE b l (x.fst - (x.fst - sL b + x.snd)))) * d x.fst = ∑ x ∈ (range (sL a + 1)).sigma fun i => range (sL b + 1), sE a m x.fst * sE b l x.snd * sgn x.snd * d (x.fst + x.snd)
  refine sum_nbij' (fun x => ⟨x.1 - sL b + x.2, x.1 - (x.1 - sL b + x.2)⟩) (fun x => ⟨x.1 + x.2, x.1 - (x.1 + x.2 - sL b)⟩) ?_ ?_ ?_ ?_ ?_
  --> ⊢ ∀ a_1 ∈ …, ⟨a_1.fst - sL b + a_1.snd, a_1.fst - (a_1.fst - sL b + a_1.snd)⟩ ∈ …
  all_goals rintro ⟨n, i⟩ h; simp only [mem_sigma, mem_range, Sigma.mk.injEq, heq_eq_eq] at h ⊢
  --> n i : ℕ;  h : n < sL a + sL b + 1 ∧ i < min n (sL a) + 1 - (n - sL b)
  --> ⊢ n - sL b + i < sL a + 1 ∧ n - (n - sL b + i) < sL b + 1
  iterate 4 omega
  --> n i : ℕ;  h : n < sL a + sL b + 1 ∧ i < min n (sL a) + 1 - (n - sL b)
  --> ⊢ (if (n - (n - sL b + i)) % 2 = 0 then sE a m (n - sL b + i) * sE b l (n - (n - sL b + i)) else -(sE a m (n - sL b + i) * sE b l (n - (n - sL b + i)))) * d n = sE a m (n - sL b + i) * sE b l (n - (n - sL b + i)) * sgn (n - (n - sL b + i)) * d (n - sL b + i + (n - (n - sL b + i)))
  rw [show n - sL b + i + (n - (n - sL b + i)) = n by omega, sgn_eq]; /-> ⊢ … = (… * if (n - (n - sL b + i)) % 2 = 0 then 1 else -1) * d n -/ split_ifs <;> ring
def J2 (t : ℝ) (f g : ℝ → ℝ) : ℝ := ∫ x, f x * ∫ y, g y * exp (-t * (y - x) ^ 2)
theorem i2_sum (a b : ℕ) (t : ℝ) : i2 a b t = π / √(sp a * sp b + t * (sp a + sp b)) * ∑ m ∈ range (scnt a), ∑ l ∈ range (scnt b),
    ∑ i ∈ range (sL a + 1), ∑ j ∈ range (sL b + 1), sE a m i * sE b l j * sgn j *
      D (i + j) (sp a * sp b * t / (sp a * sp b + t * (sp a + sp b))) (sP a m - sP b l) := by
  simp only [i2, i2m, cpi]; congr 1
  refine sum_congr rfl fun m _ => sum_congr rfl fun l _ => ?_
  --> m : ℕ;  x✝¹ : m ∈ range (scnt a);  l : ℕ;  x✝ : l ∈ range (scnt b)
  --> ⊢ cl2 a m b l (-… + -(sp a * sp b * t / (sp a * sp b + t * (sp a + sp b)))) (sP a m - sP b l) 0 (sL a + sL b) (sP a m - sP b l) (rexp (-(sp a * sp b * t / (sp a * sp b + t * (sp a + sp b))) * (sP a m - sP b l) * (sP a m - sP b l))) = ∑ i ∈ range (sL a + 1), ∑ j ∈ range (sL b + 1), sE a m i * sE b l j * sgn j * D (i + j) (sp a * sp b * t / (sp a * sp b + t * (sp a + sp b))) (sP a m - sP b l)
  rw [clen (F := cl2 a m b l _ _) (c := Numerics.conv a m b l) (fun _ _ _ _ => by rw [cl2]), conv_eq]
theorem i2_comm (a b t) : i2 a b t = i2 b a t := by
  rw [i2_sum, i2_sum, mul_comm (sp b), add_comm (sp b), sum_comm]; congr 1
  --> ⊢ ∑ y ∈ range (scnt b), ∑ x ∈ range (scnt a), ∑ i ∈ range (sL a + 1), ∑ j ∈ range (sL b + 1), sE a x i * sE b y j * sgn j * D (i + j) (sp a * sp b * t / (sp a * sp b + t * (sp a + sp b))) (sP a x - sP b y) = ∑ m ∈ range (scnt b), ∑ l ∈ range (scnt a), ∑ i ∈ range (sL b + 1), ∑ j ∈ range (sL a + 1), sE b m i * sE a l j * sgn j * D (i + j) (sp a * sp b * t / (sp a * sp b + t * (sp a + sp b))) (sP b m - sP a l)
  refine sum_congr rfl fun m _ => sum_congr rfl fun l _ => ?_
  --> m : ℕ;  x✝¹ : m ∈ range (scnt b);  l : ℕ;  x✝ : l ∈ range (scnt a)
  --> ⊢ ∑ i ∈ range (sL a + 1), ∑ j ∈ range (sL b + 1), sE a l i * sE b m j * sgn j * D (i + j) … (sP a l - sP b m) = …
  rw [sum_comm]; refine sum_congr rfl fun j _ => sum_congr rfl fun i _ => ?_
  --> j : ℕ;  x✝¹ : j ∈ range (sL b + 1);  i : ℕ;  x✝ : i ∈ range (sL a + 1)
  --> ⊢ … = sE b m j * sE a l i * sgn i * D (j + i) … (sP b m - sP a l)
  rw [← neg_sub, D_neg, ← sgn, sgn_add, add_comm i, sgn_eq j]; /-> ⊢ (sE a l i * sE b m j * if j % 2 = 0 then 1 else -1) * ((sgn i * if j % 2 = 0 then 1 else -1) * …) = sE b m j * sE a l i * sgn i * D (j + i) (sp a * sp b * t / (sp a * sp b + t * (sp a + sp b))) (sP b m - sP a l) -/ split_ifs <;> ring
theorem i2_eq (a b : ℕ) {t : ℝ} (ht : 0 ≤ t) : i2 a b t = J2 t (sfn a) (sfn b) := by
  have pa := sp_pos a; have pb := sp_pos b
  --> pa : 0 < sp a;  pb : 0 < sp b
  have hq : 0 ≤ sp b * t / (sp b + t) := by positivity
  have T (j C) : Tempered fun x => D j (sp b * t / (sp b + t)) (x - C) := (tempered_D hq j).comp (by fun_prop)
  have h (x) : sfn a x * ∫ y, sfn b y * exp (-t * (y - x) ^ 2) = ∑ l ∈ range (scnt b), ∑ j ∈ range (sL b + 1),
      (sE b l j * √(π / (sp b + t)) * sgn j) * (sfn a x * D j (sp b * t / (sp b + t)) (x - sP b l)) := by
    simp only [← D_zero]
    --> ⊢ sfn a x * ∫ (y : ℝ), sfn b y * D 0 t (y - x) = …
    rw [int_sfn b (g := fun y => D 0 t (y - x)) ((tempered_D ht 0).comp (by fun_prop))]
    --> ⊢ sfn a x * ∑ m ∈ range (scnt b), ∑ t_1 ∈ range (sL b + 1), sE b m t_1 * ∫ (x_1 : ℝ), D t_1 (sp b) (sP b m - x_1) * D 0 t (x_1 - x) = …
    simp only [integral_D_mul_D pb ht, mul_sum]; sums; rw [← neg_sub, D_neg, sgn, add_zero]; /-> x✝² : x✝³ ∈ range (scnt b);  x✝ : x✝¹ ∈ range (sL b + 1)  ⊢ sfn a x * (sE b x✝³ x✝¹ * (√(π / (sp b + t)) * ((-1) ^ x✝¹ * D x✝¹ (sp b * t / (sp b + t)) (x - sP b x✝³)))) = sE b x✝³ x✝¹ * √(π / (sp b + t)) * (-1) ^ x✝¹ * (sfn a x * D x✝¹ (sp b * t / (sp b + t)) (x - sP b x✝³)) -/ ring
  have i (j C c) := ((trial_sfn a).mul_tempered (T j C)).integrable.const_mul c
  --> i : ∀ (j : ℕ) (C c : ℝ), Integrable (fun x => c * (sfn a x * D j (sp b * t / (sp b + t)) (x - C))) volume
  simp only [J2, h]
  --> ⊢ i2 a b t = ∫ (x : ℝ), ∑ l ∈ range (scnt b), ∑ j ∈ range (sL b + 1), sE b l j * √(π / (sp b + t)) * sgn j * (sfn a x * D j (sp b * t / (sp b + t)) (x - sP b l))
  rw [integral_finsetSum _ fun m _ => integrable_finsetSum _ fun t _ => i _ _ _, i2_sum, sum_comm, mul_sum]
  --> ⊢ ∑ i ∈ range (scnt b), π / √(sp a * sp b + t * (sp a + sp b)) * ∑ x ∈ range (scnt a), ∑ i_1 ∈ range (sL a + 1), ∑ j ∈ range (sL b + 1), sE a x i_1 * sE b i j * sgn j * D (i_1 + j) (sp a * sp b * t / (sp a * sp b + t * (sp a + sp b))) (sP a x - sP b i) = ∑ i ∈ range (scnt b), ∫ (a_1 : ℝ), ∑ i_1 ∈ range (sL b + 1), sE b i i_1 * √(π / (sp b + t)) * sgn i_1 * (sfn a a_1 * D i_1 (sp b * t / (sp b + t)) (a_1 - sP b i))
  refine sum_congr rfl fun l _ => ?_
  --> l : ℕ;  x✝ : l ∈ range (scnt b)
  --> ⊢ … * ∑ x ∈ range (scnt a), ∑ i ∈ range (sL a + 1), ∑ j ∈ range (sL b + 1), sE a x i * sE b l j * sgn j * D (i + j) … (sP a x - sP b l) = ∫ (a_1 : ℝ), ∑ i ∈ range (sL b + 1), sE b l i * √(π / (sp b + t)) * sgn i * (sfn a a_1 * D i (sp b * t / (sp b + t)) (a_1 - sP b l))
  rw [integral_finsetSum _ fun t _ => i _ _ _]
  --> ⊢ … = ∑ i ∈ range (sL b + 1), ∫ (a_1 : ℝ), …
  simp only [integral_const_mul, int_sfn a (T _ _), integral_D_mul_D pa hq, mul_sum]
  --> ⊢ ∑ x ∈ range (scnt a), ∑ x_1 ∈ range (sL a + 1), ∑ i ∈ range (sL b + 1), … * (sE a x x_1 * sE b l i * sgn i * D (x_1 + i) … (sP a x - sP b l)) = ∑ x ∈ range (sL b + 1), ∑ x_1 ∈ range (scnt a), ∑ i ∈ range (sL a + 1), sE b l x * √(π / (sp b + t)) * sgn x * (sE a x_1 i * (√(π / (sp a + sp b * t / (sp b + t))) * D (i + x) (sp a * (sp b * t / (sp b + t)) / (sp a + sp b * t / (sp b + t))) (sP a x_1 - sP b l)))
  symm; rw [sum_comm]; refine sum_congr rfl fun m _ => ?_
  --> m : ℕ;  x✝ : m ∈ range (scnt a)
  --> ⊢ ∑ x ∈ range (sL b + 1), ∑ i ∈ range (sL a + 1), … * (sE a m i * (… * D (i + x) … (sP a m - sP b l))) = ∑ x ∈ range (sL a + 1), ∑ i ∈ range (sL b + 1), π / √(sp a * sp b + t * (sp a + sp b)) * (sE a m x * sE b l i * sgn i * D (x + i) (sp a * sp b * t / (sp a * sp b + t * (sp a + sp b))) (sP a m - sP b l))
  rw [sum_comm]; sums
  --> x✝² : x✝³ ∈ range (sL a + 1);  x✝ : x✝¹ ∈ range (sL b + 1)
  --> ⊢ sE b l x✝¹ * √(π / (sp b + t)) * sgn x✝¹ * (sE a m x✝³ * (… * D (x✝³ + x✝¹) … (sP a m - sP b l))) = … * (sE a m x✝³ * sE b l x✝¹ * sgn x✝¹ * D (x✝³ + x✝¹) … (sP a m - sP b l))
  have e1 : sp a * (sp b * t / (sp b + t)) / (sp a + sp b * t / (sp b + t)) = sp a * sp b * t / (sp a * sp b + t * (sp a + sp b)) := by
    field_simp; /-> ⊢ t * (sp a * sp b + t * (sp a + sp b)) = t * (sp a * (sp b + t) + sp b * t) -/ ring
  have e2 : √(π / (sp b + t)) * √(π / (sp a + sp b * t / (sp b + t))) = π / √(sp a * sp b + t * (sp a + sp b)) := by
    conv_rhs => rw [← sqrt_sq pi_pos.le, ← sqrt_div (by positivity)]
    --> ⊢ √(π / (sp b + t)) * √(π / (sp a + sp b * t / (sp b + t))) = √(π ^ 2 / (sp a * sp b + t * (sp a + sp b)))
    rw [← sqrt_mul (by positivity)]; congr 1; field_simp; /-> ⊢ sp b * sp a + t * (sp a + sp b) = (sp b + t) * sp a + sp b * t -/ ring
  rw [e1, ← e2]; /-> ⊢ … * (sE a m x✝³ * (… * …)) = √(π / (sp b + t)) * √(π / (sp a + sp b * t / (sp b + t))) * (sE a m x✝³ * sE b l x✝¹ * sgn x✝¹ * D (x✝³ + x✝¹) (sp a * sp b * t / (sp a * sp b + t * (sp a + sp b))) (sP a m - sP b l)) -/ ring
theorem sov_eq (f g : ℕ) {k} (hk : k < 3) : sov (slot f g k) = ∫ x, fn f x * fn g x := by
  simp [sov, i1_eq _ le_rfl, (slot_spec f g hk).1]
theorem int_fn (f g) : Integrable fun x => fn f x * fn g x := by
  rw [← (slot_spec f g (k := 0) (by omega)).1]; /-> ⊢ Integrable (sfn (slot f g 0)) volume -/ exact (trial_sfn _).integrable
theorem fnorm_le (f) : fnorm f ^ 2 * ∫ x, fn f x * fn f x ≤ 1 := by
  rw [fnorm]; split_ifs
  --> h✝ : dslh f f = 0  ⊢ 0 ^ 2 * ∫ (x : ℝ), fn f x * fn f x ≤ 1
  · simp
  --> h✝ : ¬dslh f f = 0
  --> ⊢ (1 / √(sov (slot f f (sl1 (dslh f f) % 3)))) ^ 2 * ∫ (x : ℝ), fn f x * fn f x ≤ 1
  rw [sov_eq _ _ (by omega), div_pow, sq_sqrt (integral_nonneg fun _ => mul_self_nonneg _), one_pow, one_div]
  --> ⊢ (∫ (x : ℝ), fn f x * fn f x)⁻¹ * ∫ (x : ℝ), fn f x * fn f x ≤ 1
  exact inv_mul_le_one
theorem sfn_bd (s : ℕ) {g : ℝ → ℝ} (hg : ∀ x, |g x| ≤ 1) : |snorm s * ∫ x, sfn s x * g x| ≤ 1 := by
  unfold sfn snorm; generalize sl1 s / 3 = a; generalize sl2 s / 3 = b
  --> a b : ℕ  ⊢ |fnorm a * fnorm b * ∫ (x : ℝ), fn a x * fn b x * g x| ≤ 1
  rw [← integral_const_mul, ← Real.norm_eq_abs]
  --> ⊢ ‖∫ (a_1 : ℝ), fnorm a * fnorm b * (fn a a_1 * fn b a_1 * g a_1)‖ ≤ 1
  have i (a) := (int_fn a a).const_mul (fnorm a ^ 2 / 2)
  --> i : ∀ (a : ℕ), Integrable (fun x => fnorm a ^ 2 / 2 * (fn a x * fn a x)) volume
  refine (norm_integral_le_of_norm_le ((i a).add (i b)) (.of_forall fun x => ?_)).trans ?_
  --> x : ℝ
  --> ⊢ ‖fnorm a * fnorm b * (fn a x * fn b x * g x)‖ ≤ ((fun x => fnorm a ^ 2 / 2 * (fn a x * fn a x)) + fun x => fnorm b ^ 2 / 2 * (fn b x * fn b x)) x
  · rw [Real.norm_eq_abs, ← mul_assoc, abs_mul]
    --> ⊢ |fnorm a * fnorm b * (fn a x * fn b x)| * |g x| ≤ …
    refine (mul_le_of_le_one_right (abs_nonneg _) (hg x)).trans (abs_le.2 ⟨?_, ?_⟩) <;> simp only [Pi.add_apply]
    --> ⊢ -(fnorm a ^ 2 / 2 * (fn a x * fn a x) + fnorm b ^ 2 / 2 * (fn b x * fn b x)) ≤ …
    · nlinarith [sq_nonneg (fnorm a * fn a x + fnorm b * fn b x)]
    --> ⊢ … ≤ fnorm a ^ 2 / 2 * (fn a x * fn a x) + fnorm b ^ 2 / 2 * (fn b x * fn b x)
    · nlinarith [sq_nonneg (fnorm a * fn a x - fnorm b * fn b x)]
  --> ⊢ ∫ (x : ℝ), ((fun x => fnorm a ^ 2 / 2 * (fn a x * fn a x)) + fun x => fnorm b ^ 2 / 2 * (fn b x * fn b x)) x ≤ 1
  · rw [integral_add' (i a) (i b), integral_const_mul, integral_const_mul]; /-> ⊢ (fnorm a ^ 2 / 2 * ∫ (a_1 : ℝ), fn a a_1 * fn a a_1) + fnorm b ^ 2 / 2 * ∫ (a : ℝ), fn b a * fn b a ≤ 1 -/ linarith [fnorm_le a, fnorm_le b]
theorem i2_bd (a b : ℕ) {t : ℝ} (ht : 0 ≤ t) : |snorm a * snorm b * i2 a b t| ≤ 1 := by
  have := sfn_bd a fun x => sfn_bd b (g := fun y => exp (-t * (y - x) ^ 2)) fun y => by
    --> x y : ℝ  ⊢ |rexp (-t * (y - x) ^ 2)| ≤ 1
    rw [abs_exp, exp_le_one_iff]; /-> ⊢ -t * (y - x) ^ 2 ≤ 0 -/ nlinarith [sq_nonneg (y - x)]
  --> this : |snorm a * ∫ (x : ℝ), sfn a x * (snorm b * ∫ (x_1 : ℝ), sfn b x_1 * rexp (-t * (x_1 - x) ^ 2))| ≤ 1
  simp only [mul_left_comm _ (snorm b), integral_const_mul] at this
  --> this : |snorm b * (snorm a * ∫ (a_1 : ℝ), sfn a a_1 * ∫ (x : ℝ), sfn b x * rexp (-t * (x - a_1) ^ 2))| ≤ 1
  rwa [i2_eq a b ht, J2, mul_comm (snorm a), mul_assoc]

def dprim (b k e : ℕ) : Fn := fun x => pnorm b k * ∏ j : Fin 3, fn (pF b k e j) (x j)
def prim (b k : ℕ) : Fn := dprim b k 3
theorem trial_dprim (b k e) : Trial (dprim b k e) := by
  have h1 (a A i) (ha : 0 < a) : Trial (line a A i) := by
    have := (Trial.gaussian ((Proper.id (E := ℝ)).sub_const A) ha).tempered_mul (g := fun x => (x - A) ^ i) (by fun_prop)
    --> this : Trial fun x => (x - A) ^ i * rexp (-a * ‖x - A‖ ^ 2)
    simp only [Real.norm_eq_abs, sq_abs] at this; /-> this : Trial fun x => (x - A) ^ i * rexp (-a * (x - A) ^ 2) -/ exact this
  have h2 (f) : Trial (fn f) := Trial.sum _ fun _ _ => (Trial.sum _ fun _ _ => (h1 _ _ _ (fa_pos f)).const_mul _).const_mul _
  exact ((Trial.prod fun j : Fin 3 => h2 (pF b k e j)).comp (Proper.equiv (EuclideanSpace.equiv (Fin 3) ℝ))).const_mul _
theorem trial_prim (b k) : Trial (prim b k) := trial_dprim ..
theorem rapid_prim (b k) : Rapid (prim b k) := (trial_prim ..).rapid
theorem fn_deriv (f : ℕ) : ∃ d : ℝ → ℝ, ∀ x, HasDerivAt (fn (2 * f)) (d x) x ∧ HasDerivAt d (fn (2 * f + 1) x) x := by
  refine ⟨fun x => ∑ m ∈ range (fcnt (2 * f)), fco (2 * f) m * line' (fa (2 * f)) (fA (2 * f) m) (fl (2 * f)) x, fun x => ⟨?_, ?_⟩⟩
  --> x : ℝ
  --> ⊢ HasDerivAt (fn (2 * f)) ((fun x => ∑ m ∈ range (fcnt (2 * f)), fco (2 * f) m * line' (fa (2 * f)) (fA (2 * f) m) (fl (2 * f)) x) x) x
  · refine HasDerivAt.fun_sum fun m _ => ?_
    --> m : ℕ;  x✝ : m ∈ range (fcnt (2 * f))
    --> ⊢ HasDerivAt (fnm (2 * f) m) (fco (2 * f) m * line' (fa (2 * f)) (fA (2 * f) m) (fl (2 * f)) x) x
    unfold fnm; /-> ⊢ HasDerivAt (fun x => fco (2 * f) m * ∑ e ∈ range (1 + 2 * (2 * f % 2)), fdc (2 * f) e * line (fa (2 * f)) (fA (2 * f) m) (fL (2 * f) - 2 * e) x) … x -/ simpa [fdc, fL] using (hasDerivAt_line x).const_mul (fco (2 * f) m)
  --> x : ℝ
  --> ⊢ HasDerivAt (fun x => ∑ m ∈ range (fcnt (2 * f)), fco (2 * f) m * line' (fa (2 * f)) (fA (2 * f) m) (fl (2 * f)) x) (fn (2 * f + 1) x) x
  · have e : (2 * f + 1) / 16 = 2 * f / 16 := by omega
    have el : fl (2 * f + 1) = fl (2 * f) := by unfold fl; /-> ⊢ (2 * f + 1) / 2 % 8 = 2 * f / 2 % 8 -/ omega
    rw [fn, show fcnt (2 * f + 1) = fcnt (2 * f) by simp only [fcnt, e]]
    --> ⊢ HasDerivAt … (∑ m ∈ range (fcnt (2 * f)), fnm (2 * f + 1) m x) x
    refine HasDerivAt.fun_sum fun m _ => ?_
    --> m : ℕ;  x✝ : m ∈ range (fcnt (2 * f))
    --> ⊢ HasDerivAt (fun x => fco (2 * f) m * line' (fa (2 * f)) (fA (2 * f) m) (fl (2 * f)) x) (fnm (2 * f + 1) m x) x
    refine ((((hasDerivAt_line x).const_mul _).sub ((hasDerivAt_line x).const_mul _)).const_mul _).congr_deriv ?_
    --> ⊢ fco (2 * f) m * (↑(fl (2 * f)) * line' (fa (2 * f)) (fA (2 * f) m) (fl (2 * f) - 1) x - 2 * fa (2 * f) * line' (fa (2 * f)) (fA (2 * f) m) (fl (2 * f) + 1) x) = fnm (2 * f + 1) m x
    simp only [fnm, show (2 * f + 1) % 2 = 1 by omega, fL, fdc, show fco (2 * f + 1) m = fco (2 * f) m by simp only [fco, e, el], el,
      show fa (2 * f + 1) = fa (2 * f) by simp only [fa, e], show fA (2 * f + 1) m = fA (2 * f) m by simp only [fA, e]]
    --> ⊢ … = fco (2 * f) m * ∑ x_1 ∈ range (1 + 2 * 1), (if 1 = 0 then 1 else if x_1 = 0 then 4 * fa (2 * f) ^ 2 else if x_1 = 1 then -2 * fa (2 * f) * (2 * ↑(fl (2 * f)) + 1) else ↑(fl (2 * f)) * (↑(fl (2 * f)) - 1)) * line (fa (2 * f)) (fA (2 * f) m) (fl (2 * f) + 2 * 1 - 2 * x_1) x
    congr 1
    --> ⊢ ↑(fl (2 * f)) * line' (fa (2 * f)) (fA (2 * f) m) (fl (2 * f) - 1) x - 2 * fa (2 * f) * line' (fa (2 * f)) (fA (2 * f) m) (fl (2 * f) + 1) x = ∑ x_1 ∈ range (1 + 2 * 1), (if 1 = 0 then 1 else if x_1 = 0 then 4 * fa (2 * f) ^ 2 else if x_1 = 1 then -2 * fa (2 * f) * (2 * ↑(fl (2 * f)) + 1) else ↑(fl (2 * f)) * (↑(fl (2 * f)) - 1)) * line (fa (2 * f)) (fA (2 * f) m) (fl (2 * f) + 2 * 1 - 2 * x_1) x
    rcases fl (2 * f) with _ | _ | l <;> simp [sum_range_succ, line'] <;> ring
theorem pd2_prim (b k : ℕ) (e : Fin 3) : pd (unit e) (pd (unit e) (prim b k)) = dprim b k e := by
  choose d hd using fn_deriv
  --> d : ℕ → ℝ → ℝ
  --> hd : ∀ (f : ℕ) (x : ℝ), HasDerivAt (fn (2 * f)) (d f x) x ∧ HasDerivAt (d f) (fn (2 * f + 1) x) x
  have p3 (j : Fin 3) : pF b k 3 j = 2 * dpf b k j := by simp [pF]; /-> ⊢ ¬3 = ↑j -/ omega
  have : pd (unit e) (prim b k) = fun x => pnorm b k * ∏ j : Fin 3, (if j = e then d (dpf b k j) else fn (2 * dpf b k j)) (x j) := by
    ext x; unfold prim dprim; simp only [p3]
    --> x : Space
    --> ⊢ pd (unit e) (fun x => pnorm b k * ∏ x_1, fn (2 * dpf b k ↑x_1) (x.ofLp x_1)) x = pnorm b k * ∏ x_1, (if x_1 = e then d (dpf b k ↑x_1) else fn (2 * dpf b k ↑x_1)) (x.ofLp x_1)
    rw [pd_const_mul, pd_prod_coord (f := fun j => fn (2 * dpf b k j)) fun j x => (hd _ x).1]; /-> ⊢ (pnorm b k * ∏ j, if j = e then d (dpf b k ↑j) (x.ofLp j) else fn (2 * dpf b k ↑j) (x.ofLp j)) = … -/ simp only [ite_apply]
  ext x
  --> x : Space  ⊢ pd (unit e) (pd (unit e) (prim b k)) x = dprim b k (↑e) x
  rw [this, pd_const_mul, pd_prod_coord (f := fun j => if j = e then d (dpf b k j) else fn (2 * dpf b k j))
    (f' := fun j => if j = e then fn (2 * dpf b k j + 1) else d (dpf b k j)) fun j x => by
      --> j : Fin 3;  x : ℝ
      --> ⊢ HasDerivAt (if j = e then d (dpf b k ↑j) else fn (2 * dpf b k ↑j)) ((if j = e then fn (2 * dpf b k ↑j + 1) else d (dpf b k ↑j)) x) x
      split_ifs; exacts [(hd _ x).2, (hd _ x).1], dprim]
  --> ⊢ (pnorm b k * ∏ j, if j = e then (if j = e then fn (2 * dpf b k ↑j + 1) else d (dpf b k ↑j)) (x.ofLp j) else (if j = e then d (dpf b k ↑j) else fn (2 * dpf b k ↑j)) (x.ofLp j)) = pnorm b k * ∏ j, fn (pF b k ↑e ↑j) (x.ofLp j)
  congr 1; refine prod_congr rfl fun j _ => ?_
  --> j : Fin 3;  x✝ : j ∈ univ  ⊢ (if j = e then … else …) = fn (pF b k ↑e ↑j) (x.ofLp j)
  by_cases h : j = e
  --> h : j = e
  · simp [h, pF]
  --> h : ¬j = e
  · simp [h, pF, Fin.val_inj, Ne.symm h]
theorem smooth_prim (b k) : ContDiff ℝ 2 (prim b k) := by
  unfold prim dprim fn fnm line; simp only [Fin.prod_univ_three]; fun_prop
theorem par_prim {b k p : ℕ} (h : fpar (2 * dpf b k 2) = p % 2) : Par p (prim b k) := by
  have ln (a A l x) : line a A l (-x) = sgn l * line a (-A) l x := by
    simp only [line, sgn, ← mul_assoc, ← mul_pow]; /-> ⊢ (-x - A) ^ l * rexp (-a * (-x - A) ^ 2) = (-1 * (x - -A)) ^ l * rexp (-a * (x - -A) ^ 2) -/ congr 2 <;> ring
  have : ∀ z, fn (2 * dpf b k 2) (-z) = sgn p * fn (2 * dpf b k 2) z := by
    intro z; generalize dpf b k 2 = f at h
    --> z : ℝ;  f : ℕ;  h : fpar (2 * f) = p % 2  ⊢ fn (2 * f) (-z) = sgn p * fn (2 * f) z
    rw [← sgn_mod, ← h]; unfold fpar at h ⊢
    --> h : (if dbs (2 * f / 16) ≠ 0 then dbs (2 * f / 16) % 2 else if dbA (2 * f / 16) = 0 then fl (2 * f) % 2 else 2) = p % 2
    --> ⊢ fn (2 * f) (-z) = sgn (if dbs (2 * f / 16) ≠ 0 then dbs (2 * f / 16) % 2 else if dbA (2 * f / 16) = 0 then fl (2 * f) % 2 else 2) * fn (2 * f) z
    split_ifs at h ⊢ with a c
    --> a : dbs (2 * f / 16) ≠ 0;  h : dbs (2 * f / 16) % 2 = p % 2
    --> ⊢ fn (2 * f) (-z) = sgn (dbs (2 * f / 16) % 2) * fn (2 * f) z
    · simp [fn, fnm, fcnt, a, sum_range_succ, fco, fA, fdc, fL, ln, sg_eq, sgn_add, sgn_mod]
      --> ⊢ sgn (fl (2 * f)) * line (fa (2 * f)) (-dbA (2 * f / 16)) (fl (2 * f)) z + sgn (dbs (2 * f / 16)) * sgn (fl (2 * f)) * (sgn (fl (2 * f)) * line (fa (2 * f)) (dbA (2 * f / 16)) (fl (2 * f)) z) = sgn (dbs (2 * f / 16)) * (line (fa (2 * f)) (dbA (2 * f / 16)) (fl (2 * f)) z + sgn (dbs (2 * f / 16)) * sgn (fl (2 * f)) * line (fa (2 * f)) (-dbA (2 * f / 16)) (fl (2 * f)) z)
      simp only [sgn_eq]; /-> ⊢ (if fl (2 * f) % 2 = 0 then 1 else -1) * … + ((if dbs (2 * f / 16) % 2 = 0 then 1 else -1) * if fl (2 * f) % 2 = 0 then 1 else -1) * ((if fl (2 * f) % 2 = 0 then 1 else -1) * …) = (if dbs (2 * f / 16) % 2 = 0 then 1 else -1) * (… + ((if dbs (2 * f / 16) % 2 = 0 then 1 else -1) * if fl (2 * f) % 2 = 0 then 1 else -1) * …) -/ split_ifs <;> ring
    --> a : ¬dbs (2 * f / 16) ≠ 0;  c : dbA (2 * f / 16) = 0;  h : fl (2 * f) % 2 = p % 2
    --> ⊢ fn (2 * f) (-z) = sgn (fl (2 * f) % 2) * fn (2 * f) z
    · rw [not_not] at a; /-> a : dbs (2 * f / 16) = 0 -/ simp [fn, fnm, fcnt, a, c, fco, fA, fdc, fL, ln, sgn_mod]
    --> a : ¬dbs (2 * f / 16) ≠ 0;  c : ¬dbA (2 * f / 16) = 0;  h : 2 = p % 2
    --> ⊢ fn (2 * f) (-z) = sgn 2 * fn (2 * f) z
    · omega
  intro x; simp [prim, dprim, Fin.prod_univ_three, rf_apply, pF, this]; /-> x : Space  ⊢ pnorm b k * (fn (2 * dpf b k 0) (x.ofLp 0) * fn (2 * dpf b k 1) (x.ofLp 1) * (sgn p * fn (2 * dpf b k 2) (x.ofLp 2))) = sgn p * (pnorm b k * (fn (2 * dpf b k 0) (x.ofLp 0) * fn (2 * dpf b k 1) (x.ofLp 1) * fn (2 * dpf b k 2) (x.ofLp 2))) -/ ring
def pslot (b k e c l d j : ℕ) : ℕ := slot (pF b k e j) (pF c l d j) j
theorem dprim_mul (b k e c l d x) : dprim b k e x * dprim c l d x = pnorm b k * pnorm c l * ∏ j : Fin 3, sfn (pslot b k e c l d j) (x j) := by
  simp only [pslot, (slot_spec _ _ (Fin.is_lt _)).1, prod_mul_distrib, dprim]; /-> ⊢ (pnorm b k * ∏ x_1, fn (pF b k e ↑x_1) (x.ofLp x_1)) * (pnorm c l * ∏ x_1, fn (pF c l d ↑x_1) (x.ofLp x_1)) = pnorm b k * pnorm c l * ((∏ x_1, fn (pF b k e ↑x_1) (x.ofLp x_1)) * ∏ x_1, fn (pF c l d ↑x_1) (x.ofLp x_1)) -/ ring
end Y
end
end

-- Module Rad
def Rad.Facts : Prop :=
  (((0 : ℝ) < (Numerics.«deH»)) ∧ (((0 : ℝ) < (Numerics.«deU»)) ∧ (∀ «i» : ℕ, «i» < (Numerics.«rn» (12 : ℕ)) → ((0 : ℝ) ≤ (Numerics.«rc» (12 : ℕ) «i»))))) ∧
  (∀ «i» : ℕ, «i» < (24000 : ℕ) → (∀ «a» : ℕ, «a» < (3 : ℕ) → ((-(Numerics.«dB» «a»)) ≤ (Numerics.«lowy» … (the rest restates the numerics in Lean)
section
noncomputable section
namespace Y
open QM Numerics Real
open Finset hiding val
def Rf (s : ℕ) (r : ℝ) : ℝ := ∑ i ∈ range (rn s), rc s i * exp (-ra s i * r ^ 2)
theorem qa_pos (z) : 0 < qa z := lt_max_of_lt_right (by norm_num)
theorem ra_nn (s i) : 0 ≤ ra s i := by have := qa_pos (s - 16); unfold ra; /-> this : 0 < qa (s - 16)  ⊢ 0 ≤ if s < 16 then |dra s i| else qa (s - 16) * |dra 12 i| / (qa (s - 16) + |dra 12 i|) -/ split_ifs <;> positivity
@[fun_prop] theorem cont_Rf (s) : Continuous (Rf s) := by unfold Rf; /-> ⊢ Continuous fun r => ∑ i ∈ range (rn s), rc s i * rexp (-ra s i * r ^ 2) -/ fun_prop
@[fun_prop] theorem slow_Rf (s) : Slow (Rf s) := Slow.sum _ fun i _ => by
  --> ⊢ Slow fun x => rc s i * rexp (-ra s i * x ^ 2)
  simpa using (Tempered.gaussian (Tempered.id (E := ℝ)) (ra_nn s i)).slow.const_mul (rc s i)
theorem min_bel (r s m) : Minorant r 3 (fun x => m * Rf s x) (bel s m) := by
  unfold bel; by_cases h : m = 0
  --> h : m = 0
  --> ⊢ Minorant r 3 (fun x => m * Rf s x) fun r R k => if m = 0 then 0 else ∑ i ∈ range (rn s), qm_below_gaussian (m * rc s i) (ra s i) 3 r R k
  · simp [h, Minorant]
  --> h : ¬m = 0
  --> ⊢ Minorant r 3 (fun x => m * Rf s x) fun r R k => if m = 0 then 0 else ∑ i ∈ range (rn s), qm_below_gaussian (m * rc s i) (ra s i) 3 r R k
  simp only [h, if_false, Rf, mul_sum, ← mul_assoc]; /-> ⊢ Minorant r 3 (fun x => ∑ x_1 ∈ range (rn s), m * rc s x_1 * rexp (-ra s x_1 * x ^ 2)) fun r R k => … -/ exact .sum fun i _ => minorant_gaussian _ (ra_nn s i)
def Cell (r R x : ℝ) : Prop := 0 ≤ r ∧ 0 < x ∧ r ≤ x ∧ (r < R → x ≤ R)
variable {r R x : ℝ}
theorem Cell.le (c : Cell r R x) {f P} (h : Minorant r 3 f P) : P r R 0 + ∑ k ∈ range 3, min 0 (P r R (k + 1)) ≤ f x := by
  obtain ⟨a, b, c, d⟩ := c
  --> a : 0 ≤ r;  b : 0 < x;  c : r ≤ x;  d : r < R → x ≤ R
  refine le_trans ?_ (h r R x a le_rfl b c d)
  --> ⊢ … ≤ ∑ k ∈ range (3 + 1), P r R k * (if r < R then (x ^ 2 - r ^ 2) / (R ^ 2 - r ^ 2) else 0) ^ k
  have : (if r < R then (x ^ 2 - r ^ 2) / (R ^ 2 - r ^ 2) else 0) ∈ Set.Icc (0 : ℝ) 1 := by
    split_ifs with e
    --> e : r < R  ⊢ (x ^ 2 - r ^ 2) / (R ^ 2 - r ^ 2) ∈ Set.Icc 0 1
    · have := d e; /-> this : x ≤ R -/ exact ⟨div_nonneg (by nlinarith) (by nlinarith), div_le_one_of_le₀ (by nlinarith) (by nlinarith)⟩
    --> e : ¬r < R  ⊢ 0 ∈ Set.Icc 0 1
    · simp
  generalize (if r < R then _ else (0 : ℝ)) = t at this
  --> t : ℝ;  this : t ∈ Set.Icc 0 1
  --> ⊢ P r R 0 + ∑ k ∈ range 3, min 0 (P r R (k + 1)) ≤ ∑ k ∈ range (3 + 1), P r R k * t ^ k
  rw [sum_range_succ' _ 3, add_comm, pow_zero, mul_one]; gcongr with k
  --> k : ℕ;  a✝ : k ∈ range 3  ⊢ min 0 (P r R (k + 1)) ≤ P r R (k + 1) * t ^ (k + 1)
  nlinarith [pow_nonneg this.1 (k + 1), pow_le_one₀ (n := k + 1) this.1 this.2, min_le_left 0 (P r R (k + 1)), min_le_right 0 (P r R (k + 1))]
theorem Cell.l1 (c : Cell r R x) (s m) : low1 s m r R ≤ m * Rf s x := c.le (min_bel _ _ _)
theorem Cell.ly (c : Cell r R x) {y z : ℝ} (h : 0 < y ∨ y = 0 ∧ 0 ≤ z) {s1 m1 s2 s3 s4 m2} :
    lowy y z s1 m1 s2 s3 s4 m2 r R ≤ y / x ^ 2 + z * yuk x + m1 * Rf s1 x + m2 * (Rf s2 x + Rf s3 x + Rf s4 x) := by
  have L (z') (h' : 0 ≤ z → 0 ≤ z') : low y z' s1 m1 s2 s3 s4 m2 r R ≤ y / x ^ 2 + z' / x + m1 * Rf s1 x + m2 * Rf s2 x + m2 * Rf s3 x + m2 * Rf s4 x :=
    c.le (((((minorant_poles y z' (h.imp id (.imp id h'))).add (min_bel r s1 m1)).add (min_bel r s2 m2)).add (min_bel r s3 m2)).add (min_bel r s4 m2))
  obtain ⟨a, b, c, d⟩ := c
  --> a : 0 ≤ r;  b : 0 < x;  c : r ≤ x;  d : r < R → x ≤ R
  unfold lowy; extract_lets e
  --> e : ℝ
  --> ⊢ (if r < R then low y (z * e * (1 + 0.13 * r) + min z 0 * e * (0.13 * (R - r)) ^ 2) s1 m1 s2 s3 s4 m2 r R - z * e * 0.13 else low y (min z 0 * e) s1 m1 s2 s3 s4 m2 r R) ≤ …
  have e0 : 0 < e := exp_pos _
  obtain ⟨t, ht⟩ : ∃ t, t = 0.13 * (x - r) := ⟨_, rfl⟩
  have t0 : 0 ≤ t := by linarith
  have hy : z * yuk x = e * (z * exp (-t)) / x := by
    rw [yuk, show -0.13 * x = -0.13 * r + -t by linarith, exp_add]; simp only [e]; /-> ⊢ z * (rexp (-0.13 * r) * rexp (-t) / x) = rexp (-0.13 * r) * (z * rexp (-t)) / x -/ ring
  have l := add_one_le_exp (-t); have p := exp_pos (-t)
  --> l : -t + 1 ≤ rexp (-t);  p : 0 < rexp (-t)
  have u : exp (-t) * (t + 1) ≤ 1 := by rw [exp_neg, inv_mul_le_one₀ (exp_pos _)]; /-> ⊢ t + 1 ≤ rexp t -/ exact add_one_le_exp t
  split_ifs with f
  --> f : r < R
  --> ⊢ low y (z * e * (1 + 0.13 * r) + min z 0 * e * (0.13 * (R - r)) ^ 2) s1 m1 s2 s3 s4 m2 r R - z * e * 0.13 ≤ y / x ^ 2 + z * yuk x + m1 * Rf s1 x + m2 * (Rf s2 x + Rf s3 x + Rf s4 x)
  · have h1 := L (z * e * (1 + 0.13 * r) + min z 0 * e * (0.13 * (R - r)) ^ 2) fun h => by rw [min_eq_right h]; /-> h : 0 ≤ z  ⊢ 0 ≤ z * e * (1 + 0.13 * r) + 0 * e * (0.13 * (R - r)) ^ 2 -/ positivity
    --> h1 : low y (z * e * (1 + 0.13 * r) + min z 0 * e * (0.13 * (R - r)) ^ 2) s1 m1 s2 s3 s4 m2 r R ≤ y / x ^ 2 + (z * e * (1 + 0.13 * r) + min z 0 * e * (0.13 * (R - r)) ^ 2) / x + m1 * Rf s1 x + m2 * Rf s2 x + m2 * Rf s3 x + m2 * Rf s4 x
    have u2 : exp (-t) ≤ 1 - t + t ^ 2 := le_of_mul_le_mul_right (a := t + 1) (by nlinarith [pow_nonneg t0 3]) (by linarith)
    have u3 : t ^ 2 ≤ (0.13 * (R - r)) ^ 2 := by gcongr; /-> ⊢ t ≤ 0.13 * (R - r) -/ linarith [d f]
    have : z * (1 - t) + min z 0 * (0.13 * (R - r)) ^ 2 ≤ z * exp (-t) := by
      rcases le_total z 0 with g | g
      --> g : z ≤ 0
      · rw [min_eq_left g, ← mul_add]; /-> ⊢ z * (1 - t + (0.13 * (R - r)) ^ 2) ≤ z * rexp (-t) -/ exact mul_le_mul_of_nonpos_left (by linarith) g
      --> g : 0 ≤ z
      · rw [min_eq_right g, zero_mul, add_zero]; gcongr; /-> ⊢ 1 - t ≤ rexp (-t) -/ linarith
    have h2 := div_le_div_of_nonneg_right (mul_le_mul_of_nonneg_left this e0.le) b.le
    --> h2 : e * (z * (1 - t) + min z 0 * (0.13 * (R - r)) ^ 2) / x ≤ e * (z * rexp (-t)) / x
    have : e * (z * (1 - t) + min z 0 * (0.13 * (R - r)) ^ 2) / x = (z * e * (1 + 0.13 * r) + min z 0 * e * (0.13 * (R - r)) ^ 2) / x - z * e * 0.13 := by
      rw [ht]; field_simp; /-> ⊢ z * (1 - 0.13 * (x - r)) + 0.13 ^ 2 * min z 0 * (R - r) ^ 2 = z * (1 + 0.13 * r) + 0.13 ^ 2 * min z 0 * (R - r) ^ 2 - z * 0.13 * x -/ ring
    linarith
  --> f : ¬r < R
  --> ⊢ low y (min z 0 * e) s1 m1 s2 s3 s4 m2 r R ≤ y / x ^ 2 + z * yuk x + m1 * Rf s1 x + m2 * (Rf s2 x + Rf s3 x + Rf s4 x)
  · have h1 := L (min z 0 * e) fun h => by rw [min_eq_right h]; /-> h : 0 ≤ z  ⊢ 0 ≤ 0 * e -/ positivity
    --> h1 : low y (min z 0 * e) s1 m1 s2 s3 s4 m2 r R ≤ y / x ^ 2 + min z 0 * e / x + m1 * Rf s1 x + m2 * Rf s2 x + m2 * Rf s3 x + m2 * Rf s4 x
    have : min z 0 ≤ z * exp (-t) := by
      have : exp (-t) ≤ 1 := exp_le_one_iff.2 (by linarith)
      nlinarith [min_le_left z 0, min_le_right z 0]
    have h2 := div_le_div_of_nonneg_right (mul_le_mul_of_nonneg_left this e0.le) b.le
    --> h2 : e * min z 0 / x ≤ e * (z * rexp (-t)) / x
    rw [mul_comm e] at h2; /-> h2 : min z 0 * e / x ≤ e * (z * rexp (-t)) / x -/ linarith
theorem geo_cell (a b : ℝ) (n : ℕ) (hx : 0 < x) : ∃ i < n + 1, Cell (geo a b (n + 1) i) (geo a b (n + 1) (i + 1)) x := by
  by_contra! h
  --> h : ∀ i < n + 1, ¬Cell (geo a b (n + 1) i) (geo a b (n + 1) (i + 1)) x  ⊢ False
  have nn (i) : 0 ≤ geo a b (n + 1) i := by unfold geo; /-> ⊢ 0 ≤ if i = 0 ∨ i = n + 1 then 0 else rexp (a + (b - a) * ↑i / ↑(n + 1)) -/ split_ifs <;> positivity
  have : ∀ i < n + 1, geo a b (n + 1) i ≤ x := fun i => by
    --> i : ℕ  ⊢ i < n + 1 → geo a b (n + 1) i ≤ x
    induction i with
    --> ⊢ 0 < n + 1 → geo a b (n + 1) 0 ≤ x
    | zero => simp [geo, hx.le]
    --> ih : i < n + 1 → geo a b (n + 1) i ≤ x  ⊢ i + 1 < n + 1 → geo a b (n + 1) (i + 1) ≤ x
    | succ i ih => intro hi; by_contra! k; /-> hi : i + 1 < n + 1;  k : x < geo a b (n + 1) (i + 1)  ⊢ False -/ exact h i (by omega) ⟨nn i, hx, ih (by omega), fun _ => k.le⟩
  exact h n (by omega) ⟨nn n, hx, this n (by omega), fun k => by simpa [geo] using (nn n).trans_lt k⟩
theorem ZZ_pos (a) : 0 < ZZ a := by unfold ZZ; /-> ⊢ 0 < if a = 0 then 7 else if a = 1 then 4 else 3 -/ split_ifs <;> norm_num
theorem pw_low (F : Rad.Facts) {a} (ha : a < 3) (hx : 0 < x) : Rf a x - Rf (4 + a) x - deH / x ^ 2 - dB a ≤
    -ZZ a * yuk x + Rf (16 + 2 * a) x + Rf (16 + (2 * a + 1)) x := by
  obtain ⟨i, hi, c⟩ := geo_cell (-21) 5.5 23999 hx
  --> i : ℕ;  hi : i < 23999 + 1
  --> c : Cell (geo (-21) 5.5 (23999 + 1) i) (geo (-21) 5.5 (23999 + 1) (i + 1)) x
  linarith [(F.2.1 i hi a ha).trans (c.ly (.inl F.1.1))]
theorem pw_up (F : Rad.Facts) {a} (ha : a < 3) (hx : 0 < x) : -ZZ a * yuk x ≤ Rf (8 + a) x + dB (3 + a) := by
  obtain ⟨i, hi, c⟩ := geo_cell (-21) 5.5 23999 hx
  --> i : ℕ;  hi : i < 23999 + 1
  --> c : Cell (geo (-21) 5.5 (23999 + 1) i) (geo (-21) 5.5 (23999 + 1) (i + 1)) x
  linarith [(F.2.2.1 i hi a ha).trans (c.ly (.inr ⟨rfl, (ZZ_pos a).le⟩)), zero_div (x ^ 2)]
theorem pw_U (F : Rad.Facts) (hx : 0 < x) : yuk x ≤ Rf 14 x + dU0 + deU / x ^ 2 := by
  obtain ⟨i, hi, c⟩ := geo_cell (-21) 5.5 23999 hx
  --> i : ℕ;  hi : i < 23999 + 1
  --> c : Cell (geo (-21) 5.5 (23999 + 1) i) (geo (-21) 5.5 (23999 + 1) (i + 1)) x
  linarith [(F.2.2.2.1 i hi).trans (c.ly (.inl F.1.2.1))]
theorem pw_W (F : Rad.Facts) (hx : 0 < x) : 0.0001 ≤ dW0 + Rf 13 x ∧ Rf 12 x - ddl + 1 / (dW0 + Rf 13 x) ≤ yuk x := by
  obtain ⟨i, hi, c⟩ := geo_cell (-7) 5 299999 hx
  --> i : ℕ;  hi : i < 299999 + 1;  c : Cell (geo (-7) 5 (299999 + 1) i) (geo (-7) 5 (299999 + 1) (i + 1)) x
  change Cell (g2 i) (g2 (i + 1)) x at c
  obtain ⟨a, b⟩ := le_min_iff.1 (F.2.2.2.2.1.2 i hi)
  --> a : 0 ≤ Wlow (g2 i) (g2 (i + 1)) - 1e-4
  --> b : 0 ≤ lowy 0 1 12 (-1) 0 0 0 0 (g2 i) (g2 (i + 1)) + ddl - 1 / Wlow (g2 i) (g2 (i + 1))
  have h : Wlow (g2 i) (g2 (i + 1)) ≤ dW0 + Rf 13 x := by unfold Wlow; /-> ⊢ dW0 + low1 13 1 (g2 i) (g2 (i + 1)) ≤ dW0 + Rf 13 x -/ linarith [c.l1 13 1]
  have := one_div_le_one_div_of_le (by linarith) h
  --> this : 1 / (dW0 + Rf 13 x) ≤ 1 / Wlow (g2 i) (g2 (i + 1))
  constructor <;> linarith [@Cell.ly _ _ _ c 0 1 (by simp) 12 (-1) 0 0 0 0, zero_div (x ^ 2)]

theorem ric_cell {v u : ℝ → ℝ} (hv : Continuous v) (hu : Test u) {l : ℕ} {v0 a b : ℝ} (h0 : 0 ≤ r) (h : r < R)
    (hl : ∀ x ∈ Set.Ioo r R, v0 ≤ v x) (hr : 0 ≤ ric l v0 r R a b) :
    R * b * u R ^ 2 / 2 - r * a * u r ^ 2 / 2 ≤ ∫ x in r..R, (x ^ 2 * deriv u x ^ 2 + l * (l + 1) * u x ^ 2) / 2 + x ^ 2 * v x * u x ^ 2 := by
  have c1 := hu.continuous; have c2 := hu.smooth.continuous_deriv (by simp)
  --> c1 : Continuous u;  c2 : Continuous (deriv u)
  unfold ric at hr
  --> hr : 0 ≤ ↑l * (↑l + 1) + 2 * min (r ^ 2 * v0) (R ^ 2 * v0) - max (a + a ^ 2) (b + b ^ 2) - max (r * ((b - a) / (R - r))) (R * ((b - a) / (R - r)))
  have hb : b = a + (b - a) / (R - r) * (R - r) := by rw [div_mul_cancel₀ _ (by linarith)]; /-> ⊢ b = a + (b - a) -/ ring
  generalize (b - a) / (R - r) = s at hr hb
  --> s : ℝ
  --> hr : 0 ≤ ↑l * (↑l + 1) + 2 * min (r ^ 2 * v0) (R ^ 2 * v0) - max (a + a ^ 2) (b + b ^ 2) - max (r * s) (R * s)
  --> hb : b = a + s * (R - r)
  have d (x) : HasDerivAt (fun x => x * (a + s * (x - r)) * u x ^ 2 / 2)
      ((a + s * (x - r) + x * s) * u x ^ 2 / 2 + x * (a + s * (x - r)) * u x * deriv u x) x :=
    ((((hasDerivAt_id' x).fun_mul ((((hasDerivAt_id' x).sub_const r).const_mul s).const_add a)).fun_mul
      ((hu.differentiable x).hasDerivAt.fun_pow 2)).div_const 2).congr_deriv (by simp; /-> x : ℝ  ⊢ ((a + s * (x - r) + x * s) * u x ^ 2 + x * (a + s * (x - r)) * (2 * u x * deriv u x)) / 2 = (a + s * (x - r) + x * s) * u x ^ 2 / 2 + x * (a + s * (x - r)) * u x * deriv u x -/ ring)
  have e := intervalIntegral.integral_eq_sub_of_hasDerivAt (a := r) (b := R) (fun x _ => d x) (Continuous.intervalIntegrable (by fun_prop) _ _)
  --> e : ∫ (y : ℝ) in r..R, (a + s * (y - r) + y * s) * u y ^ 2 / 2 + y * (a + s * (y - r)) * u y * deriv u y = R * (a + s * (R - r)) * u R ^ 2 / 2 - r * (a + s * (r - r)) * u r ^ 2 / 2
  rw [← hb, sub_self, mul_zero, add_zero] at e
  --> e : … = R * b * u R ^ 2 / 2 - r * a * u r ^ 2 / 2
  rw [← e]; refine intervalIntegral.integral_mono_on_of_le_Ioo h.le (Continuous.intervalIntegrable (by fun_prop) _ _) (Continuous.intervalIntegrable (by fun_prop) _ _) fun x hx => ?_
  --> x : ℝ;  hx : x ∈ Set.Ioo r R
  --> ⊢ (a + s * (x - r) + x * s) * u x ^ 2 / 2 + x * (a + s * (x - r)) * u x * deriv u x ≤ …
  have k1 := mul_le_mul_of_nonneg_left (hl x hx) (sq_nonneg x)
  --> k1 : x ^ 2 * v0 ≤ x ^ 2 * v x
  obtain ⟨x1, x2⟩ := hx
  --> x1 : r < x;  x2 : x < R
  have k2 : min (r ^ 2 * v0) (R ^ 2 * v0) ≤ x ^ 2 * v0 := by
    rcases le_total 0 v0 with g | g
    --> g : 0 ≤ v0
    · exact min_le_of_left_le (by gcongr)
    --> g : v0 ≤ 0
    · exact min_le_of_right_le (mul_le_mul_of_nonpos_right (by gcongr; linarith) g)
  have k3 : x * s ≤ max (r * s) (R * s) := by
    rcases le_total 0 s with g | g
    --> g : 0 ≤ s
    · exact le_max_of_le_right (by gcongr)
    --> g : s ≤ 0
    · exact le_max_of_le_left (mul_le_mul_of_nonpos_right x1.le g)
  have k4 : (a + s * (x - r)) + (a + s * (x - r)) ^ 2 ≤ max (a + a ^ 2) (b + b ^ 2) := by
    have p := mul_le_mul_of_nonneg_left (le_max_left (a + a ^ 2) (b + b ^ 2)) (sub_pos.2 x2).le
    --> p : (R - x) * (a + a ^ 2) ≤ (R - x) * max (a + a ^ 2) (b + b ^ 2)
    have q := mul_le_mul_of_nonneg_left (le_max_right (a + a ^ 2) (b + b ^ 2)) (sub_pos.2 x1).le
    --> q : (x - r) * (b + b ^ 2) ≤ (x - r) * max (a + a ^ 2) (b + b ^ 2)
    generalize max (a + a ^ 2) (b + b ^ 2) = m at p q
    --> m : ℝ;  p : (R - x) * (a + a ^ 2) ≤ (R - x) * m;  q : (x - r) * (b + b ^ 2) ≤ (x - r) * m
    --> ⊢ a + s * (x - r) + (a + s * (x - r)) ^ 2 ≤ m
    refine le_of_mul_le_mul_left ?_ (sub_pos.2 h); rw [hb] at q
    --> q : (x - r) * (a + s * (R - r) + (a + s * (R - r)) ^ 2) ≤ (x - r) * m
    --> ⊢ (R - r) * (a + s * (x - r) + (a + s * (x - r)) ^ 2) ≤ (R - r) * m
    linarith only [p, q, mul_nonneg (sq_nonneg s) (mul_pos (sub_pos.2 h) (mul_pos (sub_pos.2 x1) (sub_pos.2 x2))).le]
  generalize a + s * (x - r) = y at k4
  --> y : ℝ;  k4 : y + y ^ 2 ≤ max (a + a ^ 2) (b + b ^ 2)
  --> ⊢ (y + x * s) * u x ^ 2 / 2 + x * y * u x * deriv u x ≤ …
  have : 0 ≤ l * (l + 1) + 2 * (x ^ 2 * v x) - y - y ^ 2 - x * s := by linarith
  linarith only [mul_nonneg this (sq_nonneg (u x)), sq_nonneg (x * deriv u x - y * u x)]
def vz (z : ℕ) (r : ℝ) : ℝ := (zm z * Rf (zs z) r + dkap z) / dth z
theorem rad_nonneg (F : Rad.Facts) {z l} (hz : z < 6) (hl : l < 7) {u : ℝ → ℝ} (hu : Test u)
    (h : ∀ k < dnd z l, u (dmesh (dni z l k)) = 0) : 0 ≤ radialEnergy (fun _ => 1) (vz z) l u := by
  obtain ⟨⟨m0, m1⟩, a, b, -⟩ := F.2.2.2.2.2
  --> m0 : dmesh 0 = 0;  m1 : ∀ i < dnm, dmesh i < dmesh (i + 1)
  --> a : ∀ z < 6, 0 < dth z ∧ dnd z 6 = 0 ∧ 0 ≤ low1 (zs z) (zm z) (dmesh dnm) 0 + dkap z
  --> b : ∀ z < 6, ∀ l < 7, 0 ≤ dys z l dnm ∧ ∀ i < dnm, 0 ≤ ric l (vlo z i) (dmesh i) (dmesh (i + 1)) (dys z l i) (ye z l i)
  obtain ⟨th, -, tl⟩ := a z hz; obtain ⟨y0, hr⟩ := b z hz l hl
  --> th : 0 < dth z;  tl : 0 ≤ low1 (zs z) (zm z) (dmesh dnm) 0 + dkap z;  y0 : 0 ≤ dys z l dnm
  --> hr : ∀ i < dnm, 0 ≤ ric l (vlo z i) (dmesh i) (dmesh (i + 1)) (dys z l i) (ye z l i)
  have c1 := hu.continuous; have c2 := hu.smooth.continuous_deriv (by simp)
  --> c1 : Continuous u;  c2 : Continuous (deriv u)
  have hv : Continuous (vz z) := by unfold vz; /-> ⊢ Continuous fun r => (zm z * Rf (zs z) r + dkap z) / dth z -/ fun_prop
  simp only [radialEnergy, one_mul]
  --> ⊢ 0 ≤ ∫ (r : ℝ) in Set.Ioi 0, (r ^ 2 * deriv u r ^ 2 + ↑l * (↑l + 1) * u r ^ 2) / 2 + r ^ 2 * vz z r * u r ^ 2
  set f := fun x : ℝ => (x ^ 2 * deriv u x ^ 2 + l * (l + 1) * u x ^ 2) / 2 + x ^ 2 * vz z x * u x ^ 2
  --> ⊢ 0 ≤ integral (volume.restrict (Set.Ioi 0)) f
  have fi : Integrable f := Continuous.integrable_of_hasCompactSupport (by fun_prop) <| hu.compact.mono' fun x hx => by
    --> x : ℝ;  hx : x ∈ Function.support f  ⊢ x ∈ tsupport u
    by_contra k; apply hx
    --> k : x ∉ tsupport u  ⊢ f x = 0
    simp [f, image_eq_zero_of_notMem_tsupport k, deriv_of_notMem_tsupport k]
  have key : ∀ i ≤ dnm, 0 ≤ dmesh i ∧ dmesh i * dys z l i * u (dmesh i) ^ 2 / 2 ≤ ∫ x in 0..dmesh i, f x := fun i => by
    --> i : ℕ
    --> ⊢ i ≤ dnm → 0 ≤ dmesh i ∧ dmesh i * dys z l i * u (dmesh i) ^ 2 / 2 ≤ ∫ (x : ℝ) in 0..dmesh i, f x
    induction i with
    --> ⊢ 0 ≤ dnm → 0 ≤ dmesh 0 ∧ dmesh 0 * dys z l 0 * u (dmesh 0) ^ 2 / 2 ≤ ∫ (x : ℝ) in 0..dmesh 0, f x
    | zero => simp [m0]
    | succ i ih =>
      --> ih : i ≤ dnm → 0 ≤ dmesh i ∧ dmesh i * dys z l i * u (dmesh i) ^ 2 / 2 ≤ ∫ (x : ℝ) in 0..dmesh i, f x
      --> ⊢ i + 1 ≤ dnm → 0 ≤ dmesh (i + 1) ∧ dmesh (i + 1) * dys z l (i + 1) * u (dmesh (i + 1)) ^ 2 / 2 ≤ ∫ (x : ℝ) in 0..dmesh (i + 1), f x
      intro hi; obtain ⟨p, q⟩ := ih (by omega)
      --> hi : i + 1 ≤ dnm;  p : 0 ≤ dmesh i
      --> q : dmesh i * dys z l i * u (dmesh i) ^ 2 / 2 ≤ ∫ (x : ℝ) in 0..dmesh i, f x
      refine ⟨p.trans (m1 i hi).le, ?_⟩
      --> ⊢ dmesh (i + 1) * dys z l (i + 1) * u (dmesh (i + 1)) ^ 2 / 2 ≤ ∫ (x : ℝ) in 0..dmesh (i + 1), f x
      have : _ ≤ ∫ x in _.._, f x := ric_cell hv hu p (m1 i hi) (fun x hx => by
        --> x : ℝ;  hx : x ∈ Set.Ioo (dmesh i) (dmesh (i + 1))  ⊢ vlo z i ≤ vz z x
        unfold vlo vz; gcongr; exact Cell.l1 ⟨p, p.trans_lt hx.1, hx.1.le, fun _ => hx.2.le⟩ _ _) (hr i hi)
      --> this : dmesh (i + 1) * ye z l i * u (dmesh (i + 1)) ^ 2 / 2 - dmesh i * dys z l i * u (dmesh i) ^ 2 / 2 ≤ ∫ (x : ℝ) in dmesh i..dmesh (i + 1), f x
      rw [← intervalIntegral.integral_add_adjacent_intervals (b := dmesh i) fi.intervalIntegrable fi.intervalIntegrable]
      --> ⊢ … ≤ (∫ (x : ℝ) in 0..dmesh i, f x) + ∫ (x : ℝ) in dmesh i..dmesh (i + 1), f x
      unfold ye at this; split_ifs at this with e
      --> e : (∑ k ∈ range (dnd z l), if dni z l k = i + 1 then 1 else 0) = 0
      --> this : dmesh (i + 1) * dys z l (i + 1) * u (dmesh (i + 1)) ^ 2 / 2 - … ≤ …
      · linarith
      --> e : ¬(∑ k ∈ range (dnd z l), if dni z l k = i + 1 then 1 else 0) = 0
      --> this : dmesh (i + 1) * -700 * u (dmesh (i + 1)) ^ 2 / 2 - … ≤ …
      obtain ⟨k, hk, e⟩ := exists_ne_zero_of_sum_ne_zero e
      --> k : ℕ;  hk : k ∈ range (dnd z l);  e : (if dni z l k = i + 1 then 1 else 0) ≠ 0
      have z0 := h k (mem_range.1 hk); rw [show dni z l k = i + 1 by simpa using e] at z0
      --> z0 : u (dmesh (i + 1)) = 0
      rw [z0] at this ⊢; /-> this : dmesh (i + 1) * -700 * 0 ^ 2 / 2 - … ≤ …  ⊢ dmesh (i + 1) * dys z l (i + 1) * 0 ^ 2 / 2 ≤ … -/ linarith
  obtain ⟨p, q⟩ := key _ le_rfl
  --> p : 0 ≤ dmesh dnm
  --> q : dmesh dnm * dys z l dnm * u (dmesh dnm) ^ 2 / 2 ≤ ∫ (x : ℝ) in 0..dmesh dnm, f x
  rw [← intervalIntegral.integral_interval_add_Ioi (b := dmesh dnm) fi.integrableOn fi.integrableOn]
  --> ⊢ 0 ≤ (∫ (x : ℝ) in 0..dmesh dnm, f x) + ∫ (x : ℝ) in Set.Ioi (dmesh dnm), f x ∂volume
  refine add_nonneg (le_trans (by positivity) q) (setIntegral_nonneg measurableSet_Ioi fun x hx => ?_)
  --> x : ℝ;  hx : x ∈ Set.Ioi (dmesh dnm)  ⊢ 0 ≤ f x
  have : 0 ≤ vz z x := div_nonneg (by linarith [Cell.l1 (R := 0) ⟨p, p.trans_lt hx, le_of_lt hx, fun _ => by linarith⟩ (zs z) (zm z)]) th.le
  simp only [f]; /-> ⊢ 0 ≤ (x ^ 2 * deriv u x ^ 2 + ↑l * (↑l + 1) * u x ^ 2) / 2 + x ^ 2 * vz z x * u x ^ 2 -/ positivity
theorem rad_count (F : Rad.Facts) {z} (hz : z < 6) (c : Space) : FewBelow Trial (form₁ fun x => vz z ‖x - c‖) 0 (cnt z) := by
  have hv : Continuous (vz z) := by unfold vz; fun_prop
  have w : Weight fun x => vz z ‖x - c‖ := Slow.weight (by unfold vz; /-> ⊢ Slow fun x => (zm z * Rf (zs z) ‖x - c‖ + dkap z) / dth z -/ exact Slow.div_const (by fun_prop) _)
  refine fewBelow_trial w (IndexLE.of_conditions (isL2Form_form₁ w).test.toIsSubspace
    ((range 6).sigma fun l : ℕ => Icc (-l : ℤ) l ×ˢ range (dnd z l)) (fun a f => partialWave c a.1 a.2.1 f (dmesh (dni z a.1 a.2.2))) ?_ ?_ ?_)
  --> ⊢ ∀ a ∈ (range 6).sigma fun l => Icc (-↑l) ↑l ×ˢ range (dnd z l), LinearOn Test fun f => partialWave c a.fst a.snd.1 f (dmesh (dni z a.fst a.snd.2))
  · intro a _ t f g hf hg
    --> a : (_ : ℕ) × ℤ × ℕ;  a✝ : a ∈ (range 6).sigma fun l => Icc (-↑l) ↑l ×ˢ range (dnd z l);  t : ℝ
    --> f g : Space → ℝ;  hf : Test f;  hg : Test g
    --> ⊢ (fun f => …) (t • f + g) = t * (fun f => partialWave c a.fst a.snd.1 f (dmesh (dni z a.fst a.snd.2))) f + (fun f => partialWave c a.fst a.snd.1 f (dmesh (dni z a.fst a.snd.2))) g
    have i (f : Space → ℝ) (hf : Test f) (r : ℝ) : Integrable (fun ω => solidHarmonic a.1 a.2.1 ω * f (c + r • ω)) solidAngle := by
      have := hf.continuous; /-> this : Continuous f -/ exact integrable_solidAngle (by fun_prop)
    simp only [partialWave]; rw [← integral_const_mul, ← integral_add ((i f hf _).const_mul t) (i g hg _)]
    --> ⊢ ∫ (ω : Space), solidHarmonic a.fst a.snd.1 ω * (t • f + g) (c + dmesh (dni z a.fst a.snd.2) • ω) ∂solidAngle = ∫ (a_1 : Space), t * (solidHarmonic a.fst a.snd.1 a_1 * f (c + dmesh (dni z a.fst a.snd.2) • a_1)) + solidHarmonic a.fst a.snd.1 a_1 * g (c + dmesh (dni z a.fst a.snd.2) • a_1) ∂solidAngle
    congr 1; ext x; simp; /-> x : Space  ⊢ solidHarmonic a.fst a.snd.1 x * (t * f (c + dmesh (dni z a.fst a.snd.2) • x) + g (c + dmesh (dni z a.fst a.snd.2) • x)) = t * (solidHarmonic a.fst a.snd.1 x * f (c + dmesh (dni z a.fst a.snd.2) • x)) + solidHarmonic a.fst a.snd.1 x * g (c + dmesh (dni z a.fst a.snd.2) • x) -/ ring
  --> ⊢ #((range 6).sigma fun l => Icc (-↑l) ↑l ×ˢ range (dnd z l)) ≤ cnt z
  · rw [card_sigma, cnt]; refine sum_le_sum fun l _ => ?_
    --> l : ℕ;  x✝ : l ∈ range 6  ⊢ #(Icc (-↑l) ↑l ×ˢ range (dnd z l)) ≤ (2 * l + 1) * dnd z l
    rw [card_product, card_range, Int.card_Icc]; gcongr; /-> ⊢ (↑l + 1 - -↑l).toNat ≤ 2 * l + 1 -/ omega
  --> ⊢ ∀ (f : Space → ℝ), Test f → (∀ a ∈ (range 6).sigma fun l => Icc (-↑l) ↑l ×ˢ range (dnd z l), partialWave c a.fst a.snd.1 f (dmesh (dni z a.fst a.snd.2)) = 0) → 0 ≤ form₁ (fun x => vz z ‖x - c‖) f f - 0 * ∫ (x : Space), f x ^ 2
  · intro f hf h
    --> f : Space → ℝ;  hf : Test f
    --> h : ∀ a ∈ (range 6).sigma fun l => Icc (-↑l) ↑l ×ˢ range (dnd z l), partialWave c a.fst a.snd.1 f (dmesh (dni z a.fst a.snd.2)) = 0
    have := sum_radialEnergy_le (w := fun _ => 1) (v := vz z) c 6 hf (by simp) continuous_const.locallyIntegrable
      (Continuous.locallyIntegrable (by fun_prop)) measurable_const hv.measurable fun u hu =>
        rad_nonneg F hz (by omega) hu (by simp [(F.2.2.2.2.2.2.1 z hz).2.1])
    --> this : ∑ l ∈ range 6, ∑ m ∈ Icc (-↑l) ↑l, radialEnergy (fun x => 1) (vz z) l (partialWave c l m f) ≤ ∫ (x : Space), 1 * (gradSq f x / 2) + vz z ‖x - c‖ * f x ^ 2
    refine le_trans (sum_nonneg fun l hl => sum_nonneg fun m hm => ?_) (this.trans_eq ?_)
    --> l : ℕ;  hl : l ∈ range 6;  m : ℤ;  hm : m ∈ Icc (-↑l) ↑l
    --> ⊢ 0 ≤ radialEnergy (fun x => 1) (vz z) l (partialWave c l m f)
    · exact rad_nonneg F hz (by simp at hl; omega) (test_partialWave hf ..) fun k hk => h ⟨l, m, k⟩ (by simp only [mem_sigma, mem_product]; /-> k : ℕ;  hk : k < dnd z l  ⊢ l ∈ range 6 ∧ m ∈ Icc (-↑l) ↑l ∧ k ∈ range (dnd z l) -/ exact ⟨hl, hm, mem_range.2 hk⟩)
    --> ⊢ ∫ (x : Space), 1 * (gradSq f x / 2) + vz z ‖x - c‖ * f x ^ 2 = …
    · simp [form₁, gradSq, sq, sum_div]
end Y
end
end

-- Module Pot
section
noncomputable section
namespace Y
open QM Numerics Real QM.HermiteGaussian
open Finset hiding val
variable {V W f g h u : Space → ℝ} {n m : ℕ} {c d : ℕ → ℝ} {b e : ℕ → Space → ℝ} {θ : ℝ}
def pt (X : ℕ → ℝ) : Space := !₂[X 0, X 1, X 2]
theorem pt_apply (X) (k : Fin 3) : pt X k = X k := by fin_cases k <;> rfl
theorem dist_pt (X Z) : ‖pt X - pt Z‖ ^ 2 = ∑ k ∈ range 3, (X k - Z k) ^ 2 := by
  simp only [EuclideanSpace.real_norm_sq_eq, sum_range, PiLp.sub_apply, pt_apply]
def gs (a : ℝ) (X : ℕ → ℝ) (x : Space) : ℝ := exp (-a * ‖x - pt X‖ ^ 2)
theorem slow_gs' {a} (ha : 0 ≤ a) (X) : Slow (gs a X) := (Tempered.gaussian (by fun_prop) ha).slow
def wp (V f g : Space → ℝ) : ℝ := ip (fun x => V x * f x) g
theorem wp_comm : wp V f g = wp V g f := by simp only [wp, ip, mul_right_comm]
theorem wp_cbcb (hV : Slow V) (hb : ∀ i, Rapid (b i)) (he : ∀ i, Rapid (e i)) :
    wp V (cb n c b) (cb m d e) = bl n m (fun i j => wp V (b i) (e j)) c d := by
  simp only [wp]; rw [← ip_cbcb (fun i => (hb i).slow_mul hV) he]; congr 1; ext x; simp only [cb, mul_sum]; /-> x : Space  ⊢ ∑ i ∈ range n, V x * (c i * b i x) = ∑ x_1 ∈ range n, c x_1 * (V x * b x_1 x) -/ sring
theorem wp_add (hV : Slow V) (hW : Slow W) (hf : Rapid f) (hg : Rapid g) : wp (fun x => V x + W x) f g = wp V f g + wp W f g := by
  simp only [wp, add_mul]; /-> ⊢ ip (fun x => V x * f x + W x * f x) g = ip (fun x => V x * f x) g + ip (fun x => W x * f x) g -/ exact ip_add (hf.slow_mul hV) (hf.slow_mul hW) hg
theorem wp_const (t : ℝ) : wp (fun _ => t) f g = t * ip f g := by simp only [wp, ip, mul_assoc, integral_const_mul]
theorem wp_mul (t : ℝ) : wp (fun x => t * V x) f g = t * wp V f g := by simp only [wp, ip, mul_assoc, integral_const_mul]
theorem wp_int (hV : Weight V) (hf : Rapid f) (hg : Rapid g) : Integrable fun x => V x * f x * g x :=
  ((hV.mul_rapid hf).mul_slow hg.slow).integrable
theorem wp_mono (hV : Slow V) (hW : Slow W) (hf : Rapid f) (h : ∀ x, V x ≤ W x) : wp V f f ≤ wp W f f :=
  integral_mono (wp_int hV.weight hf hf) (wp_int hW.weight hf hf) fun x => by
    --> ⊢ (fun x => V x * f x) x * f x ≤ (fun x => W x * f x) x * f x
    simp only [mul_assoc]; /-> ⊢ V x * (f x * f x) ≤ W x * (f x * f x) -/ exact mul_le_mul_of_nonneg_right (h x) (mul_self_nonneg _)
theorem ov_eq (b k e c l d) : ov b k e c l d = ip (dprim b k e) (dprim c l d) := by
  simp only [ip, dprim_mul, integral_const_mul]; rw [integral_prod_coord fun j => sfn (pslot b k e c l d j), ov, prod_range]
  --> ⊢ pnorm b k * pnorm c l * ∏ i, sov (slot (pF b k e ↑i) (pF c l d ↑i) ↑i) = pnorm b k * pnorm c l * ∏ k_1, ∫ (x : ℝ), sfn (pslot b k e c l d ↑k_1) x
  simp [sov, i1_eq _ le_rfl, pslot]
theorem pot_gen {a : ℕ → ℝ} {X T : ℕ → ℕ → ℝ} (ha : ∀ j, 0 ≤ a j)
    (hT : ∀ s j, T s j = if c j = 0 then 0 else (if sl1 s % 3 = 0 then c j else ((1 : ℝ))) * i1 s (a j) (X j (sl1 s % 3))) (n b k e b' l d) :
    pnorm b k * pnorm b' l * ∑ j ∈ range n, T (pslot b k e b' l d 0) j * T (pslot b k e b' l d 1) j * T (pslot b k e b' l d 2) j =
      wp (fun x => ∑ j ∈ range n, c j * gs (a j) (X j) x) (dprim b k e) (dprim b' l d) := by
  simp only [wp, ip, sum_mul]
  --> ⊢ … = ∫ (x : Space), ∑ i ∈ range n, c i * gs (a i) (X i) x * dprim b k e x * dprim b' l d x
  rw [integral_finsetSum _ fun j _ => wp_int ((slow_gs' (ha j) _).const_mul _).weight (trial_dprim ..).rapid (trial_dprim ..).rapid, mul_sum]
  --> ⊢ ∑ i ∈ range n, pnorm b k * pnorm b' l * (T (pslot b k e b' l d 0) i * T (pslot b k e b' l d 1) i * T (pslot b k e b' l d 2) i) = ∑ i ∈ range n, ∫ (a_1 : Space), c i * gs (a i) (X i) a_1 * dprim b k e a_1 * dprim b' l d a_1
  refine sum_congr rfl fun j _ => ?_
  --> j : ℕ;  x✝ : j ∈ range n
  --> ⊢ pnorm b k * pnorm b' l * (T (pslot b k e b' l d 0) j * T (pslot b k e b' l d 1) j * T (pslot b k e b' l d 2) j) = ∫ (a_1 : Space), c j * gs (a j) (X j) a_1 * dprim b k e a_1 * dprim b' l d a_1
  have (x : Space) : c j * gs (a j) (X j) x * dprim b k e x * dprim b' l d x = c j * (pnorm b k * pnorm b' l) *
      ∏ i : Fin 3, sfn (pslot b k e b' l d i) (x i) * exp (-a j * (x i - X j i) ^ 2) := by
    rw [mul_assoc, dprim_mul, gs, exp_norm_sq, prod_mul_distrib]; simp only [PiLp.sub_apply, pt_apply]; /-> ⊢ (c j * ∏ x_1, rexp (-a j * (x.ofLp x_1 - X j ↑x_1) ^ 2)) * (pnorm b k * pnorm b' l * ∏ x_1, sfn (pslot b k e b' l d ↑x_1) (x.ofLp x_1)) = c j * (pnorm b k * pnorm b' l) * ((∏ x_1, sfn (pslot b k e b' l d ↑x_1) (x.ofLp x_1)) * ∏ x_1, rexp (-a j * (x.ofLp x_1 - X j ↑x_1) ^ 2)) -/ ring
  simp only [this, integral_const_mul]
  --> ⊢ … = c j * (pnorm b k * pnorm b' l) * ∫ (a_1 : Space), ∏ x, sfn (pslot b k e b' l d ↑x) (a_1.ofLp x) * rexp (-a j * (a_1.ofLp x - X j ↑x) ^ 2)
  rw [integral_prod_coord fun i x => sfn (pslot b k e b' l d i) x * exp (-a j * (x - X j i) ^ 2)]
  --> ⊢ … = c j * (pnorm b k * pnorm b' l) * ∏ k_1, ∫ (x : ℝ), sfn (pslot b k e b' l d ↑k_1) x * rexp (-a j * (x - X j ↑k_1) ^ 2)
  have s (i) (hi : i < 3) : sl1 (pslot b k e b' l d i) % 3 = i := (slot_spec _ _ hi).2.1
  simp only [← i1_eq _ (ha j), Fin.prod_univ_three, hT]
  by_cases z : c j = 0 <;> simp [z, s]; /-> z : ¬c j = 0  ⊢ pnorm b k * pnorm b' l * (c j * i1 (pslot b k e b' l d 0) (a j) (X j 0) * i1 (pslot b k e b' l d 1) (a j) (X j 1) * i1 (pslot b k e b' l d 2) (a j) (X j 2)) = c j * (pnorm b k * pnorm b' l) * (i1 (pslot b k e b' l d 0) (a j) (X j 0) * i1 (pslot b k e b' l d 1) (a j) (X j 1) * i1 (pslot b k e b' l d 2) (a j) (X j 2)) -/ ring
def Kin (f g : Space → ℝ) : ℝ := form₁ (fun _ => 0) f g
theorem form₁_split (hV : Weight V) (hf : Trial f) (hg : Trial g) : form₁ V f g = Kin f g + wp V f g := by
  rw [Kin, form₁_eq hV hf hg, form₁_eq (.const 0) hf hg]; /-> ⊢ ∑ k, (∫ (x : Space), pd (unit k) f x * pd (unit k) g x) / 2 + ∫ (x : Space), V x * (f x * g x) = (∑ k, (∫ (x : Space), pd (unit k) f x * pd (unit k) g x) / 2 + ∫ (x : Space), 0 * (f x * g x)) + wp V f g -/ simp [wp, ip, mul_assoc]
def lprim (b k : ℕ) : Space → ℝ := cb 3 (fun _ => 1) (dprim b k)
theorem rapid_d (b k e) : Rapid (dprim b k e) := (trial_dprim ..).rapid
theorem rapid_l (b k) : Rapid (lprim b k) := rapid_cb (rapid_d b k)
theorem Kin_prim (b k) (hu : Trial u) : Kin (prim b k) u = -ip (lprim b k) u / 2 := by
  rw [Kin, green₁ [] (h := fun x => (-1 / 2) * lprim b k x) (.const 0) (trial_prim b k) hu ((rapid_l b k).const_mul _).weight
    (fun x _ => (smooth_prim b k).contDiffAt) fun x _ => by simp only [lap, pd2_prim, lprim, cb, sum_range, one_mul]; /-> x : Space;  x✝ : x ∉ []  ⊢ (-∑ x_1, dprim b k (↑x_1) x) / 2 + 0 * prim b k x = -1 / 2 * ∑ x_1, dprim b k (↑x_1) x -/ ring]
  --> ⊢ ∫ (x : Space), -1 / 2 * lprim b k x * u x = -ip (lprim b k) u / 2
  simp only [ip, mul_assoc, integral_const_mul]; /-> ⊢ -1 / 2 * ∫ (a : Space), lprim b k a * u a = (-∫ (x : Space), lprim b k x * u x) / 2 -/ ring
theorem lapm_eq (b k c l) : lapm b k c l = ip (lprim b k) (prim c l) := by
  rw [lprim, ip_cb (rapid_d b k) (rapid_prim ..)]; /-> ⊢ lapm b k c l = ∑ i ∈ range 3, 1 * ip (dprim b k i) (prim c l) -/ simp only [lapm, ov_eq, one_mul, prim]
theorem Kin_cbcb (hb : ∀ i, Trial (b i)) (he : ∀ i, Trial (e i)) :
    Kin (cb n c b) (cb m d e) = bl n m (fun i j => Kin (b i) (e j)) c d := by
  unfold Kin cb; rw [form₁_sum_sum (.const 0) _ _ _ _ (fun i _ => hb i) (fun i _ => he i)]; simp only [bl, mul_sum]; /-> ⊢ ∑ i ∈ range n, ∑ j ∈ range m, c i * form₁ (fun x => 0) (b i) (e j) * d j = ∑ x ∈ range n, ∑ i ∈ range m, c x * (d i * form₁ (fun x => 0) (b x) (e i)) -/ sring
def RV (s a : ℕ) : Space → ℝ := fun x => Rf s ‖x - pt (XX a)‖
@[fun_prop] theorem slow_RV (s a) : Slow (RV s a) := by unfold RV; /-> ⊢ Slow fun x => Rf s ‖x - pt (XX a)‖ -/ fun_prop
theorem sum24 (n : ℕ) (s : ℕ → ℕ) (A : ℕ → ℕ) (hs : ∀ a < n, s a < 12) (x) :
    ∑ j ∈ range (n * 24), rc (s (j / 24)) (j % 24) * gs (ra (s (j / 24)) (j % 24)) (XX (A (j / 24))) x = ∑ a ∈ range n, RV (s a) (A a) x := by
  rw [sum_range_div_mod n 24 fun a i => rc (s a) i * gs (ra (s a) i) (XX (A a)) x]
  --> ⊢ ∑ i ∈ range n, ∑ j ∈ range 24, rc (s i) j * gs (ra (s i) j) (XX (A i)) x = ∑ a ∈ range n, RV (s a) (A a) x
  exact sum_congr rfl fun a ha => by rw [RV, Rf, rn, if_pos (hs a (mem_range.1 ha))]; /-> a : ℕ;  ha : a ∈ range n  ⊢ ∑ j ∈ range 24, rc (s a) j * gs (ra (s a) j) (XX (A a)) x = ∑ i ∈ range 24, rc (s a) i * rexp (-ra (s a) i * ‖x - pt (XX (A a))‖ ^ 2) -/ rfl
end Y
end
end

-- Module One
def One.Facts : Prop :=
  (∀ «b» : ℕ, «b» < (5 : ℕ) → (∀ «x» : ℕ, «x» < (Numerics.«dScn» «b») → (((Numerics.«plo» «b») ≤ (Numerics.«dj1» ((Numerics.«dSlo» «b») + «x»))) ∧ (((Numerics.«dj1» ((Numerics.«dSlo» «b») + «x»)) < ((Numerics.«plo» «b») + (Numerics.«pcn» «b»))) ∧ (((Numerics.«plo» «b») ≤ … (the rest restates the numerics in Lean)
section
noncomputable section
namespace Y
open QM Numerics Real
open Finset hiding val
theorem La_nn (j) : 0 ≤ La j := ra_nn ..
theorem Sa_nn (j) : 0 ≤ Sa j := add_nonneg (La_nn _) (La_nn _)
def LV (lo n : ℕ) : Space → ℝ := fun x => ∑ j ∈ range n, Lc (lo + j) * gs (La (lo + j)) (LX (lo + j)) x
@[fun_prop] theorem Lslow (lo n) : Slow (LV lo n) := Slow.sum _ fun _ _ => (slow_gs' (La_nn _) _).const_mul _
theorem Lpot_eq (lo n b k e c l d) : Lpot lo n b k e c l d = wp (LV lo n) (dprim b k e) (dprim c l d) :=
  pot_gen (c := fun j => Lc (lo + j)) (X := fun j => LX (lo + j)) (T := fun s j => LTT s (lo + j)) (fun j => La_nn (lo + j)) (fun _ _ => rfl) n b k e c l d

def SV (lo n : ℕ) : Space → ℝ := fun x => ∑ j ∈ range n, Sc (lo + j) * gs (Sa (lo + j)) (SX (lo + j)) x
@[fun_prop] theorem Sslow (lo n) : Slow (SV lo n) := Slow.sum _ fun _ _ => (slow_gs' (Sa_nn _) _).const_mul _
theorem Spot_eq (lo n b k e c l d) : Spot lo n b k e c l d = wp (SV lo n) (dprim b k e) (dprim c l d) :=
  pot_gen (c := fun j => Sc (lo + j)) (X := fun j => SX (lo + j)) (T := fun s j => STT s (lo + j)) (fun j => Sa_nn (lo + j)) (fun _ _ => rfl) n b k e c l d

variable {u f g : Space → ℝ} {b k l : ℕ}
theorem gs_mul (j k x) : gs (La j) (LX j) x * gs (La k) (LX k) x =
    pre j k * gs (La j + La k) (fun i => (La j * LX j i + La k * LX k i) / (La j + La k)) x := by
  simp only [gs, pre, ← exp_add, EuclideanSpace.real_norm_sq_eq, sum_range, mul_sum, ← sum_add_distrib, PiLp.sub_apply, pt_apply]
  --> ⊢ rexp (∑ x_1, (-La j * (x.ofLp x_1 - LX j ↑x_1) ^ 2 + -La k * (x.ofLp x_1 - LX k ↑x_1) ^ 2)) = rexp (∑ x_1, (-(La j * La k / (La j + La k)) * (LX j ↑x_1 - LX k ↑x_1) ^ 2 + -(La j + La k) * (x.ofLp x_1 - (La j * LX j ↑x_1 + La k * LX k ↑x_1) / (La j + La k)) ^ 2))
  congr 1; sums
  --> x✝¹ : Fin 3;  x✝ : x✝¹ ∈ univ
  --> ⊢ -La j * (x.ofLp x✝¹ - LX j ↑x✝¹) ^ 2 + -La k * (x.ofLp x✝¹ - LX k ↑x✝¹) ^ 2 = -(La j * La k / (La j + La k)) * (LX j ↑x✝¹ - LX k ↑x✝¹) ^ 2 + -(La j + La k) * (x.ofLp x✝¹ - (La j * LX j ↑x✝¹ + La k * LX k ↑x✝¹) / (La j + La k)) ^ 2
  by_cases h : La j + La k = 0
  --> h : La j + La k = 0
  · obtain ⟨a, b⟩ := (add_eq_zero_iff_of_nonneg (La_nn j) (La_nn k)).1 h; /-> a : La j = 0;  b : La k = 0 -/ simp [a, b]
  --> h : ¬La j + La k = 0
  field_simp; /-> ⊢ (-(La j * (x.ofLp x✝¹ - LX j ↑x✝¹) ^ 2) + -(La k * (x.ofLp x✝¹ - LX k ↑x✝¹) ^ 2)) * (La j + La k) = -(La j * La k * (LX j ↑x✝¹ - LX k ↑x✝¹) ^ 2) + -(x.ofLp x✝¹ * (La j + La k) - …) ^ 2 -/ ring
theorem sq_le (F : One.Facts) (hb : b < 5) (x) : LV (plo b) (pcn b) x ^ 2 ≤ SV (dSlo b) (dScn b) x + dee := by
  let v j := gs (La (plo b + j)) (LX (plo b + j)) x
  have h1 : quad (pcn b) (kept b) v = SV (dSlo b) (dScn b) x := by
    unfold kept; rw [quad_sum]; refine sum_congr rfl fun t ht => ?_
    --> t : ℕ;  ht : t ∈ range (dScn b)
    --> ⊢ quad (pcn b) (fun j k => if dj1 (dSlo b + t) - plo b = j ∧ dj2 (dSlo b + t) - plo b = k then Sw (dSlo b + t) else 0) v = Sc (dSlo b + t) * gs (Sa (dSlo b + t)) (SX (dSlo b + t)) x
    obtain ⟨a1, a2, a3, a4⟩ := F.1 b hb t (mem_range.1 ht)
    --> a1 : plo b ≤ dj1 (dSlo b + t);  a2 : dj1 (dSlo b + t) < plo b + pcn b;  a3 : plo b ≤ dj2 (dSlo b + t)
    --> a4 : dj2 (dSlo b + t) < plo b + pcn b
    rw [quad, sum_eq_single_of_mem (dj1 (dSlo b + t) - plo b) (mem_range.2 (by omega)) (fun j _ h => by simp [h.symm]),
      sum_eq_single_of_mem (dj2 (dSlo b + t) - plo b) (mem_range.2 (by omega)) (fun j _ h => by simp [h.symm]), if_pos ⟨rfl, rfl⟩]
    --> ⊢ v (dj1 (dSlo b + t) - plo b) * Sw (dSlo b + t) * v (dj2 (dSlo b + t) - plo b) = …
    simp only [v, Nat.add_sub_cancel' a1, Nat.add_sub_cancel' a3]
    --> ⊢ gs (La (dj1 (dSlo b + t))) (LX (dj1 (dSlo b + t))) x * Sw (dSlo b + t) * gs (La (dj2 (dSlo b + t))) (LX (dj2 (dSlo b + t))) x = …
    rw [mul_right_comm, gs_mul, mul_comm, ← mul_assoc]; /-> ⊢ Sw (dSlo b + t) * pre (dj1 (dSlo b + t)) (dj2 (dSlo b + t)) * gs (La (dj1 (dSlo b + t)) + La (dj2 (dSlo b + t))) (fun i => (La (dj1 (dSlo b + t)) * LX (dj1 (dSlo b + t)) i + La (dj2 (dSlo b + t)) * LX (dj2 (dSlo b + t)) i) / (La (dj1 (dSlo b + t)) + La (dj2 (dSlo b + t)))) x = … -/ rfl
  have h2 : quad (pcn b) (fun j k => Lc (plo b + j) * Lc (plo b + k) - (kept b j k + kept b k j) / 2) v ≤ dee := by
    refine le_trans (sum_le_sum fun j _ => sum_le_sum fun k _ => ?_) (F.2.1 b hb)
    --> j : ℕ;  x✝¹ : j ∈ range (pcn b);  k : ℕ;  x✝ : k ∈ range (pcn b)
    --> ⊢ v j * … j k * v k ≤ |Lc (plo b + j) * Lc (plo b + k) - (kept b j k + kept b k j) / 2| * pre (plo b + j) (plo b + k)
    rw [mul_right_comm, mul_comm]; refine mul_le_mul (le_abs_self _) ?_ (mul_pos (exp_pos _) (exp_pos _)).le (abs_nonneg _)
    --> ⊢ v j * v k ≤ pre (plo b + j) (plo b + k)
    simp only [v]; rw [gs_mul]; refine mul_le_of_le_one_right (exp_pos _).le (exp_le_one_iff.2 ?_)
    --> ⊢ -(La (plo b + j) + La (plo b + k)) * ‖x - pt fun i => (La (plo b + j) * LX (plo b + j) i + La (plo b + k) * LX (plo b + k) i) / (La (plo b + j) + La (plo b + k))‖ ^ 2 ≤ 0
    exact mul_nonpos_of_nonpos_of_nonneg (neg_nonpos.2 (add_nonneg (La_nn _) (La_nn _))) (sq_nonneg _)
  rw [quad_sub, quad_sym, h1, quad_outer] at h2
  --> h2 : (∑ i ∈ range (pcn b), Lc (plo b + i) * v i) * ∑ i ∈ range (pcn b), Lc (plo b + i) * v i - SV (dSlo b) (dScn b) x ≤ dee
  rw [sq]; /-> ⊢ LV (plo b) (pcn b) x * LV (plo b) (pcn b) x ≤ SV (dSlo b) (dScn b) x + dee -/ exact sub_le_iff_le_add'.1 h2
def VV (b : ℕ) : Space → ℝ := fun x => LV (plo b) (pcn b) x + pka b
@[fun_prop] theorem slow_VV (b) : Slow (VV b) := by unfold VV; /-> ⊢ Slow fun x => LV (plo b) (pcn b) x + pka b -/ fun_prop
def hprim (b k : ℕ) : Space → ℝ := fun x => -pth b / 2 * lprim b k x + VV b x * prim b k x
theorem rapid_h (b k) : Rapid (hprim b k) := ((rapid_l b k).const_mul _).add ((rapid_prim b k).slow_mul (slow_VV b))
def Hf (b : ℕ) (f g : Space → ℝ) : ℝ := pth b * Kin f g + wp (VV b) f g
theorem Hf_form (b) : IsForm Trial (Hf b) := by
  have := ((isL2Form_form₁ (Weight.const 0)).toIsForm.mul (pth b)).add (isForm_potential (slow_VV b).weight)
  --> this : IsForm Trial fun f g => pth b * form₁ (fun x => 0) f g + ∫ (x : Space), VV b x * (f x * g x)
  simp only [← mul_assoc] at this; /-> this : IsForm Trial fun f g => pth b * form₁ (fun x => 0) f g + ∫ (x : Space), VV b x * f x * g x -/ exact this
theorem Hf_comm : Hf b f g = Hf b g f := by rw [Hf, Kin, form₁_comm, wp_comm]; /-> ⊢ pth b * form₁ (fun x => 0) g f + wp (VV b) g f = Hf b g f -/ rfl
theorem ip_h0 (hu : Rapid u) : ip (hprim b k) u = -pth b / 2 * ip (lprim b k) u + wp (VV b) (prim b k) u := by
  unfold hprim; rw [ip_add ((rapid_l b k).const_mul _) ((rapid_prim b k).slow_mul (slow_VV b)) hu, ← wp_const]; /-> ⊢ ip (fun x => -pth b / 2 * lprim b k x) u + ip (fun x => VV b x * prim b k x) u = wp (fun x => -pth b / 2) (lprim b k) u + wp (VV b) (prim b k) u -/ rfl
theorem ip_h (hu : Trial u) : ip (hprim b k) u = Hf b (prim b k) u := by rw [ip_h0 hu.rapid, Hf, Kin_prim _ _ hu]; /-> ⊢ -pth b / 2 * ip (lprim b k) u + wp (VV b) (prim b k) u = pth b * (-ip (lprim b k) u / 2) + wp (VV b) (prim b k) u -/ ring
theorem ip_hcb (hu : Trial u) (n c) : ip (cb n c (hprim b)) u = Hf b (cb n c (prim b)) u := by
  rw [ip_cb (rapid_h b) hu.rapid, Hf, wp_comm, wp, ip_cb' (rapid_prim b) (hu.rapid.slow_mul (slow_VV b))]
  --> ⊢ ∑ i ∈ range n, c i * ip (hprim b i) u = pth b * Kin (cb n c (prim b)) u + ∑ i ∈ range n, c i * ip (fun x => VV b x * u x) (prim b i)
  unfold Kin cb; rw [form₁_sum (.const 0) _ _ (fun i _ => trial_prim b i) hu, mul_sum, ← sum_add_distrib]; sums
  --> x✝ : x✝¹ ∈ range n
  --> ⊢ c x✝¹ * ip (hprim b x✝¹) u = pth b * (c x✝¹ * form₁ (fun x => 0) (prim b x✝¹) u) + c x✝¹ * ip (fun x => VV b x * u x) (prim b x✝¹)
  rw [ip_h hu, Hf, wp_comm, wp, Kin]; /-> ⊢ c x✝¹ * (pth b * form₁ (fun x => 0) (prim b x✝¹) u + …) = pth b * (c x✝¹ * form₁ (fun x => 0) (prim b x✝¹) u) + c x✝¹ * ip (fun x => VV b x * u x) (prim b x✝¹) -/ ring
theorem wp_VV (hf : Rapid f) (hg : Rapid g) : wp (VV b) f g = wp (LV (plo b) (pcn b)) f g + pka b * ip f g := by
  unfold VV; /-> ⊢ wp (fun x => LV (plo b) (pcn b) x + pka b) f g = wp (LV (plo b) (pcn b)) f g + pka b * ip f g -/ rw [wp_add (Lslow ..) (.const _) hf hg, wp_const]
theorem Hx_eq (b k c l) : Hx b k c l = ip (hprim b k) (prim c l) := by
  rw [ip_h0 (rapid_prim ..), wp_VV (rapid_prim ..) (rapid_prim ..), Hx, lapm_eq, Lpot_eq, ov_eq]; /-> ⊢ -pth b / 2 * ip (lprim b k) (prim c l) + (wp (LV (plo b) (pcn b)) (dprim b k 3) (dprim c l 3) + pka b * ip (dprim b k 3) (dprim c l 3)) = -pth b / 2 * ip (lprim b k) (prim c l) + (wp (LV (plo b) (pcn b)) (prim b k) (prim c l) + pka b * ip (prim b k) (prim c l)) -/ rfl
def DV (b : ℕ) : Space → ℝ := fun x => SV (dSlo b) (dScn b) x + dee - LV (plo b) (pcn b) x ^ 2
theorem slow_DV (b) : Slow (DV b) := by unfold DV; /-> ⊢ Slow fun x => SV (dSlo b) (dScn b) x + dee - LV (plo b) (pcn b) x ^ 2 -/ fun_prop
theorem H2x_eq (b k l) : H2x b k l = ip (hprim b k) (hprim b l) + wp (DV b) (prim b k) (prim b l) := by
  have r := rapid_prim b
  --> r : ∀ (k : ℕ), Rapid (prim b k)
  have vt (k l) : VT b k l = wp (VV b) (prim b k) (lprim b l) := by
    rw [wp, lprim, ip_cb' (rapid_d b l) ((r k).slow_mul (slow_VV b))]; refine sum_congr rfl fun e _ => ?_
    --> e : ℕ;  x✝ : e ∈ range 3
    --> ⊢ Lpot (plo b) (pcn b) b k 3 b l e + pka b * ov b k 3 b l e = 1 * ip (fun x => VV b x * prim b k x) (dprim b l e)
    rw [← wp, wp_VV (r k) (rapid_d ..), Lpot_eq, ov_eq, one_mul]; /-> ⊢ wp (LV (plo b) (pcn b)) (dprim b k 3) (dprim b l e) + pka b * ip (dprim b k 3) (dprim b l e) = wp (LV (plo b) (pcn b)) (prim b k) (dprim b l e) + pka b * ip (prim b k) (dprim b l e) -/ rfl
  have ll : ip (lprim b k) (lprim b l) = ∑ e ∈ range 3, ∑ d ∈ range 3, ov b k e b l d := by
    rw [lprim, lprim, ip_cbcb (rapid_d b k) (rapid_d b l)]; /-> ⊢ (bl 3 3 (fun i j => ip (dprim b k i) (dprim b l j)) (fun x => 1) fun x => 1) = … -/ simp only [bl, one_mul, ov_eq]
  have vv : wp (fun x => SV (dSlo b) (dScn b) x + 2 * pka b * LV (plo b) (pcn b) x + (pka b ^ 2 + dee)) (prim b k) (prim b l) =
      wp (fun x => VV b x * VV b x + DV b x) (prim b k) (prim b l) := by congr 1; ext x; simp only [VV, DV]; /-> x : Space  ⊢ … = (LV (plo b) (pcn b) x + pka b) * (LV (plo b) (pcn b) x + pka b) + (SV (dSlo b) (dScn b) x + dee - LV (plo b) (pcn b) x ^ 2) -/ ring
  rw [wp_add (by fun_prop) (.const _) (r k) (r l), wp_add (Sslow ..) (by fun_prop) (r k) (r l), wp_const, wp_mul,
    wp_add (by fun_prop) (slow_DV b) (r k) (r l)] at vv
  --> vv : wp (SV (dSlo b) (dScn b)) (prim b k) (prim b l) + 2 * pka b * wp (LV (plo b) (pcn b)) (prim b k) (prim b l) + (pka b ^ 2 + dee) * ip (prim b k) (prim b l) = wp (fun x => VV b x * VV b x) (prim b k) (prim b l) + wp (DV b) (prim b k) (prim b l)
  have e : wp (VV b) (prim b l) (fun x => VV b x * prim b k x) = wp (fun x => VV b x * VV b x) (prim b k) (prim b l) := by
    simp only [wp, ip]; congr 1; ext x; /-> x : Space  ⊢ VV b x * prim b l x * (VV b x * prim b k x) = VV b x * VV b x * prim b k x * prim b l x -/ ring
  rw [ip_h0 (rapid_h ..), wp, ip_comm _ (hprim b l), ip_comm _ (hprim b l), ip_h0 (rapid_l ..), ip_h0 ((r k).slow_mul (slow_VV b)), e,
    ip_comm (lprim b l), ip_comm (lprim b l), ← wp, ll, H2x, vt, vt, Spot_eq, Lpot_eq, ov_eq b k 3, ← prim, ← prim, vv]; ring
theorem MM_eq (hk : k < dnb b) (hl : l < dnb b) : MM b 0 k l = ip (prim b k) (prim b l) ∧ MM b 1 k l = ip (prim b k) (hprim b l) ∧
    MM b 2 k l = ip (hprim b k) (hprim b l) + wp (DV b) (prim b k) (prim b l) ∧ MM b 3 k l = wp (LV 96 96) (prim b k) (prim b l) := by
  have p (k) : dprim b k 3 = prim b k := rfl
  by_cases h : l ≤ k
  --> h : l ≤ k
  · simp [MM, MT, h, hk, ov_eq, Hx_eq, H2x_eq, Lpot_eq, p]
    --> ⊢ ip (hprim b k) (prim b l) = ip (prim b k) (hprim b l)
    rw [ip_comm (prim b k), ip_h (trial_prim ..), ip_h (trial_prim ..), Hf_comm]
  --> h : ¬l ≤ k
  · simp [MM, MT, h, hl, le_of_not_ge h, ov_eq, Hx_eq, H2x_eq, Lpot_eq, p]
    --> ⊢ ip (prim b l) (prim b k) = ip (prim b k) (prim b l) ∧ ip (hprim b l) (prim b k) = ip (prim b k) (hprim b l) ∧ ip (hprim b l) (hprim b k) + wp (DV b) (prim b l) (prim b k) = … ∧ wp (LV 96 96) (prim b l) (prim b k) = wp (LV 96 96) (prim b k) (prim b l)
    exact ⟨ip_comm .., ip_comm .., by rw [ip_comm, wp_comm], wp_comm⟩
theorem bl_congr {n m A B c d} (h : ∀ i < n, ∀ j < m, A i j = B i j) : bl n m A c d = bl n m B c d :=
  sum_congr rfl fun i hi => congrArg _ (sum_congr rfl fun j hj => by rw [h i (mem_range.1 hi) j (mem_range.1 hj)])
def Ph (b : ℕ) (c : ℕ → ℝ) : Space → ℝ := cb (dnb b) c (prim b)
def HP (b : ℕ) (c : ℕ → ℝ) : Space → ℝ := cb (dnb b) c (hprim b)
@[fun_prop] theorem tPh (b c) : Trial (Ph b c) := trial_cb (trial_prim b)
@[fun_prop] theorem rPh (b c) : Rapid (Ph b c) := (tPh b c).rapid
@[fun_prop] theorem rHP (b c) : Rapid (HP b c) := rapid_cb (rapid_h b)
abbrev BM (b w : ℕ) := bl (dnb b) (dnb b) (MM b w)
theorem BM0 (b c d) : BM b 0 c d = ip (Ph b c) (Ph b d) :=
  (bl_congr fun _ h _ g => (MM_eq h g).1).trans (ip_cbcb (rapid_prim b) (rapid_prim b)).symm
theorem BM1 (b c d) : BM b 1 c d = ip (Ph b c) (HP b d) :=
  (bl_congr fun _ h _ g => (MM_eq h g).2.1).trans (ip_cbcb (rapid_prim b) (rapid_h b)).symm
theorem BM3 (b c d) : BM b 3 c d = wp (LV 96 96) (Ph b c) (Ph b d) :=
  (bl_congr fun _ h _ g => (MM_eq h g).2.2.2).trans (wp_cbcb (Lslow ..) (rapid_prim b) (rapid_prim b)).symm
theorem BM2 (F : One.Facts) (hb : b < 5) (c) : ip (HP b c) (HP b c) ≤ BM b 2 c c := by
  rw [BM, bl_congr fun _ h _ g => (MM_eq h g).2.2.1, ← quad_bl, quad_add, quad_bl, quad_bl,
    ← ip_cbcb (rapid_h b) (rapid_h b), ← wp_cbcb (slow_DV b) (rapid_prim b) (rapid_prim b)]
  --> ⊢ ip (HP b c) (HP b c) ≤ ip (cb (dnb b) c (hprim b)) (cb (dnb b) c (hprim b)) + wp (DV b) (cb (dnb b) c (prim b)) (cb (dnb b) c (prim b))
  have := wp_mono (.const 0) (slow_DV b) (rPh b c) fun x => sub_nonneg.2 (sq_le F hb x)
  --> this : wp (fun x => 0) (Ph b c) (Ph b c) ≤ wp (DV b) (Ph b c) (Ph b c)
  rw [wp_const, zero_mul] at this; /-> this : 0 ≤ wp (DV b) (Ph b c) (Ph b c) -/ exact le_add_of_nonneg_right this
theorem parPh (F : One.Facts) (hb : b < 2) (c) : Par b (Ph b c) := par_cb fun i hi => par_prim ((F.2.2.2.1 b hb).2 i hi)
def Ff (b j : ℕ) := Ph b (dF b j)
theorem rFf (b j) : Rapid (Ff b j) := rPh ..
theorem two_ip (hf : Rapid f) (hg : Rapid g) {t : ℝ} (ht : 0 < t) : 2 * ip f g ≤ ip f f / t + t * ip g g := by
  have := ip_nonneg fun x => f x - t * g x
  --> this : 0 ≤ ip (fun x => f x - t * g x) fun x => f x - t * g x
  have e (h) : ip (fun x => t * g x) h = t * ip g h := wp_const t
  rw [ip_sub hf (hg.const_mul t) (hf.sub (hg.const_mul t)), e, ip_sub' hf (hg.const_mul t) hf, ip_sub' hf (hg.const_mul t) hg,
    ip_comm f (fun x => t * g x), ip_comm g (fun x => t * g x), e, e, ip_comm g f] at this
  --> this : 0 ≤ ip f f - t * ip f g - t * (ip f g - t * ip g g)
  rw [← sub_le_iff_le_add, le_div_iff₀ ht]; /-> ⊢ (2 * ip f g - t * ip g g) * t ≤ ip f f -/ linarith
theorem LV_one {a} (ha : a < 3) : LV (plo (2 + a)) (pcn (2 + a)) = RV a a := by
  ext x; simp only [LV, plo, pcn, RV, Rf, rn, if_pos (show a < 12 by omega), if_neg (show ¬2 + a < 2 by omega)]
  --> x : Space
  --> ⊢ ∑ j ∈ range 24, Lc (24 * (2 + a - 2) + j) * gs (La (24 * (2 + a - 2) + j)) (LX (24 * (2 + a - 2) + j)) x = ∑ x_1 ∈ range 24, rc a x_1 * rexp (-ra a x_1 * ‖x - pt (XX a)‖ ^ 2)
  refine sum_congr rfl fun j hj => ?_; rw [mem_range] at hj
  --> j : ℕ;  hj : j < 24  ⊢ … = rc a j * rexp (-ra a j * ‖x - pt (XX a)‖ ^ 2)
  unfold Lc La LX
  --> ⊢ rc ((24 * (2 + a - 2) + j) / 24 / 4 * 4 + min ((24 * (2 + a - 2) + j) / 24 % 4) 2) ((24 * (2 + a - 2) + j) % 24) * gs (ra ((24 * (2 + a - 2) + j) / 24 / 4 * 4 + min ((24 * (2 + a - 2) + j) / 24 % 4) 2) ((24 * (2 + a - 2) + j) % 24)) (fun k => XX ((24 * (2 + a - 2) + j) / 24 % 4) k) x = …
  rw [show (24 * (2 + a - 2) + j) / 24 = a by omega, show (24 * (2 + a - 2) + j) % 24 = j by omega,
    show a / 4 * 4 + min (a % 4) 2 = a by omega, show a % 4 = a by omega]; /-> ⊢ rc a j * gs (ra a j) (fun k => XX a k) x = rc a j * rexp (-ra a j * ‖x - pt (XX a)‖ ^ 2) -/ rfl
theorem form_vz (R : Rad.Facts) {z} (hz : z < 6) (a) (hu : Trial u) : dth z * form₁ (fun x => vz z ‖x - pt (XX a)‖) u u =
    dth z * Kin u u + zm z * wp (RV (zs z) a) u u + dkap z * ip u u := by
  have th := (R.2.2.2.2.2.2.1 z hz).1
  --> th : 0 < dth z
  have : (fun x => vz z ‖x - pt (XX a)‖) = fun x => (zm z / dth z) * RV (zs z) a x + dkap z / dth z := by
    ext x; simp only [vz, RV]; /-> x : Space  ⊢ (zm z * Rf (zs z) ‖x - pt (XX a)‖ + dkap z) / dth z = zm z / dth z * Rf (zs z) ‖x - pt (XX a)‖ + dkap z / dth z -/ ring
  rw [this, form₁_split (Slow.weight (by fun_prop)) hu hu, wp_add (by fun_prop) (.const _) hu.rapid hu.rapid, wp_mul, wp_const]; field_simp; /-> ⊢ dth z * Kin u u + (zm z * wp (RV (zs z) a) u u + dkap z * ip u u) = … -/ ring
theorem stage1 (R : Rad.Facts) (F : One.Facts) {a} (ha : a < 3) (hb : b < 2) (hu : Trial u) (pu : Par b u) :
    0 ≤ dth a * Kin u u + wp (RV a a) u u + (dkap a + dk1) * ip u u + 2 * ∑ k ∈ range (cnt a), ip (cb (dnF b) (dal a b k) (Ff b)) u ^ 2 := by
  have H (u) (hu : Trial u) : Hf (2 + a) u u = dth a * Kin u u + wp (RV a a) u u + dkap a * ip u u := by
    rw [Hf, wp_VV hu.rapid hu.rapid, LV_one ha, pth, pka, if_neg (by omega), if_neg (by omega)]; /-> ⊢ dth (2 + a - 2) * Kin u u + (wp (RV a a) u u + dkap (2 + a - 2) * ip u u) = … -/ simp [add_assoc]
  have idx : IndexLE Trial (fun f => Hf (2 + a) f f) (cnt a) := (rad_count R (z := a) (by omega) (pt (XX a))).mono fun f hf => ⟨hf, fun h => by
    --> f : Space → ℝ;  hf : Trial f
    --> h : 0 ≤ form₁ (fun x => vz a ‖x - pt (XX a)‖) f f - 0 * ∫ (x : Space), f x ^ 2  ⊢ 0 ≤ Hf (2 + a) f f
    have := mul_nonneg (R.2.2.2.2.2.2.1 a (by omega)).1.le h
    --> this : 0 ≤ dth a * (form₁ (fun x => vz a ‖x - pt (XX a)‖) f f - 0 * ∫ (x : Space), f x ^ 2)
    rw [zero_mul, sub_zero, form_vz R (by omega) a hf] at this; /-> this : 0 ≤ dth a * Kin f f + zm a * wp (RV (zs a) a) f f + dkap a * ip f f -/ simpa [H f hf, zm, zs, ha] using this⟩
  have bb (w i j) : bHb a w i j = BM (2 + a) (1 + w) (dbe a i) (dbe a j) :=
    sum_congr rfl fun k _ => congrArg _ (sum_congr rfl fun l _ => by split_ifs with h <;> simp [h])
  have h1 := (Hf_form (2 + a)).finite_rank_le (u := fun i => Ph (2 + a) (dbe a i)) (d := fun _ => 1) idx (fun _ _ => tPh ..) (by simp)
    (psd_congr (F.2.2.2.2.1 a ha) fun i _ j _ => by rw [bb, BM1, ip_comm, HP, ip_hcb (tPh ..), Hf_comm]; rfl) u hu
  --> h1 : 0 ≤ Hf (2 + a) u u + ∑ i ∈ range (cnt a), Hf (2 + a) (Ph (2 + a) (dbe a i)) u ^ 2 / 1
  simp only [Ph, ← ip_hcb hu, div_one, H u hu] at h1
  --> h1 : 0 ≤ dth a * Kin u u + wp (RV a a) u u + dkap a * ip u u + ∑ x ∈ range (cnt a), ip (cb (dnb (2 + a)) (dbe a x) (hprim (2 + a))) u ^ 2
  let h i := HP (2 + a) (dbe a i)
  let f b i := cb (dnF b) (dal a b i) (Ff b)
  have rh (i) : Rapid (h i) := rHP ..
  have rf (b i) : Rapid (f b i) := rapid_cb (rFf b)
  have pf (b) (hb : b < 2) (i) : Par b (f b i) := par_cb fun _ _ => parPh F hb _
  have ar (b i j) : aR a b i j = ip (f b i) (f b j) - 2 * ip (f b i) (h j) := by
    rw [ip_cb (rFf b) (rf b j), ip_cb (rFf b) (rh j), mul_sum, ← sum_sub_distrib]; refine sum_congr rfl fun k _ => ?_
    --> k : ℕ;  x✝ : k ∈ range (dnF b)
    --> ⊢ dal a b i k * bR a b j k = dal a b i k * ip (Ff b k) (f b j) - 2 * (dal a b i k * ip (Ff b k) (h j))
    have e1 (l) : FF b k l = ip (Ff b k) (Ff b l) := BM0 ..
    have e2 : ip (Ff b k) (h j) = ∑ l ∈ range (dnb b), dF b k l * bH a b j l := by
      refine (ip_cbcb (rapid_prim b) (rapid_h _)).trans ?_; /-> ⊢ bl (dnb b) (dnb (2 + a)) (fun i j => ip (prim b i) (hprim (2 + a) j)) (dF b k) (dbe a j) = … -/ simp only [bl, bH, HX, Hx_eq, ip_comm]
    rw [ip_cb' (rFf b) (rFf b k), e2, bR]; simp only [e1]; /-> ⊢ dal a b i k * (∑ x ∈ range (dnF b), dal a b j x * ip (Ff b k) (Ff b x) - 2 * ∑ l ∈ range (dnb b), dF b k l * bH a b j l) = dal a b i k * ∑ x ∈ range (dnF b), dal a b j x * ip (Ff b k) (Ff b x) - 2 * (dal a b i k * ∑ l ∈ range (dnb b), dF b k l * bH a b j l) -/ ring
  have k1 := F.2.2.1.1
  --> k1 : 0 < dk1
  have h2 := sum_sq_le_of_projection (b := fun i => ip (h i) u - ip (f 0 i) u - ip (f 1 i) u) (y := ip u u) (d := fun _ => dk1 / 2) (fun c => by
    --> c : ℕ → ℝ
    --> ⊢ 2 * ∑ i ∈ range (cnt a), c i * (ip (h i) u - ip (f 0 i) u - ip (f 1 i) u) - quad (cnt a) (fun i j => bHb a 1 i j + aR a 0 i j + aR a 1 i j) c ≤ ip u u
    have q := BM2 F (b := 2 + a) (by omega) (mv (cnt a) c (dbe a))
    --> q : ip (HP (2 + a) (mv (cnt a) c (dbe a))) (HP (2 + a) (mv (cnt a) c (dbe a))) ≤ BM (2 + a) 2 (mv (cnt a) c (dbe a)) (mv (cnt a) c (dbe a))
    rw [BM, bl_mv, HP, ← cb_cb] at q
    --> q : ip (cb (cnt a) c fun i => cb (dnb (2 + a)) (dbe a i) (hprim (2 + a))) (cb (cnt a) c fun i => cb (dnb (2 + a)) (dbe a i) (hprim (2 + a))) ≤ bl (cnt a) (cnt a) (fun i j => bl (dnb (2 + a)) (dnb (2 + a)) (MM (2 + a) 2) (dbe a i) (dbe a j)) c c
    simp only [quad_add, ar, quad_sub, quad_mul, mul_sub, sum_sub_distrib, bb]
    --> ⊢ 2 * ∑ x ∈ range (cnt a), c x * ip (h x) u - 2 * ∑ x ∈ range (cnt a), c x * ip (f 0 x) u - 2 * ∑ x ∈ range (cnt a), c x * ip (f 1 x) u - (quad (cnt a) (fun i j => BM (2 + a) (1 + 1) (dbe a i) (dbe a j)) c + (quad (cnt a) (fun i j => ip (f 0 i) (f 0 j)) c - 2 * quad (cnt a) (fun i j => ip (f 0 i) (h j)) c) + (quad (cnt a) (fun i j => ip (f 1 i) (f 1 j)) c - 2 * quad (cnt a) (fun i j => ip (f 1 i) (h j)) c)) ≤ ip u u
    simp only [quad_bl, ← ip_cbcb (rf _) (rf _), ← ip_cbcb (rf _) rh, ← ip_cb rh hu.rapid, ← ip_cb (rf _) hu.rapid]
    --> ⊢ 2 * ip (cb (cnt a) c h) u - 2 * ip (cb (cnt a) c (f 0)) u - 2 * ip (cb (cnt a) c (f 1)) u - (bl (cnt a) (cnt a) … c c + (ip (cb (cnt a) c (f 0)) (cb (cnt a) c (f 0)) - 2 * ip (cb (cnt a) c (f 0)) (cb (cnt a) c h)) + (ip (cb (cnt a) c (f 1)) (cb (cnt a) c (f 1)) - 2 * ip (cb (cnt a) c (f 1)) (cb (cnt a) c h))) ≤ ip u u
    change ip (cb _ c h) (cb _ c h) ≤ _ at q
    --> q : ip (cb (cnt a) c h) (cb (cnt a) c h) ≤ …
    have z := ip_par (par_cb (n := cnt a) (c := c) fun i _ => pf 0 (by omega) i) (par_cb (n := cnt a) (c := c) fun i _ => pf 1 (by omega) i) (by omega)
    --> z : ip (cb (cnt a) c (f 0)) (cb (cnt a) c (f 1)) = 0
    have r1 := rapid_cb (n := cnt a) (c := c) rh; have r2 := rapid_cb (n := cnt a) (c := c) (rf 0); have r3 := rapid_cb (n := cnt a) (c := c) (rf 1)
    --> r1 : Rapid (cb (cnt a) c h);  r2 : Rapid (cb (cnt a) c (f 0));  r3 : Rapid (cb (cnt a) c (f 1))
    have := two_ip ((r1.sub r2).sub r3) hu.rapid one_pos
    --> this : 2 * ip (fun x => cb (cnt a) c h x - cb (cnt a) c (f 0) x - cb (cnt a) c (f 1) x) u ≤ (ip (fun x => cb (cnt a) c h x - cb (cnt a) c (f 0) x - cb (cnt a) c (f 1) x) fun x => cb (cnt a) c h x - cb (cnt a) c (f 0) x - cb (cnt a) c (f 1) x) / 1 + 1 * ip u u
    have ex {g} (hg : Rapid g) := (ip_sub (r1.sub r2) r3 hg).trans (congrArg (· - _) (ip_sub r1 r2 hg))
    --> ex : ∀ {g : Space → ℝ}, Rapid g → ip (fun x => cb (cnt a) c h x - cb (cnt a) c (f 0) x - cb (cnt a) c (f 1) x) g = ip (cb (cnt a) c h) g - ip (cb (cnt a) c (f 0)) g - ip (cb (cnt a) c (f 1)) g
    have ex' {g} (hg : Rapid g) := (ip_comm ..).trans (ex hg)
    --> ex' : ∀ {g : Space → ℝ}, Rapid g → (ip g fun x => cb (cnt a) c h x - cb (cnt a) c (f 0) x - cb (cnt a) c (f 1) x) = ip (cb (cnt a) c h) g - ip (cb (cnt a) c (f 0)) g - ip (cb (cnt a) c (f 1)) g
    rw [ex hu.rapid, ex ((r1.sub r2).sub r3), ex' r1, ex' r2, ex' r3] at this
    linarith [ip_comm (cb (cnt a) c h) (cb (cnt a) c (f 0)), ip_comm (cb (cnt a) c h) (cb (cnt a) c (f 1)), ip_comm (cb (cnt a) c (f 1)) (cb (cnt a) c (f 0))])
    (F.2.2.2.2.2.1 a ha)
  --> h2 : ∑ i ∈ range (cnt a), (ip (h i) u - ip (f 0 i) u - ip (f 1 i) u) ^ 2 / (dk1 / 2) ≤ ip u u
  rw [← sum_div, div_le_iff₀ (by linarith)] at h2
  --> h2 : ∑ i ∈ range (cnt a), (ip (h i) u - ip (f 0 i) u - ip (f 1 i) u) ^ 2 ≤ ip u u * (dk1 / 2)
  have h3 : ∑ i ∈ range (cnt a), ip (h i) u ^ 2 ≤ ∑ i ∈ range (cnt a), (2 * (ip (h i) u - ip (f 0 i) u - ip (f 1 i) u) ^ 2 + 2 * ip (f b i) u ^ 2) := by
    refine sum_le_sum fun i _ => ?_
    --> i : ℕ;  x✝ : i ∈ range (cnt a)
    --> ⊢ ip (h i) u ^ 2 ≤ 2 * (ip (h i) u - ip (f 0 i) u - ip (f 1 i) u) ^ 2 + 2 * ip (f b i) u ^ 2
    have := sq_nonneg (ip (h i) u - 2 * ip (f b i) u)
    --> this : 0 ≤ (ip (h i) u - 2 * ip (f b i) u) ^ 2
    interval_cases b
    --> hb : 0 < 2;  pu : Par 0 u;  this : 0 ≤ (ip (h i) u - 2 * ip (f 0 i) u) ^ 2
    --> ⊢ ip (h i) u ^ 2 ≤ 2 * (ip (h i) u - ip (f 0 i) u - ip (f 1 i) u) ^ 2 + 2 * ip (f 0 i) u ^ 2
    · rw [ip_par (pf 1 (by omega) i) pu (by omega)]; /-> ⊢ ip (h i) u ^ 2 ≤ 2 * (ip (h i) u - ip (f 0 i) u - 0) ^ 2 + 2 * ip (f 0 i) u ^ 2 -/ linarith
    --> hb : 1 < 2;  pu : Par 1 u;  this : 0 ≤ (ip (h i) u - 2 * ip (f 1 i) u) ^ 2
    --> ⊢ ip (h i) u ^ 2 ≤ 2 * (ip (h i) u - ip (f 0 i) u - ip (f 1 i) u) ^ 2 + 2 * ip (f 1 i) u ^ 2
    · rw [ip_par (pf 0 (by omega) i) pu (by omega)]; /-> ⊢ ip (h i) u ^ 2 ≤ 2 * (ip (h i) u - 0 - ip (f 1 i) u) ^ 2 + 2 * ip (f 1 i) u ^ 2 -/ linarith
  rw [sum_add_distrib, ← mul_sum, ← mul_sum] at h3
  --> h3 : ∑ i ∈ range (cnt a), ip (h i) u ^ 2 ≤ 2 * ∑ i ∈ range (cnt a), … + 2 * ∑ i ∈ range (cnt a), ip (f b i) u ^ 2
  change 0 ≤ _ + ∑ i ∈ range (cnt a), ip (h i) u ^ 2 at h1
  --> h1 : 0 ≤ dth a * Kin u u + wp (RV a a) u u + dkap a * ip u u + ∑ i ∈ range (cnt a), ip (h i) u ^ 2
  linarith
theorem RV_rf (s) {a} (ha : a < 4) (x) : RV s a (rf x) = RV s (if a < 2 then a else 5 - a) x := by
  unfold RV; rw [← rf.norm_map, map_sub, rf_rf]; congr 3; ext k; simp only [rf_apply, pt_apply]
  --> k : Fin 3  ⊢ (if k = 2 then -XX a ↑k else XX a ↑k) = XX (if a < 2 then a else 5 - a) ↑k
  interval_cases a <;> fin_cases k <;> simp [XX]
theorem LV0 : LV 0 96 = fun x => RV 0 0 x + RV 1 1 x + RV 2 2 x + RV 2 3 x := by
  ext x; simp only [LV, zero_add]
  --> x : Space
  --> ⊢ ∑ x_1 ∈ range 96, Lc x_1 * gs (La x_1) (LX x_1) x = RV 0 0 x + RV 1 1 x + RV 2 2 x + RV 2 3 x
  exact (sum24 4 (fun a => a / 4 * 4 + min (a % 4) 2) (· % 4) (by omega) x).trans (by simp [sum_range_succ])
theorem LV1 : LV 96 96 = fun x => RV 4 0 x + RV 5 1 x + RV 6 2 x + RV 6 3 x := by
  ext x; unfold LV Lc La LX; simp only [show ∀ j, (96 + j) / 24 = 4 + j / 24 by omega, show ∀ j, (96 + j) % 24 = j % 24 by omega]
  --> x : Space
  --> ⊢ ∑ x_1 ∈ range 96, rc ((4 + x_1 / 24) / 4 * 4 + min ((4 + x_1 / 24) % 4) 2) (x_1 % 24) * gs (ra ((4 + x_1 / 24) / 4 * 4 + min ((4 + x_1 / 24) % 4) 2) (x_1 % 24)) (fun k => XX ((4 + x_1 / 24) % 4) k) x = …
  exact (sum24 4 (fun a => (4 + a) / 4 * 4 + min ((4 + a) % 4) 2) (fun a => (4 + a) % 4) (by omega) x).trans (by simp [sum_range_succ])
theorem Kin_nonneg (u) : 0 ≤ Kin u u := integral_nonneg fun x => by simp only [← sq, zero_mul, add_zero]; positivity
theorem base (R : Rad.Facts) (F : One.Facts) (hb : b < 2) (hu : Trial u) (pu : Par b u) :
    dkr * ip u u + 2 * wp (LV 96 96) u u ≤ Hf b u u + ∑ j ∈ range (dnF b), ip (Ff b j) u ^ 2 := by
  have s (a) (ha : a < 3) := stage1 R F ha hb hu pu
  --> s : ∀ a < 3, 0 ≤ dth a * Kin u u + wp (RV a a) u u + (dkap a + dk1) * ip u u + 2 * ∑ k ∈ range (cnt a), ip (cb (dnF b) (dal a b k) (Ff b)) u ^ 2
  have r := hu.rapid
  --> r : Rapid u
  have e (z a) (hz : z < 3) : 0 ≤ dth (3 + z) * Kin u u - 2 * wp (RV (4 + z) a) u u + dkap (3 + z) * ip u u := by
    have c := rad_count R (z := 3 + z) (by omega) (pt (XX a))
    --> c : FewBelow Trial (form₁ fun x => vz (3 + z) ‖x - pt (XX a)‖) 0 (cnt (3 + z))
    rw [F.2.2.2.2.2.2.2.1 z hz] at c
    --> c : FewBelow Trial (form₁ fun x => vz (3 + z) ‖x - pt (XX a)‖) 0 0
    have := mul_nonneg (R.2.2.2.2.2.2.1 (3 + z) (by omega)).1.le (indexLE_zero.1 c u hu)
    --> this : 0 ≤ dth (3 + z) * (form₁ (fun x => vz (3 + z) ‖x - pt (XX a)‖) u u - 0 * ∫ (x : Space), u x ^ 2)
    rw [zero_mul, sub_zero, form_vz R (by omega) a hu, zm, zs, if_neg (by omega), if_neg (by omega), show 3 + z + 1 = 4 + z by omega] at this; /-> this : 0 ≤ dth (3 + z) * Kin u u + -2 * wp (RV (4 + z) a) u u + dkap (3 + z) * ip u u -/ linarith
  have m : wp (RV 2 3) u u = wp (RV 2 2) u u := by
    rw [wp, ip, ← int_rf]; refine congrArg _ (funext fun x => ?_)
    --> x : Space  ⊢ RV 2 3 (rf x) * u (rf x) * u (rf x) = (fun x => RV 2 2 x * u x) x * u x
    rw [RV_rf _ (by omega), pu, sgn_eq]; /-> ⊢ RV 2 (if 3 < 2 then 3 else 5 - 3) x * ((if b % 2 = 0 then 1 else -1) * u x) * ((if b % 2 = 0 then 1 else -1) * u x) = (fun x => RV 2 2 x * u x) x * u x -/ split_ifs <;> first | omega | simp
  have p := quad_le (F.2.2.2.2.2.2.1 b hb) fun j => ip (Ff b j) u
  --> p : (quad (dnF b) (fun i j => 2 * ∑ a ∈ range 4, ∑ k ∈ range (cnt (min a 2)), dal (min a 2) b k i * dal (min a 2) b k j) fun j => ip (Ff b j) u) ≤ quad (dnF b) (fun i j => if i = j then 1 else 0) fun j => ip (Ff b j) u
  rw [quad_diagonal, quad_mul, quad_sum] at p
  --> p : (2 * ∑ a ∈ range 4, quad (dnF b) (fun i j => …) fun j => ip (Ff b j) u) ≤ ∑ i ∈ range (dnF b), 1 * ip (Ff b i) u ^ 2
  have z (a k) : mv (dnF b) (fun j => ip (Ff b j) u) (fun i k => dal a b k i) k = ip (cb (dnF b) (dal a b k) (Ff b)) u := by
    rw [ip_cb (rFf b) r, mv]; /-> ⊢ ∑ i ∈ range (dnF b), ip (Ff b i) u * dal a b k i = ∑ i ∈ range (dnF b), dal a b k i * ip (Ff b i) u -/ sring
  simp only [quad_gram, z, one_mul] at p
  --> p : 2 * ∑ x ∈ range 4, ∑ x_1 ∈ range (cnt (min x 2)), ip (cb (dnF b) (dal (min x 2) b x_1) (Ff b)) u ^ 2 ≤ ∑ x ∈ range (dnF b), ip (Ff b x) u ^ 2
  have t := mul_le_mul_of_nonneg_right F.2.2.1.2.2.1 (Kin_nonneg u)
  --> t : (∑ a ∈ range 4, (dth (min a 2) + dth (3 + min a 2))) * Kin u u ≤ tau * Kin u u
  rw [Hf, wp_VV r r, pth, pka, pcn, if_pos hb, if_pos hb, if_pos hb, show plo b = 0 by unfold plo; omega, LV0, LV1, kap]
  --> ⊢ dkr * ip u u + 2 * wp (fun x => RV 4 0 x + RV 5 1 x + RV 6 2 x + RV 6 3 x) u u ≤ tau * Kin u u + (wp (fun x => RV 0 0 x + RV 1 1 x + RV 2 2 x + RV 2 3 x) u u + (dkr + ∑ a ∈ range 4, (dkap (min a 2) + dkap (3 + min a 2) + dk1)) * ip u u) + …
  simp (disch := fun_prop) only [wp_add]
  --> ⊢ dkr * ip u u + 2 * (wp (RV 4 0) u u + wp (RV 5 1) u u + wp (RV 6 2) u u + wp (RV 6 3) u u) ≤ tau * Kin u u + (wp (RV 0 0) u u + wp (RV 1 1) u u + wp (RV 2 2) u u + wp (RV 2 3) u u + …) + …
  simp [sum_range_succ] at p t ⊢
  --> p : 2 * (∑ x ∈ range (cnt 0), ip (cb (dnF b) (dal 0 b x) (Ff b)) u ^ 2 + ∑ x ∈ range (cnt 1), ip (cb (dnF b) (dal 1 b x) (Ff b)) u ^ 2 + ∑ x ∈ range (cnt 2), ip (cb (dnF b) (dal 2 b x) (Ff b)) u ^ 2 + ∑ x ∈ range (cnt 2), ip (cb (dnF b) (dal 2 b x) (Ff b)) u ^ 2) ≤ …
  --> t : (dth 0 + dth 3 + (dth 1 + dth 4) + (dth 2 + dth 5) + (dth 2 + dth 5)) * Kin u u ≤ tau * Kin u u
  --> ⊢ … ≤ tau * Kin u u + (… + (dkr + (dkap 0 + dkap 3 + dk1 + (dkap 1 + dkap 4 + dk1) + (dkap 2 + dkap 5 + dk1) + (dkap 2 + dkap 5 + dk1))) * ip u u) + …
  linarith [s 0 (by omega), s 1 (by omega), s 2 (by omega), e 0 0 (by omega), e 1 1 (by omega), e 2 2 (by omega), e 2 3 (by omega)]
def gf (b i : ℕ) := Ph b (gco b i)
def Q1 (u : Space → ℝ) := Hf 0 u u - wp (LV 96 96) u u
theorem form_sq {Q : (Space → ℝ) → (Space → ℝ) → ℝ} (h : IsForm Trial Q) (hf : Trial f) (hg : Trial g) (s t : ℝ) :
    Q (fun x => s * f x + t * g x) (fun x => s * f x + t * g x) = s ^ 2 * Q f f + 2 * s * t * Q g f + t ^ 2 * Q g g := by
  have := h.expand (n := 2) (u := fun i => if i = 0 then f else g) (fun i _ => by split_ifs <;> assumption)
    (fun i => if i = 0 then s else t) (fun i => if i = 0 then s else t)
  --> this : Q (∑ i ∈ range 2, (if i = 0 then s else t) • if i = 0 then f else g) (∑ i ∈ range 2, (if i = 0 then s else t) • if i = 0 then f else g) = ∑ i ∈ range 2, ∑ j ∈ range 2, (if i = 0 then s else t) * Q (if i = 0 then f else g) (if j = 0 then f else g) * if j = 0 then s else t
  simp [sum_range_succ] at this; rw [h.symm f g hf hg] at this; /-> this : Q (s • f + t • g) (s • f + t • g) = s * Q f f * s + s * Q g f * t + (t * Q g f * s + t * Q g g * t) -/ exact this.trans (by ring)
theorem stage2 (R : Rad.Facts) (F : One.Facts) (hb : b < 2) (hu : Trial u) (pu : Par b u) (c : ℕ → ℝ) :
    2 * ∑ i ∈ range (nk b), c i * ip (gf b i) u - quad (nk b) (G0 b) c ≤ Q1 u + ∑ j ∈ range (dnF b), ip (Ff b j) u ^ 2 := by
  have r := hu.rapid; have kr := F.2.2.1.2.1
  --> r : Rapid u;  kr : 0 < dkr
  obtain ⟨x, hx⟩ : ∃ x, x = mv (nk b) c (dX b) := ⟨_, rfl⟩
  obtain ⟨y, hy⟩ : ∃ y, y = mv (nk b) c (YY b) := ⟨_, rfl⟩
  have lin (Z : ℕ → ℕ → ℝ) {g} (hg : Rapid g) : ip (Ph b (mv (nk b) c Z)) g = ∑ i ∈ range (nk b), c i * ip (Ph b (Z i)) g := by
    rw [Ph, ← cb_cb]; /-> ⊢ ip (cb (nk b) c fun i => cb (dnb b) (Z i) (prim b)) g = ∑ i ∈ range (nk b), c i * ip (Ph b (Z i)) g -/ exact ip_cb (fun i => rPh b (Z i)) hg
  have fx (j) : mv (nk b) c (FX b) j = ip (Ff b j) (Ph b x) := by
    rw [ip_comm, hx, lin _ (rFf b j)]; /-> ⊢ mv (nk b) c (FX b) j = ∑ i ∈ range (nk b), c i * ip (Ph b (dX b i)) (Ff b j) -/ exact sum_congr rfl fun i _ => congrArg _ (BM0 ..)
  have g1 : ∑ i ∈ range (nk b), c i * ip (gf b i) u = ip (Ph b y) u + ∑ j ∈ range (dnF b), ip (Ff b j) (Ph b x) * ip (Ff b j) u := by
    simp only [← fx]; rw [hy, lin _ r, mv_dot, ← sum_add_distrib]; refine sum_congr rfl fun i _ => ?_
    --> i : ℕ;  x✝ : i ∈ range (nk b)
    --> ⊢ c i * ip (gf b i) u = c i * ip (Ph b (YY b i)) u + c i * ∑ j ∈ range (dnF b), FX b i j * ip (Ff b j) u
    simp only [gf, Ff, Ph, ip_cb (rapid_prim b) r]; rw [← mv_dot]; simp only [YY, mv, sub_mul, sum_sub_distrib]; /-> ⊢ c i * ∑ i_1 ∈ range (dnb b), gco b i i_1 * ip (prim b i_1) u = c i * (∑ x ∈ range (dnb b), gco b i x * ip (prim b x) u - ∑ x ∈ range (dnb b), (∑ j ∈ range (dnF b), FX b i j * dF b j x) * ip (prim b x) u) + c i * ∑ j ∈ range (dnb b), (∑ i_1 ∈ range (dnF b), FX b i i_1 * dF b i_1 j) * ip (prim b j) u -/ ring
  have g2 : quad (nk b) (G0 b) c = (BM b 0 y y + bl (dnb b) (dnb b) (MC b 0) y x) / dkr + bl (dnb b) (dnb b) (MC b 1) x x +
      ∑ j ∈ range (dnF b), ip (Ff b j) (Ph b x) ^ 2 := by
    simp only [← fx]; rw [hx, hy, BM, bl_mv, bl_mv, bl_mv, ← quad_gram, ← quad_bl, ← quad_bl, ← quad_bl, ← quad_add, ← quad_div, ← quad_add, ← quad_add]
    --> ⊢ quad (nk b) (G0 b) c = quad (nk b) (fun i j => (bl (dnb b) (dnb b) (MM b 0) (YY b i) (YY b j) + bl (dnb b) (dnb b) (MC b 0) (YY b i) (dX b j)) / dkr + bl (dnb b) (dnb b) (MC b 1) (dX b i) (dX b j) + ∑ a ∈ range (dnF b), FX b i a * FX b j a) c
    refine quad_congr (fun i hi j hj => ?_) c
    --> i : ℕ;  hi : i < nk b;  j : ℕ;  hj : j < nk b  ⊢ G0 b i j = …
    rw [G0, if_pos ⟨hi, hj⟩]; simp only [bl]; rw [← sum_add_distrib]; congr 2
    --> ⊢ (∑ k ∈ range (dnb b), YY b i k * A1 b j k) / dkr = (∑ x ∈ range (dnb b), (YY b i x * ∑ j_1 ∈ range (dnb b), YY b j j_1 * MM b 0 x j_1 + YY b i x * ∑ j_1 ∈ range (dnb b), dX b j j_1 * MC b 0 x j_1)) / dkr
    · congr 1; /-> ⊢ ∑ k ∈ range (dnb b), YY b i k * A1 b j k = ∑ x ∈ range (dnb b), … -/ exact sum_congr rfl fun k hk => by rw [A1, if_pos ⟨hj, mem_range.1 hk⟩, mul_add]
    --> ⊢ ∑ k ∈ range (dnb b), dX b i k * A2 b j k = ∑ i_1 ∈ range (dnb b), dX b i i_1 * ∑ j_1 ∈ range (dnb b), dX b j j_1 * MC b 1 i_1 j_1
    · exact sum_congr rfl fun k hk => by rw [A2, if_pos ⟨hj, mem_range.1 hk⟩]
  have m0 : bl (dnb b) (dnb b) (MC b 0) y x = 2 * dkr * BM b 0 y x - 2 * BM b 1 y x := by
    simp only [bl, MC, if_true, mul_sum, ← sum_sub_distrib]; /-> ⊢ ∑ x_1 ∈ range (dnb b), ∑ i ∈ range (dnb b), y x_1 * (x i * (2 * dkr * MM b 0 x_1 i - 2 * MM b 1 x_1 i)) = ∑ x_1 ∈ range (dnb b), ∑ x_2 ∈ range (dnb b), (2 * dkr * (y x_1 * (x x_2 * MM b 0 x_1 x_2)) - 2 * (y x_1 * (x x_2 * MM b 1 x_1 x_2))) -/ sring
  have m1 : bl (dnb b) (dnb b) (MC b 1) x x = BM b 2 x x / dkr - BM b 1 x x + 2 * BM b 3 x x := by
    simp only [bl, MC, one_ne_zero, if_false, mul_sum, sum_div, ← sum_sub_distrib, ← sum_add_distrib]; /-> ⊢ ∑ x_1 ∈ range (dnb b), ∑ i ∈ range (dnb b), x x_1 * (x i * (MM b 2 x_1 i / dkr - MM b 1 x_1 i + 2 * MM b 3 x_1 i)) = ∑ x_1 ∈ range (dnb b), ∑ x_2 ∈ range (dnb b), (x x_1 * (x x_2 * MM b 2 x_1 x_2) / dkr - x x_1 * (x x_2 * MM b 1 x_1 x_2) + 2 * (x x_1 * (x x_2 * MM b 3 x_1 x_2))) -/ sring
  rw [g1, g2, m0, m1, BM0, BM0, BM1, BM1, BM3]
  --> ⊢ 2 * (ip (Ph b y) u + ∑ j ∈ range (dnF b), ip (Ff b j) (Ph b x) * ip (Ff b j) u) - ((ip (Ph b y) (Ph b y) + (2 * dkr * ip (Ph b y) (Ph b x) - 2 * ip (Ph b y) (HP b x))) / dkr + (BM b 2 x x / dkr - ip (Ph b x) (HP b x) + 2 * wp (LV 96 96) (Ph b x) (Ph b x)) + ∑ j ∈ range (dnF b), ip (Ff b j) (Ph b x) ^ 2) ≤ …
  have h2 := div_le_div_of_nonneg_right (BM2 F (b := b) (by omega) x) kr.le
  --> h2 : ip (HP b x) (HP b x) / dkr ≤ BM b 2 x x / dkr
  have hx (g) (hg : Trial g) : Hf b (Ph b x) g = ip (HP b x) g := (ip_hcb hg _ _).symm
  have tX := tPh b x; have rY := rPh b y; have rH := rHP b x; have pX := parPh F hb x
  --> tX : Trial (Ph b x);  rY : Rapid (Ph b y);  rH : Rapid (HP b x);  pX : Par b (Ph b x)
  clear fx g1 g2 lin m0 m1
  generalize Ph b x = X at *; generalize Ph b y = Z at *; generalize HP b x = H at *
  --> X : Space → ℝ;  tX : Trial X;  pX : Par b X;  Z : Space → ℝ;  rY : Rapid Z;  H : Space → ℝ
  --> h2 : ip H H / dkr ≤ BM b 2 x x / dkr;  rH : Rapid H
  --> hx : ∀ (g : Space → ℝ), Trial g → Hf b X g = ip H g
  --> ⊢ 2 * (ip Z u + ∑ j ∈ range (dnF b), ip (Ff b j) X * ip (Ff b j) u) - ((ip Z Z + (2 * dkr * ip Z X - 2 * ip Z H)) / dkr + (BM b 2 x x / dkr - ip X H + 2 * wp (LV 96 96) X X) + ∑ j ∈ range (dnF b), ip (Ff b j) X ^ 2) ≤ …
  have rX := tX.rapid
  --> rX : Rapid X
  have B := base R F hb (u := fun z => u z - X z) (by fun_prop) fun z => by simp only [pu z, pX z]; /-> z : Space  ⊢ sgn b * u z - sgn b * X z = sgn b * (u z - X z) -/ ring
  --> B : ((dkr * ip (fun z => u z - X z) fun z => u z - X z) + 2 * wp (LV 96 96) (fun z => u z - X z) fun z => u z - X z) ≤ (Hf b (fun z => u z - X z) fun z => u z - X z) + ∑ j ∈ range (dnF b), (ip (Ff b j) fun z => u z - X z) ^ 2
  have e1 := form_sq (Hf_form b) hu tX 1 (-1)
  --> e1 : (Hf b (fun x => 1 * u x + -1 * X x) fun x => 1 * u x + -1 * X x) = 1 ^ 2 * Hf b u u + 2 * 1 * -1 * Hf b X u + (-1) ^ 2 * Hf b X X
  simp only [one_mul, neg_one_mul, ← sub_eq_add_neg] at e1
  --> e1 : (Hf b (fun x => u x - X x) fun x => u x - X x) = …
  rw [e1, hx u hu, hx X tX] at B
  --> B : … ≤ 1 ^ 2 * Hf b u u + 2 * 1 * -1 * ip H u + (-1) ^ 2 * ip H X + …
  simp only [ip_sub' r rX (rFf b _), sub_sq, sum_add_distrib, sum_sub_distrib, mul_assoc (2 : ℝ), ← mul_sum, mul_comm (ip (Ff b _) u)] at B
  --> B : … ≤ 1 ^ 2 * Hf b u u + 2 * (1 * -1 * ip H u) + (-1) ^ 2 * ip H X + (∑ x ∈ range (dnF b), ip (Ff b x) u ^ 2 - 2 * ∑ i ∈ range (dnF b), ip (Ff b i) X * ip (Ff b i) u + ∑ x ∈ range (dnF b), ip (Ff b x) X ^ 2)
  have C := two_ip (rY.sub rH) (r.sub rX) kr
  --> C : (2 * ip (fun x => Z x - H x) fun x => u x - X x) ≤ (ip (fun x => Z x - H x) fun x => Z x - H x) / dkr + dkr * ip (fun x => u x - X x) fun x => u x - X x
  rw [ip_sub rY rH (r.sub rX), ip_sub' r rX rY, ip_sub' r rX rH, ip_sub rY rH (rY.sub rH), ip_sub' rY rH rY, ip_sub' rY rH rH, ip_comm H Z] at C
  --> C : 2 * (ip Z u - ip Z X - (ip H u - ip H X)) ≤ (ip Z Z - ip Z H - (ip Z H - ip H H)) / dkr + …
  have E : wp (LV 96 96) u u ≤ 2 * wp (LV 96 96) X X + 2 * wp (LV 96 96) (fun z => u z - X z) (fun z => u z - X z) := by
    have i {f} (hf : Rapid f) := wp_int (Lslow 96 96).weight hf hf
    --> i : ∀ {f : Space → ℝ}, Rapid f → Integrable (fun x => LV 96 96 x * f x * f x) volume
    simp only [wp, ip, ← integral_const_mul]; rw [← integral_add ((i rX).const_mul 2) ((i (r.sub rX)).const_mul 2)]
    --> ⊢ ∫ (x : Space), LV 96 96 x * u x * u x ≤ ∫ (a : Space), 2 * (LV 96 96 a * X a * X a) + 2 * (LV 96 96 a * (u a - X a) * (u a - X a))
    refine integral_mono (i r) (((i rX).const_mul 2).add ((i (r.sub rX)).const_mul 2)) fun z => ?_
    --> z : Space
    --> ⊢ LV 96 96 z * u z * u z ≤ 2 * (LV 96 96 z * X z * X z) + 2 * (LV 96 96 z * (u z - X z) * (u z - X z))
    have : 0 ≤ LV 96 96 z := sum_nonneg fun j hj => mul_nonneg (F.2.2.1.2.2.2 j (mem_range.1 hj)) (exp_pos _).le
    beta_reduce; linarith [mul_nonneg this (sq_nonneg (u z - 2 * X z))]
  have : Hf 0 u u = Hf b u u := by interval_cases b <;> rfl
  rw [Q1, this, ip_comm X H]
  --> ⊢ … - (… + (BM b 2 x x / dkr - ip H X + 2 * wp (LV 96 96) X X) + …) ≤ Hf b u u - wp (LV 96 96) u u + …
  have : 2 * dkr * ip Z X / dkr = 2 * ip Z X := by field_simp
  simp only [add_div, sub_div, this] at C ⊢; simp only [mul_div_assoc]; /-> C : … ≤ ip Z Z / dkr - ip Z H / dkr - (ip Z H / dkr - ip H H / dkr) + …  ⊢ … - (ip Z Z / dkr + (2 * ip Z X - 2 * (ip Z H / dkr)) + … + …) ≤ … -/ linarith
theorem Q1_split (hu : Trial u) : ∃ v : ℕ → Space → ℝ, (∀ b, Trial (v b) ∧ Par b (v b) ∧ ∀ g, Rapid g → Par b g → ip g (v b) = ip g u) ∧
    Q1 u = Q1 (v 0) + Q1 (v 1) := by
  have ht : Trial fun x => u (rf x) := hu.comp (Proper.isometry rf)
  refine ⟨fun b x => 1 / 2 * u x + sgn b / 2 * u (rf x), fun b => ⟨(hu.const_mul _).add (ht.const_mul _), fun x => ?_, fun g hg pg => ?_⟩, ?_⟩
  --> b : ℕ;  x : Space
  --> ⊢ (fun b x => 1 / 2 * u x + sgn b / 2 * u (rf x)) b (rf x) = sgn b * (fun b x => 1 / 2 * u x + sgn b / 2 * u (rf x)) b x
  · simp only [rf_rf, sgn_eq]; /-> ⊢ 1 / 2 * u (rf x) + (if b % 2 = 0 then 1 else -1) / 2 * u x = (if b % 2 = 0 then 1 else -1) * (1 / 2 * u x + (if b % 2 = 0 then 1 else -1) / 2 * u (rf x)) -/ split_ifs <;> ring
  --> b : ℕ;  g : Space → ℝ;  hg : Rapid g;  pg : Par b g
  --> ⊢ ip g ((fun b x => 1 / 2 * u x + sgn b / 2 * u (rf x)) b) = ip g u
  · have e (t : ℝ) (f : Space → ℝ) : ip (fun x => t * f x) g = t * ip f g := wp_const t
    have : ip (fun x => u (rf x)) g = sgn b * ip g u := by
      rw [ip, ← int_rf, ip, ← integral_const_mul]; congr 1; ext x; rw [rf_rf, pg]; /-> x : Space  ⊢ u x * (sgn b * g x) = sgn b * (g x * u x) -/ ring
    rw [ip_comm, ip_add (hu.const_mul _).rapid (ht.const_mul _).rapid hg, e, e, this, ip_comm u, sgn_eq]; /-> ⊢ 1 / 2 * ip g u + (if b % 2 = 0 then 1 else -1) / 2 * ((if b % 2 = 0 then 1 else -1) * ip g u) = ip g u -/ split_ifs <;> ring
  --> ⊢ Q1 u = Q1 ((fun b x => 1 / 2 * u x + sgn b / 2 * u (rf x)) 0) + Q1 ((fun b x => 1 / 2 * u x + sgn b / 2 * u (rf x)) 1)
  have q : IsForm Trial fun f g => Hf 0 f g - wp (LV 96 96) f g := by
    have := (Hf_form 0).sub (isForm_potential (Lslow 96 96).weight); simp only [← mul_assoc] at this; /-> this : IsForm Trial fun f g => Hf 0 f g - ∫ (x : Space), LV 96 96 x * f x * g x -/ exact this
  have w (V : Space → ℝ) (h : ∀ x, V (rf x) = V x) : wp V (fun x => u (rf x)) (fun x => u (rf x)) = wp V u u := by
    rw [wp, ip, ← int_rf]; simp only [h, rf_rf]; /-> ⊢ ∫ (x : Space), V x * u x * u x = wp V u u -/ rfl
  have k : Kin (fun x => u (rf x)) (fun x => u (rf x)) = Kin u u := by
    simp only [Kin, form₁, zero_mul, add_zero]; conv_rhs => rw [← int_rf]
    --> ⊢ ∫ (x : Space), ∑ k, pd (unit k) (fun x => u (rf x)) x * pd (unit k) (fun x => u (rf x)) x / 2 = ∫ (x : Space), ∑ k, pd (unit k) u (rf x) * pd (unit k) u (rf x) / 2
    congr 1; ext x; refine sum_congr rfl fun k _ => ?_
    --> x : Space;  k : Fin 3;  x✝ : k ∈ univ
    --> ⊢ pd (unit k) (fun x => u (rf x)) x * pd (unit k) (fun x => u (rf x)) x / 2 = pd (unit k) u (rf x) * pd (unit k) u (rf x) / 2
    have : pd (unit k) (fun x => u (rf x)) x = fderiv ℝ u (rf x) (rf (unit k)) :=
      congrArg (· (unit k)) (rf.toContinuousLinearEquiv.comp_right_fderiv (f := u) (x := x))
    have e : rf (unit k) = if k = 2 then -unit k else unit k := by
      ext j; rw [rf_apply]; /-> j : Fin 3  ⊢ (if j = 2 then -(unit k).ofLp j else (unit k).ofLp j) = (if k = 2 then -unit k else unit k).ofLp j -/ fin_cases k <;> fin_cases j <;> simp [unit]
    rw [this, e]; /-> ⊢ (fderiv ℝ u (rf x)) (if k = 2 then -unit k else unit k) * (fderiv ℝ u (rf x)) (if k = 2 then -unit k else unit k) / 2 = … -/ split_ifs <;> simp [pd]
  have inv : Q1 (fun x => u (rf x)) = Q1 u := by
    unfold Q1 Hf; rw [k, w, w]
    --> ⊢ ∀ (x : Space), LV 96 96 (rf x) = LV 96 96 x
    · intro x; simp [LV1, RV_rf]; /-> x : Space  ⊢ RV 4 0 x + RV 5 1 x + RV 6 3 x + RV 6 2 x = RV 4 0 x + RV 5 1 x + RV 6 2 x + RV 6 3 x -/ ring
    --> ⊢ ∀ (x : Space), VV 0 (rf x) = VV 0 x
    · intro x; simp [VV, plo, pcn, LV0, RV_rf]; /-> x : Space  ⊢ RV 0 0 x + RV 1 1 x + RV 2 3 x + RV 2 2 x = RV 0 0 x + RV 1 1 x + RV 2 2 x + RV 2 3 x -/ ring
  have a := form_sq q hu ht (1 / 2) (sgn 0 / 2); have b := form_sq q hu ht (1 / 2) (sgn 1 / 2)
  simp only [Q1] at inv ⊢; rw [a, b, inv]; simp only [sgn]; /-> inv : ((Hf 0 (fun x => u (rf x)) fun x => u (rf x)) - wp (LV 96 96) (fun x => u (rf x)) fun x => u (rf x)) = Hf 0 u u - wp (LV 96 96) u u  ⊢ (long) -/ ring
theorem one_body (R : Rad.Facts) (F : One.Facts) {N : ℕ → ℕ → ℕ → ℝ}
    (hN : ∀ b < 2, ∀ c, quad (nk b) (fun i j => bl (dng b) (dng b) (N b) (GG b i) (GG b j) +
      ∑ k ∈ range (dnF b), GG b i (dng b + k) * GG b j (dng b + k)) c ≤ quad (nk b) (GG b) c) (hu : Trial u) :
    ∑ b ∈ range 2, quad (dng b) (N b) (fun k => ip (prim b k) u) ≤ Q1 u := by
  obtain ⟨v, hv, e⟩ := Q1_split hu
  --> v : ℕ → Space → ℝ
  --> hv : ∀ (b : ℕ), Trial (v b) ∧ Par b (v b) ∧ ∀ (g : Space → ℝ), Rapid g → Par b g → ip g (v b) = ip g u
  --> e : Q1 u = Q1 (v 0) + Q1 (v 1)
  suffices ∀ b < 2, quad (dng b) (N b) (fun k => ip (prim b k) u) ≤ Q1 (v b) by
    --> this : ∀ b < 2, (quad (dng b) (N b) fun k => ip (prim b k) u) ≤ Q1 (v b)
    rw [e, sum_range_succ, sum_range_one]; /-> ⊢ ((quad (dng 0) (N 0) fun k => ip (prim 0 k) u) + quad (dng 1) (N 1) fun k => ip (prim 1 k) u) ≤ Q1 (v 0) + Q1 (v 1) -/ exact add_le_add (this 0 (by omega)) (this 1 (by omega))
  intro b hb; obtain ⟨t, p, i⟩ := hv b
  --> b : ℕ;  hb : b < 2;  t : Trial (v b);  p : Par b (v b)
  --> i : ∀ (g : Space → ℝ), Rapid g → Par b g → ip g (v b) = ip g u
  obtain ⟨le, pp⟩ := F.2.2.2.1 b hb
  --> le : dng b ≤ dnb b;  pp : ∀ k < dnb b, fpar (2 * dpf b k 2) = b % 2
  have gg (c) : quad (nk b) (GG b) c = quad (nk b) (G0 b) c + 0.00000002 * ∑ i ∈ range (nk b), c i ^ 2 := by
    unfold GG; /-> ⊢ quad (nk b) (fun i j => (G0 b i j + G0 b j i) / 2 + if i = j then 2e-8 else 0) c = … -/ rw [quad_add, quad_sym, quad_diagonal, mul_sum]
  obtain ⟨c, hc⟩ := solve_pd (n := nk b) (W := GG b) (ε := 0.00000002) (by norm_num) (fun c => by
    --> c : ℕ → ℝ  ⊢ 2e-8 * ∑ i ∈ range (nk b), c i ^ 2 ≤ quad (nk b) (GG b) c
    have := stage2 R F hb Trial.zero (fun _ => by simp) c
    --> this : (2 * ∑ i ∈ range (nk b), c i * ip (gf b i) fun x => 0) - quad (nk b) (G0 b) c ≤ (Q1 fun x => 0) + ∑ j ∈ range (dnF b), (ip (Ff b j) fun x => 0) ^ 2
    simp [ip, Q1, Hf, wp, Kin, form₁, pd_const] at this; linarith [gg c]) fun i => ip (gf b i) (v b)
  --> c : ℕ → ℝ;  hc : ∀ j < nk b, ip (gf b j) (v b) = mv (nk b) c (GG b) j
  have h1 := stage2 R F hb t p c
  --> h1 : 2 * ∑ i ∈ range (nk b), c i * ip (gf b i) (v b) - quad (nk b) (G0 b) c ≤ Q1 (v b) + ∑ j ∈ range (dnF b), ip (Ff b j) (v b) ^ 2
  have h2 := hN b hb c
  --> h2 : quad (nk b) (fun i j => bl (dng b) (dng b) (N b) (GG b i) (GG b j) + ∑ k ∈ range (dnF b), GG b i (dng b + k) * GG b j (dng b + k)) c ≤ quad (nk b) (GG b) c
  have : ∑ i ∈ range (nk b), c i * ip (gf b i) (v b) = quad (nk b) (GG b) c := by
    rw [quad_bl, bl_swap]; /-> ⊢ ∑ i ∈ range (nk b), c i * ip (gf b i) (v b) = bl (nk b) (nk b) (fun i j => GG b j i) c c -/ exact sum_congr rfl fun j hj => by rw [hc j (mem_range.1 hj), mv]
  rw [quad_add, quad_gram, quad_bl, ← bl_mv, ← quad_bl, quad_vec (d := fun k => ip (prim b k) u),
    sum_congr rfl (g := fun j => ip (Ff b j) (v b) ^ 2)] at h2
  --> h2 : (quad (dng b) (N b) fun k => ip (prim b k) u) + ∑ j ∈ range (dnF b), ip (Ff b j) (v b) ^ 2 ≤ quad (nk b) (GG b) c
  · linarith [gg c, show 0 ≤ ∑ i ∈ range (nk b), c i ^ 2 by positivity]
  --> h2 : (quad (dng b) (N b) fun k => ip (prim b k) u) + ∑ a ∈ range (dnF b), mv (nk b) c (fun i k => GG b i (dng b + k)) a ^ 2 ≤ quad (nk b) (GG b) c
  --> ⊢ ∀ x ∈ range (dnF b), mv (nk b) c (fun i k => GG b i (dng b + k)) x ^ 2 = ip (Ff b x) (v b) ^ 2
  · intro j hj; congr 1; refine (hc (dng b + j) (by simpa [nk] using hj)).symm.trans ?_
    --> j : ℕ;  hj : j ∈ range (dnF b)  ⊢ ip (gf b (dng b + j)) (v b) = ip (Ff b j) (v b)
    unfold gf gco; /-> ⊢ ip (Ph b fun k => if dng b + j < dng b then if dng b + j = k then 1 else 0 else dF b (dng b + j - dng b) k) (v b) = ip (Ff b j) (v b) -/ simp [Ff]
  --> h2 : quad (dng b) (N b) (mv (nk b) c (GG b)) + ∑ a ∈ range (dnF b), mv (nk b) c (fun i k => GG b i (dng b + k)) a ^ 2 ≤ quad (nk b) (GG b) c
  --> ⊢ ∀ i < dng b, mv (nk b) c (GG b) i = ip (prim b i) u
  · intro k hk; rw [← hc k (by unfold nk; omega), ← i _ (rapid_prim ..) (par_prim (pp k (by omega)))]
    --> k : ℕ;  hk : k < dng b  ⊢ ip (gf b k) (v b) = ip (prim b k) (v b)
    congr 1; ext x; /-> x : Space  ⊢ gf b k x = prim b k x -/ simp [gf, Ph, cb, gco, hk, hk.trans_le le]
end Y
end
end

-- Module Rdm
section
noncomputable section
namespace Y
open QM Numerics QM.Fock QM.SpinOrbitals
open Finset hiding val
variable (m : QM.SpinOrbitals (· % 2) (spinCount 17 9)) (M : ℕ)
def g1f (p q : ℕ) : ℝ := ∑ s ∈ range 2, m.γ (2 * p + s) (2 * q + s)
def g2f (p q r u : ℕ) : ℝ := ∑ s ∈ range 2, ∑ t ∈ range 2, m.Γ (2 * p + s) (2 * q + t) (2 * r + s) (2 * u + t)
def Gram {ι : Type} (A : ι → ι → ℝ) : Prop := ∀ (S : Finset ι) (G : ι → ι → ℝ),
  (∀ x : ι → ℝ, 0 ≤ ∑ a ∈ S, ∑ b ∈ S, x a * G a b * x b) → 0 ≤ ∑ a ∈ S, ∑ b ∈ S, G a b * A a b
variable {ι : Type} {A B : ι → ι → ℝ}
theorem Gram.inner (v : ι → Fock) : Gram fun a b => inner ℝ (v a) (v b) := by
  classical
  intro S G h
  --> S : Finset ι;  G : ι → ι → ℝ;  h : ∀ (x : ι → ℝ), 0 ≤ ∑ a ∈ S, ∑ b ∈ S, x a * G a b * x b
  --> ⊢ 0 ≤ ∑ a ∈ S, ∑ b ∈ S, G a b * (fun a b => Inner.inner ℝ (v a) (v b)) a b
  obtain ⟨L, hL⟩ := psd_factor (Fock.psd_inner #S fun i => if h : i < #S then v (S.equivFin.symm ⟨i, h⟩) else 0) fun _ _ _ _ => real_inner_comm ..
  --> L : ℕ → Fin #S → ℝ
  --> hL : ∀ i < #S, ∀ j < #S, Inner.inner ℝ (if h : i < #S then v ↑(S.equivFin.symm ⟨i, h⟩) else 0) (if h : j < #S then v ↑(S.equivFin.symm ⟨j, h⟩) else 0) = ∑ a, L i a * L j a
  refine (sum_nonneg (s := univ) fun k _ => h fun a => if h : a ∈ S then L (S.equivFin ⟨a, h⟩) k else 0).trans_eq ?_
  --> ⊢ (∑ i, ∑ a ∈ S, ∑ b ∈ S, (if h : a ∈ S then L (↑(S.equivFin ⟨a, h⟩)) i else 0) * G a b * if h : b ∈ S then L (↑(S.equivFin ⟨b, h⟩)) i else 0) = …
  simp only [sum_comm (s := univ) (t := S)]; refine sum_congr rfl fun a ha => sum_congr rfl fun b hb => ?_
  --> a : ι;  ha : a ∈ S;  b : ι;  hb : b ∈ S
  --> ⊢ (∑ x, (if h : a ∈ S then L (↑(S.equivFin ⟨a, h⟩)) x else 0) * G a b * if h : b ∈ S then L (↑(S.equivFin ⟨b, h⟩)) x else 0) = G a b * Inner.inner ℝ (v a) (v b)
  have := hL _ (S.equivFin ⟨a, ha⟩).2 _ (S.equivFin ⟨b, hb⟩).2
  --> this : Inner.inner ℝ (if h : ↑(S.equivFin ⟨a, ha⟩) < #S then v ↑(S.equivFin.symm ⟨↑(S.equivFin ⟨a, ha⟩), h⟩) else 0) (if h : ↑(S.equivFin ⟨b, hb⟩) < #S then v ↑(S.equivFin.symm ⟨↑(S.equivFin ⟨b, hb⟩), h⟩) else 0) = ∑ a_1, L (↑(S.equivFin ⟨a, ha⟩)) a_1 * L (↑(S.equivFin ⟨b, hb⟩)) a_1
  simp only [Fin.is_lt, dif_pos, Fin.eta, Equiv.symm_apply_apply] at this
  --> this : Inner.inner ℝ (v a) (v b) = ∑ a_1, L (↑(S.equivFin ⟨a, ha⟩)) a_1 * L (↑(S.equivFin ⟨b, hb⟩)) a_1
  rw [this, mul_sum]; simp only [dif_pos ha, dif_pos hb]; /-> ⊢ ∑ x, L (↑(S.equivFin ⟨a, ha⟩)) x * G a b * L (↑(S.equivFin ⟨b, hb⟩)) x = ∑ i, G a b * (L (↑(S.equivFin ⟨a, ha⟩)) i * L (↑(S.equivFin ⟨b, hb⟩)) i) -/ sring
theorem Gram.add (h : Gram A) (g : Gram B) : Gram fun a b => A a b + B a b := fun S G p => by
  simpa only [mul_add, sum_add_distrib] using add_nonneg (h S G p) (g S G p)
theorem Gram.congr (h : Gram A) (e : ∀ a b, A a b = B a b) : Gram B := by rwa [← funext₂ e]
theorem dd (p q : ℕ) : δ (2 * p) (2 * q) = δ p q ∧ δ (2 * p + 1) (2 * q + 1) = δ p q ∧ δ (2 * p + 1) (2 * q) = 0 ∧ δ (2 * p) (2 * q + 1) = 0 := by
  unfold δ; refine ⟨?_, ?_, ?_, ?_⟩ <;> split_ifs <;> first | rfl | omega
def ex (s t : ℕ) (x : ℕ × ℕ) : Fock := m.c (2 * x.2 + t) (m.a (2 * x.1 + s) m.Ψ)
theorem ex_s (x y : ℕ × ℕ) : inner ℝ (ex m 0 0 x + ex m 1 1 x) (ex m 0 0 y + ex m 1 1 y) = δ x.2 y.2 * g1f m x.1 y.1 + g2f m x.1 y.2 x.2 y.1 := by
  simp only [g2f, m.Γ_swap_right _ _ (2 * x.2 + _)]
  --> ⊢ … = δ x.2 y.2 * g1f m x.1 y.1 + ∑ x_1 ∈ range 2, ∑ x_2 ∈ range 2, -m.Γ (2 * x.1 + x_1) (2 * y.2 + x_2) (2 * y.1 + x_2) (2 * x.2 + x_1)
  simp only [ex, inner_add_left, inner_add_right, m.G, g1f, sum_range_succ, sum_range_zero, add_zero, dd]; ring
theorem ex_1 (x : ℕ × ℕ) : inner ℝ (ex m 0 0 x + ex m 1 1 x) m.Ψ = g1f m x.1 x.2 := by
  simp only [ex, inner_add_left, m.adjoint, g1f, sum_range_succ, sum_range_zero, zero_add, γ]
theorem gram_t : Gram fun x y : ℕ × ℕ => 3 * (δ x.2 y.2 * g1f m x.1 y.1) - 2 * g2f m x.1 y.2 y.1 x.2 - g2f m x.1 y.2 x.2 y.1 := by
  have a := (Gram.inner (ex m 0 1)).add (.inner (ex m 1 0))
  --> a : Gram fun a b => inner ℝ (ex m 0 1 a) (ex m 0 1 b) + inner ℝ (ex m 1 0 a) (ex m 1 0 b)
  refine ((a.add a).add (.inner fun x => ex m 0 0 x - ex m 1 1 x)).congr fun x y => ?_
  --> x y : ℕ × ℕ
  --> ⊢ inner ℝ (ex m 0 1 x) (ex m 0 1 y) + inner ℝ (ex m 1 0 x) (ex m 1 0 y) + (inner ℝ (ex m 0 1 x) (ex m 0 1 y) + inner ℝ (ex m 1 0 x) (ex m 1 0 y)) + inner ℝ (ex m 0 0 x - ex m 1 1 x) (ex m 0 0 y - ex m 1 1 y) = …
  conv_rhs => arg 2; simp only [g2f, m.Γ_swap_right _ _ (2 * x.2 + _)]
  --> ⊢ … = … - ∑ x_1 ∈ range 2, ∑ x_2 ∈ range 2, -m.Γ (2 * x.1 + x_1) (2 * y.2 + x_2) (2 * y.1 + x_2) (2 * x.2 + x_1)
  simp only [ex, inner_sub_left, inner_sub_right, m.G, g1f, g2f, sum_range_succ, sum_range_zero, add_zero, dd]; ring
theorem gram_q : Gram fun x y : ℕ × ℕ => 4 * (δ x.2 y.2 * δ x.1 y.1) - 2 * (δ x.1 y.2 * δ x.2 y.1) - 2 * (δ x.1 y.1 * g1f m x.2 y.2) -
    2 * (δ x.2 y.2 * g1f m x.1 y.1) + δ x.1 y.2 * g1f m x.2 y.1 + δ x.2 y.1 * g1f m x.1 y.2 + g2f m x.1 x.2 y.1 y.2 := by
  have a (s t) := Gram.inner fun x : ℕ × ℕ => m.c (2 * x.1 + s) (m.c (2 * x.2 + t) m.Ψ)
  --> a : ∀ (s t : ℕ), Gram fun a b => inner ℝ ((m.c (2 * a.1 + s)) ((m.c (2 * a.2 + t)) m.Ψ)) ((m.c (2 * b.1 + s)) ((m.c (2 * b.2 + t)) m.Ψ))
  refine ((((a 0 0).add (a 0 1)).add (a 1 0)).add (a 1 1)).congr fun x y => ?_
  --> x y : ℕ × ℕ  ⊢ (long)
  simp only [m.Q, m.γ_comm (2 * y.1 + _), m.γ_comm (2 * y.2 + _), m.Γ_comm (2 * y.1 + _)]
  simp only [g1f, g2f, sum_range_succ, sum_range_zero, add_zero, dd]; ring
def outf (v w : Fock) : ℝ := ∑ s ∈ range 2, (inner ℝ v (m.total s w) - ∑ r ∈ range M, inner ℝ (m.a (2 * r + s) v) (m.a (2 * r + s) w))
theorem out_psd (n) (v : ℕ → Fock) : psd n fun i j => outf m M (v i) (v j) := psd_sum fun s hs => by
  --> ⊢ psd n fun i j => inner ℝ (v i) ((m.total s) (v j)) - ∑ r ∈ range M, inner ℝ ((m.a (2 * r + s)) (v i)) ((m.a (2 * r + s)) (v j))
  have := m.psd_outside s (I := (range M).image (2 * · + s)) (by simp at hs ⊢; omega) n v
  --> this : psd n fun i j => inner ℝ (v i) ((m.total s) (v j)) - ∑ r ∈ image (fun x => 2 * x + s) (range M), inner ℝ ((m.a r) (v i)) ((m.a r) (v j))
  simpa only [sum_image (g := (2 * · + s)) (s := range M) (by intro a _ b _; simp)] using this
def No : ℝ := 17 - ∑ r ∈ range M, g1f m r r
def Ct (p q : ℕ) : ℝ := 16 * g1f m p q - ∑ r ∈ range M, g2f m p r q r
theorem sc : (spinCount 17 9 0 : ℝ) = 9 ∧ (spinCount 17 9 1 : ℝ) = 8 := by simp [spinCount]
theorem d2 (p : ℕ) : δ (p % 2) 1 = 1 - δ (p % 2) 0 := by unfold δ; split_ifs <;> first | omega | norm_num
theorem No_nn : 0 ≤ No m M := by
  have := out_psd m M 1 (fun _ => m.Ψ) fun _ => 1
  --> this : 0 ≤ ∑ i ∈ range 1, ∑ j ∈ range 1, 1 * (fun i j => outf m M m.Ψ m.Ψ) i j * 1
  simp only [outf, sum_range_succ, sum_range_zero, m.total_Ψ, real_inner_smul_right, m.normal, sc] at this
  --> this : 0 ≤ 0 + (0 + 1 * (0 + (9 * 1 - ∑ r ∈ range M, inner ℝ ((m.a (2 * r + 0)) m.Ψ) ((m.a (2 * r + 0)) m.Ψ)) + (8 * 1 - ∑ r ∈ range M, inner ℝ ((m.a (2 * r + 1)) m.Ψ) ((m.a (2 * r + 1)) m.Ψ))) * 1)
  simp only [No, g1f, sum_range_succ, sum_range_zero, zero_add, sum_add_distrib, γ]; /-> ⊢ 0 ≤ 17 - (∑ x ∈ range M, inner ℝ ((m.a (2 * x + 0)) m.Ψ) ((m.a (2 * x + 0)) m.Ψ) + ∑ x ∈ range M, inner ℝ ((m.a (2 * x + 1)) m.Ψ) ((m.a (2 * x + 1)) m.Ψ)) -/ linarith
theorem c1_psd : psd M (Ct m M) := psd_congr (psd_sum (s := range 2) fun t _ => out_psd m M M fun p => m.a (2 * p + t) m.Ψ) fun p _ q _ => by
  --> ⊢ ∑ a ∈ range 2, outf m M ((m.a (2 * p + a)) m.Ψ) ((m.a (2 * q + a)) m.Ψ) = Ct m M p q
  simp only [outf, sum_range_succ, sum_range_zero, m.total_a, m.total_Ψ, map_smul, inner_sub_right, real_inner_smul_right, sc, d2,
    Ct, g1f, g2f, γ, Γ, zero_add, sum_add_distrib]; ring
theorem c2_psd : psd M fun p q => 2 * No m M * δ p q - Ct m M p q := psd_congr
    (psd_transpose (psd_sum (s := range 2) fun t _ => out_psd m M M fun p => m.c (2 * p + t) m.Ψ)) fun p hp q hq => by
  --> ⊢ ∑ a ∈ range 2, outf m M ((m.c (2 * q + a)) m.Ψ) ((m.c (2 * p + a)) m.Ψ) = 2 * No m M * δ p q - Ct m M p q
  have e (r p q) : inner ℝ (m.a r (m.c q m.Ψ)) (m.a r (m.c p m.Ψ)) = δ q r * δ p r + δ q p * m.γ r r - δ q r * m.γ p r - δ p r * m.γ r q - m.Γ p r q r := by
    have a := m.inner_c r r (m.c q m.Ψ) (m.c p m.Ψ)
    --> a : inner ℝ ((m.c r) ((m.c q) m.Ψ)) ((m.c r) ((m.c p) m.Ψ)) = δ r r * inner ℝ ((m.c q) m.Ψ) ((m.c p) m.Ψ) - inner ℝ ((m.a r) ((m.c q) m.Ψ)) ((m.a r) ((m.c p) m.Ψ))
    rw [m.cc r q, m.cc r p, inner_neg_neg, m.Q, m.inner_c q p, m.normal, δ_comm r p, show δ r r = 1 by simp [δ]] at a
    --> a : δ q p * 1 - δ q r * δ p r - δ q p * m.γ r r - 1 * m.γ p q + δ q r * m.γ p r + δ p r * m.γ r q + m.Γ p r q r = 1 * (δ q p * 1 - inner ℝ ((m.a p) m.Ψ) ((m.a q) m.Ψ)) - …
    simp only [γ] at a ⊢; /-> a : δ q p * 1 - δ q r * δ p r - δ q p * inner ℝ ((m.a r) m.Ψ) ((m.a r) m.Ψ) - 1 * inner ℝ ((m.a p) m.Ψ) ((m.a q) m.Ψ) + δ q r * inner ℝ ((m.a p) m.Ψ) ((m.a r) m.Ψ) + δ p r * inner ℝ ((m.a r) m.Ψ) ((m.a q) m.Ψ) + m.Γ p r q r = …  ⊢ … = δ q r * δ p r + δ q p * inner ℝ ((m.a r) m.Ψ) ((m.a r) m.Ψ) - δ q r * inner ℝ ((m.a p) m.Ψ) ((m.a r) m.Ψ) - δ p r * inner ℝ ((m.a r) m.Ψ) ((m.a q) m.Ψ) - m.Γ p r q r -/ linarith
  have s (p) (hp : p < M) (f : ℕ → ℝ) : ∑ r ∈ range M, δ p r * f r = f p := by simp [δ, hp]
  simp only [outf, e, sum_range_succ, sum_range_zero, m.total_c, m.total_Ψ, map_smul, inner_add_right, real_inner_smul_right, sc, d2, m.inner_c, m.normal,
    Ct, No, g1f, g2f, zero_add, add_zero, sum_add_distrib, sum_sub_distrib, dd, zero_mul, sum_const_zero, s p hp, s q hq]
  simp only [← mul_sum, δ_comm q p, γ]; ring
theorem c3_nn : ∑ p ∈ range M, Ct m M p p ≤ 16 * No m M := by
  have aa (p q v) : inner ℝ (m.a p (m.a q v)) (m.a p (m.a q v)) = inner ℝ (m.a q (m.a p v)) (m.a q (m.a p v)) := by rw [m.aa p q, inner_neg_neg]
  have key (n : ℕ) : ∀ (k : ℤ) (v : Fock), 0 ≤ k * (k + 1) * inner ℝ v v - 2 * k * ∑ p ∈ range n, inner ℝ (m.a p v) (m.a p v) +
      ∑ p ∈ range n, ∑ q ∈ range n, inner ℝ (m.a q (m.a p v)) (m.a q (m.a p v)) := by
    induction n with
    | zero =>
      --> ⊢ ∀ (k : ℤ) (v : Fock), 0 ≤ ↑k * (↑k + 1) * inner ℝ v v - 2 * ↑k * ∑ p ∈ range 0, inner ℝ ((m.a p) v) ((m.a p) v) + ∑ p ∈ range 0, ∑ q ∈ range 0, …
      intro k v; have : (0 : ℝ) ≤ k * (k + 1) := by exact_mod_cast (by nlinarith [sq_nonneg (2 * k + 1)] : 0 ≤ k * (k + 1))
      --> k : ℤ;  v : Fock
      simpa using mul_nonneg this (real_inner_self_nonneg (x := v))
    | succ n ih =>
      --> ih : ∀ (k : ℤ) (v : Fock), 0 ≤ ↑k * (↑k + 1) * inner ℝ v v - 2 * ↑k * ∑ p ∈ range n, inner ℝ ((m.a p) v) ((m.a p) v) + ∑ p ∈ range n, ∑ q ∈ range n, inner ℝ ((m.a q) ((m.a p) v)) ((m.a q) ((m.a p) v))
      --> ⊢ ∀ (k : ℤ) (v : Fock), 0 ≤ ↑k * (↑k + 1) * inner ℝ v v - 2 * ↑k * ∑ p ∈ range (n + 1), inner ℝ ((m.a p) v) ((m.a p) v) + ∑ p ∈ range (n + 1), ∑ q ∈ range (n + 1), …
      intro k v
      --> k : ℤ;  v : Fock
      have a := ih (k - 1) (m.a n v); have b := ih k (m.c n v)
      --> a : 0 ≤ ↑(k - 1) * (↑(k - 1) + 1) * inner ℝ ((m.a n) v) ((m.a n) v) - 2 * ↑(k - 1) * ∑ p ∈ range n, inner ℝ ((m.a p) ((m.a n) v)) ((m.a p) ((m.a n) v)) + ∑ p ∈ range n, ∑ q ∈ range n, inner ℝ ((m.a q) ((m.a p) ((m.a n) v))) ((m.a q) ((m.a p) ((m.a n) v)))
      --> b : 0 ≤ ↑k * (↑k + 1) * inner ℝ ((m.c n) v) ((m.c n) v) - 2 * ↑k * ∑ p ∈ range n, inner ℝ ((m.a p) ((m.c n) v)) ((m.a p) ((m.c n) v)) + ∑ p ∈ range n, ∑ q ∈ range n, inner ℝ ((m.a q) ((m.a p) ((m.c n) v))) ((m.a q) ((m.a p) ((m.c n) v)))
      have cc (v) : inner ℝ (m.c n v) (m.c n v) = inner ℝ v v - inner ℝ (m.a n v) (m.a n v) := by rw [m.inner_c, δ, if_pos rfl, one_mul]
      have ac (p : Fin n) (v) : m.a p (m.c n v) = -m.c n (m.a p v) := by rw [m.ac, δ, if_neg p.2.ne, zero_smul, zero_sub]
      have an (p : Fin n) (v) : m.a p (m.a n v) = -m.a n (m.a p v) := m.aa ..
      have z : inner ℝ (m.a n (m.a n v)) (m.a n (m.a n v)) = 0 := by
        have := congrArg (inner ℝ (m.a n (m.a n v))) (m.aa n n v); rw [inner_neg_right] at this; /-> this : inner ℝ ((m.a n) ((m.a n) v)) ((m.a n) ((m.a n) v)) = -inner ℝ ((m.a n) ((m.a n) v)) ((m.a n) ((m.a n) v)) -/ linarith
      simp only [sum_range_succ, sum_add_distrib, z]
      --> ⊢ 0 ≤ ↑k * (↑k + 1) * inner ℝ v v - 2 * ↑k * (∑ p ∈ range n, inner ℝ ((m.a p) v) ((m.a p) v) + inner ℝ ((m.a n) v) ((m.a n) v)) + (∑ x ∈ range n, ∑ q ∈ range n, inner ℝ ((m.a q) ((m.a x) v)) ((m.a q) ((m.a x) v)) + ∑ q ∈ range n, inner ℝ ((m.a q) ((m.a n) v)) ((m.a q) ((m.a n) v)) + (∑ x ∈ range n, inner ℝ ((m.a n) ((m.a x) v)) ((m.a n) ((m.a x) v)) + 0))
      simp only [sum_range, ac, an, map_neg, inner_neg_neg, cc, sum_sub_distrib] at a b ⊢
      --> a : 0 ≤ … - 2 * ↑(k - 1) * ∑ x, inner ℝ ((m.a n) ((m.a ↑x) v)) ((m.a n) ((m.a ↑x) v)) + ∑ x, ∑ x_1, inner ℝ ((m.a n) ((m.a ↑x_1) ((m.a ↑x) v))) ((m.a n) ((m.a ↑x_1) ((m.a ↑x) v)))
      --> b : 0 ≤ ↑k * (↑k + 1) * (inner ℝ v v - inner ℝ ((m.a n) v) ((m.a n) v)) - 2 * ↑k * (∑ x, inner ℝ ((m.a ↑x) v) ((m.a ↑x) v) - ∑ x, inner ℝ ((m.a n) ((m.a ↑x) v)) ((m.a n) ((m.a ↑x) v))) + (∑ x, ∑ x_1, inner ℝ ((m.a ↑x_1) ((m.a ↑x) v)) ((m.a ↑x_1) ((m.a ↑x) v)) - ∑ x, ∑ x_1, inner ℝ ((m.a n) ((m.a ↑x_1) ((m.a ↑x) v))) ((m.a n) ((m.a ↑x_1) ((m.a ↑x) v))))
      --> ⊢ 0 ≤ ↑k * (↑k + 1) * inner ℝ v v - 2 * ↑k * (∑ i, inner ℝ ((m.a ↑i) v) ((m.a ↑i) v) + inner ℝ ((m.a n) v) ((m.a n) v)) + (∑ i, ∑ i_1, inner ℝ ((m.a ↑i_1) ((m.a ↑i) v)) ((m.a ↑i_1) ((m.a ↑i) v)) + ∑ x, inner ℝ ((m.a n) ((m.a ↑x) v)) ((m.a n) ((m.a ↑x) v)) + (∑ x, inner ℝ ((m.a n) ((m.a ↑x) v)) ((m.a n) ((m.a ↑x) v)) + 0))
      push_cast at a; /-> a : 0 ≤ (↑k - 1) * (↑k - 1 + 1) * inner ℝ ((m.a n) v) ((m.a n) v) - 2 * (↑k - 1) * … + … -/ linarith
  have s (f : ℕ → ℝ) : ∑ p ∈ range (2 * M), f p = ∑ p ∈ range M, (f (2 * p) + f (2 * p + 1)) := by
    induction M with
    --> ⊢ ∑ p ∈ range (2 * 0), f p = ∑ p ∈ range 0, (f (2 * p) + f (2 * p + 1))
    | zero => simp
    --> n : ℕ;  ih : ∑ p ∈ range (2 * n), f p = ∑ p ∈ range n, (f (2 * p) + f (2 * p + 1))
    --> ⊢ ∑ p ∈ range (2 * (n + 1)), f p = ∑ p ∈ range (n + 1), (f (2 * p) + f (2 * p + 1))
    | succ n ih => simp only [mul_add, mul_one, sum_range_succ, ih]; /-> ⊢ ∑ p ∈ range n, (f (2 * p) + f (2 * p + 1)) + f (2 * n) + f (2 * n + 1) = ∑ p ∈ range n, (f (2 * p) + f (2 * p + 1)) + (f (2 * n) + f (2 * n + 1)) -/ ring
  have := key (2 * M) 16 m.Ψ
  --> this : 0 ≤ ↑16 * (↑16 + 1) * inner ℝ m.Ψ m.Ψ - 2 * ↑16 * ∑ p ∈ range (2 * M), inner ℝ ((m.a p) m.Ψ) ((m.a p) m.Ψ) + ∑ p ∈ range (2 * M), ∑ q ∈ range (2 * M), inner ℝ ((m.a q) ((m.a p) m.Ψ)) ((m.a q) ((m.a p) m.Ψ))
  simp only [s, sum_add_distrib, m.normal] at this; push_cast at this
  simp only [Ct, No, g1f, g2f, sum_range_succ, sum_range_zero, zero_add, add_zero, sum_add_distrib, sum_sub_distrib, ← mul_sum, γ, Γ]; linarith
end Y
end
end

-- Module Eri
section
noncomputable section
namespace Y
open QM Numerics Real QM.Gaussian QM.HermiteGaussian
open Finset hiding val
def G2 (K ρ σ : Fn) : ℝ := ∫ x, ∫ y, ρ x * σ y * K (x - y)
def E4 (K f g h k : Fn) : ℝ := G2 K (f * g) (h * k)
def KF (n : ℕ) (c t : ℕ → ℝ) : Fn := fun x => ∑ i ∈ range n, c i * exp (-t i * ‖x‖ ^ 2)
variable {K f g h k ρ σ : Fn} {n : ℕ} {c t : ℕ → ℝ}
theorem slow_gs {a : ℝ} (ha : 0 ≤ a) : Slow fun x : Space => exp (-a * ‖x‖ ^ 2) := (Tempered.gaussian Tempered.id ha).slow
theorem slow_KF (ht : ∀ i, 0 ≤ t i) : Slow (KF n c t) := Slow.sum _ fun i _ => (slow_gs (ht i)).const_mul _
theorem G2_prod (hK : Slow K) (h1 : Rapid ρ) (h2 : Rapid σ) :
    G2 K ρ σ = ∫ z : Space × Space, K (z.1 - z.2) * (ρ z.1 * σ z.2) ∂volume.prod volume := by
  rw [integral_prod _ (integrable_pair hK.weight h1 h2), G2]; /-> ⊢ ∫ (x : Space) (y : Space), ρ x * σ y * K (x - y) = ∫ (x : Space) (y : Space), K ((x, y).1 - (x, y).2) * (ρ (x, y).1 * σ (x, y).2) -/ simp only [mul_comm]
theorem E4_swap (ht : ∀ i, 0 ≤ t i) (hf : Rapid f) (hg : Rapid g) (hh : Rapid h) (hk : Rapid k) :
    E4 (KF n c t) f g h k = E4 (KF n c t) h k f g := by
  have a : Rapid (f * g) := rmul hf hg
  have b : Rapid (h * k) := rmul hh hk
  rw [E4, E4, G2_prod (slow_KF ht) a b, G2_prod (slow_KF ht) b a, ← integral_prod_swap]
  --> ⊢ ∫ (z : Space × Space), KF n c t (z.swap.1 - z.swap.2) * ((f * g) z.swap.1 * (h * k) z.swap.2) ∂volume.prod volume = ∫ (z : Space × Space), KF n c t (z.1 - z.2) * ((h * k) z.1 * (f * g) z.2) ∂volume.prod volume
  congr 1; ext z; simp only [KF, Prod.swap, norm_sub_rev z.2]; /-> z : Space × Space  ⊢ (∑ x ∈ range n, c x * rexp (-t x * ‖z.1 - z.2‖ ^ 2)) * ((f * g) z.2 * (h * k) z.1) = (∑ i ∈ range n, c i * rexp (-t i * ‖z.1 - z.2‖ ^ 2)) * ((h * k) z.1 * (f * g) z.2) -/ ring
theorem E4_l : E4 K f g h k = E4 K g f h k := by rw [E4, mul_comm, E4]
theorem E4_r : E4 K f g h k = E4 K f g k h := by rw [E4, mul_comm h, E4]
theorem E4_cb {b : ℕ → Fn} (hK : Slow K) (hf : Rapid f) (hg : Rapid g) (hh : Rapid h) (hb : ∀ i, Rapid (b i)) :
    E4 K f g h (cb n c b) = ∑ i ∈ range n, c i * E4 K f g h (b i) := by
  have := interaction_sum_sum hK.weight (range 1) (range n) (fun _ => 1) c (fun _ _ => rmul hf hg) (fun i _ => rmul hh (hb i))
  --> this : ∫ (x : Space) (y : Space), ((∑ i ∈ range 1, 1 * (f x * g x)) * ∑ j ∈ range n, c j * (h y * b j y)) * K (x - y) = ∑ i ∈ range 1, 1 * ∑ j ∈ range n, c j * ∫ (x : Space) (y : Space), f x * g x * (h y * b j y) * K (x - y)
  simp only [sum_range_one, one_mul, mul_left_comm _ (h _), ← mul_sum] at this
  --> this : ∫ (x : Space) (y : Space), h y * (f x * g x * ∑ i ∈ range n, c i * b i y) * K (x - y) = ∑ x ∈ range n, c x * ∫ (x_1 : Space) (y : Space), h y * (f x_1 * g x_1 * b x y) * K (x_1 - y)
  simp only [E4, G2, cb, Pi.mul_apply, mul_left_comm _ (h _)]; /-> ⊢ ∫ (x : Space) (y : Space), h y * (f x * g x * ∑ i ∈ range n, c i * b i y) * K (x - y) = ∑ x ∈ range n, c x * ∫ (x_1 : Space) (y : Space), h y * (f x_1 * g x_1 * b x y) * K (x_1 - y) -/ exact this
theorem E4_par {p q r s : ℕ} (hf : Par p f) (hg : Par q g) (hh : Par r h) (hk : Par s k) (o : (p + q + r + s) % 2 ≠ 0) :
    E4 (KF n c t) f g h k = 0 := by
  have z : sgn p * sgn q * sgn r * sgn s = -1 := by simp only [← sgn_add]; /-> ⊢ sgn (p + q + r + s) = -1 -/ rw [sgn_eq, if_neg o]
  have : E4 (KF n c t) f g h k = -E4 (KF n c t) f g h k := by
    rw [E4, G2]; conv_lhs => rw [← int_rf]
    --> ⊢ ∫ (x : Space) (y : Space), (f * g) (rf x) * (h * k) y * KF n c t (rf x - y) = -∫ (x : Space) (y : Space), (f * g) x * (h * k) y * KF n c t (x - y)
    rw [← integral_neg]; congr 1; ext x; conv_lhs => rw [← int_rf]
    --> x : Space
    --> ⊢ ∫ (x_1 : Space), (f * g) (rf x) * (h * k) (rf x_1) * KF n c t (rf x - rf x_1) = -∫ (y : Space), …
    rw [← integral_neg]; congr 1; ext y
    --> y : Space
    --> ⊢ (f * g) (rf x) * (h * k) (rf y) * KF n c t (rf x - rf y) = -((f * g) x * (h * k) y * KF n c t (x - y))
    have : KF n c t (rf x - rf y) = KF n c t (x - y) := by simp only [KF, ← map_sub, rf.norm_map]
    simp only [this, Pi.mul_apply, hf _, hg _, hh _, hk _]
    --> ⊢ sgn p * f x * (sgn q * g x) * (sgn r * h y * (sgn s * k y)) * KF n c t (x - y) = -(f x * g x * (h y * k y) * KF n c t (x - y))
    linear_combination (f x * g x * h y * k y * KF n c t (x - y)) * z
  linarith
def T2 (a b : ℕ) (t : ℝ) : ℝ := snorm a * snorm b * i2 a b t
theorem prim_mul (b k c l x) : (prim b k * prim c l) x = ∏ j : Fin 3, snorm (pslot b k 3 c l 3 j) * sfn (pslot b k 3 c l 3 j) (x j) := by
  rw [Pi.mul_apply, prim, prim, dprim_mul, prod_mul_distrib]; congr 1
  --> ⊢ pnorm b k * pnorm c l = ∏ x, snorm (pslot b k 3 c l 3 ↑x)
  simp only [pslot, (slot_spec _ _ (Fin.is_lt _)).2.2, prod_mul_distrib]; simp only [Fin.prod_univ_three]; /-> ⊢ pnorm b k * pnorm c l = fnorm (pF b k 3 ↑0) * fnorm (pF b k 3 ↑1) * fnorm (pF b k 3 ↑2) * (fnorm (pF c l 3 ↑0) * fnorm (pF c l 3 ↑1) * fnorm (pF c l 3 ↑2)) -/ rfl
theorem E4_prim (ht : ∀ i, 0 ≤ t i) (b1 k1 b2 k2 b3 k3 b4 k4 : ℕ) : E4 (KF n c t) (prim b1 k1) (prim b2 k2) (prim b3 k3) (prim b4 k4) =
    ∑ i ∈ range n, c i * ∏ j : Fin 3, T2 (pslot b1 k1 3 b2 k2 3 j) (pslot b3 k3 3 b4 k4 3 j) (t i) := by
  have r (b k c l) : Rapid (prim b k * prim c l) := rmul (rapid_prim ..) (rapid_prim ..)
  rw [E4, G2_prod (slow_KF ht) (r ..) (r ..)]; simp only [KF, sum_mul, mul_assoc (c _)]
  --> ⊢ ∫ (z : Space × Space), ∑ x ∈ range n, c x * (rexp (-t x * ‖z.1 - z.2‖ ^ 2) * ((prim b1 k1 * prim b2 k2) z.1 * (prim b3 k3 * prim b4 k4) z.2)) ∂volume.prod volume = …
  rw [integral_finsetSum _ fun i _ => (integrable_pair (slow_gs (ht i)).weight (r ..) (r ..)).const_mul _]
  --> ⊢ ∑ i ∈ range n, ∫ (a : Space × Space), c i * (rexp (-t i * ‖a.1 - a.2‖ ^ 2) * ((prim b1 k1 * prim b2 k2) a.1 * (prim b3 k3 * prim b4 k4) a.2)) ∂volume.prod volume = …
  refine sum_congr rfl fun i _ => ?_
  --> i : ℕ;  x✝ : i ∈ range n
  --> ⊢ ∫ (a : Space × Space), c i * (rexp (-t i * ‖a.1 - a.2‖ ^ 2) * ((prim b1 k1 * prim b2 k2) a.1 * (prim b3 k3 * prim b4 k4) a.2)) ∂volume.prod volume = c i * ∏ j, T2 (pslot b1 k1 3 b2 k2 3 ↑j) (pslot b3 k3 3 b4 k4 3 ↑j) (t i)
  rw [integral_const_mul, ← G2_prod (slow_gs (ht i)) (r ..) (r ..), G2]; congr 1
  --> ⊢ ∫ (x : Space) (y : Space), (prim b1 k1 * prim b2 k2) x * (prim b3 k3 * prim b4 k4) y * rexp (-t i * ‖x - y‖ ^ 2) = …
  simp only [T2, i2_eq _ _ (ht i), J2, ← integral_const_mul, ← integral_prod_coord]
  --> ⊢ … = ∫ (x : Space) (x_1 : Space), ∏ x_2, snorm (pslot b1 k1 3 b2 k2 3 ↑x_2) * snorm (pslot b3 k3 3 b4 k4 3 ↑x_2) * (sfn (pslot b1 k1 3 b2 k2 3 ↑x_2) (x.ofLp x_2) * (sfn (pslot b3 k3 3 b4 k4 3 ↑x_2) (x_1.ofLp x_2) * rexp (-t i * (x_1.ofLp x_2 - x.ofLp x_2) ^ 2)))
  congr 1; ext x; congr 1; ext y
  --> x y : Space
  --> ⊢ … = ∏ x_1, snorm (pslot b1 k1 3 b2 k2 3 ↑x_1) * snorm (pslot b3 k3 3 b4 k4 3 ↑x_1) * (sfn (pslot b1 k1 3 b2 k2 3 ↑x_1) (x.ofLp x_1) * (sfn (pslot b3 k3 3 b4 k4 3 ↑x_1) (y.ofLp x_1) * rexp (-t i * (y.ofLp x_1 - x.ofLp x_1) ^ 2)))
  rw [norm_sub_rev, prim_mul, prim_mul, exp_norm_sq, ← prod_mul_distrib, ← prod_mul_distrib]
  --> ⊢ ∏ x_1, snorm (pslot b1 k1 3 b2 k2 3 ↑x_1) * … * (snorm (pslot b3 k3 3 b4 k4 3 ↑x_1) * …) * rexp (-t i * (y - x).ofLp x_1 ^ 2) = ∏ x_1, snorm (pslot b1 k1 3 b2 k2 3 ↑x_1) * snorm (pslot b3 k3 3 b4 k4 3 ↑x_1) * (sfn (pslot b1 k1 3 b2 k2 3 ↑x_1) (x.ofLp x_1) * (sfn (pslot b3 k3 3 b4 k4 3 ↑x_1) (y.ofLp x_1) * …))
  refine prod_congr rfl fun j _ => ?_; rw [PiLp.sub_apply]; ring
theorem er3_ap {T : Fin 3 → ℕ → ℝ} {st : ℕ → ℕ} {ε : ℝ} (hT : ∀ j i, |T j i| ≤ 1) (hc : ∑ i ∈ range n, |c i| ≤ 16)
    (hs : ∀ i < n, st i < 1000000000000)
    (he : (∑ i ∈ range n, (|c i| * (3.1 * st i + 5.1) + 6)) / 288230376151711744 ≤ ε) :
    Ap ε 1 (∑ i ∈ range n, val (fmul (fmul (rnd (T 0 i) (st i)) (rnd (T 1 i) (st i))) (fmul (rnd (T 2 i) (st i)) (rnd (c i) 0))))
      (∑ i ∈ range n, c i * ∏ j, T j i) := by
  have t2 (i) : |T 0 i * T 1 i| ≤ 1 := by rw [abs_mul]; /-> ⊢ |T 0 i| * |T 1 i| ≤ 1 -/ exact mul_le_one₀ (hT ..) (abs_nonneg _) (hT ..)
  simp only [Fin.prod_univ_three]
  --> ⊢ Ap ε 1 … (∑ x ∈ range n, c x * (T 0 x * T 1 x * T 2 x))
  refine ⟨(dot_err (e := fun i => (|c i| * (3.1 * st i + 5.1) + 6) / 288230376151711744 - 2 * uu) fun i hi => ?_).trans ?_, ?_, le_rfl⟩
  --> i : ℕ;  hi : i < n
  --> ⊢ |val … * val … - c i * (T 0 i * T 1 i * T 2 i)| ≤ (|c i| * (3.1 * ↑(st i) + 5.1) + 6) / 288230376151711744 - 2 * uu
  · have r (j) := val_rnd ((hT j i).trans (by norm_num)) (st i)
    --> r : ∀ (j : Fin 3), |val (rnd (T j i) (st i)) - T j i| ≤ (↑(st i) + 1) * uu
    have ci := (single_le_sum (f := fun i => |c i|) (fun _ _ => abs_nonneg _) (mem_range.2 hi)).trans hc
    --> ci : |c i| ≤ 16
    have s1 : (st i : ℝ) < 1000000000000 := by exact_mod_cast hs i hi
    have e1 : (st i + 1) * uu ≤ 0.01 := by rw [uu]; /-> ⊢ (↑(st i) + 1) * (1 / 288230376151711744) ≤ 1e-2 -/ linarith
    have a := (abs_sub_le _ _ _).trans (add_le_add (val_fmul _ _) (mul_err (r 0) (r 1) (hT ..) (hT ..) e1))
    --> a : |val (fmul (rnd (T 0 i) (st i)) (rnd (T 1 i) (st i))) - T 0 i * T 1 i| ≤ 2 * uu + ((↑(st i) + 1) * uu * 1 + 1.01 * ((↑(st i) + 1) * uu))
    have b := (abs_sub_le _ _ _).trans (add_le_add (val_fmul _ _) (mul_err (r 2) (val_rnd (ci.trans (by norm_num)) 0) (hT ..) le_rfl e1))
    --> b : |val (fmul (rnd (T 2 i) (st i)) (rnd (c i) 0)) - T 2 i * c i| ≤ 2 * uu + ((↑(st i) + 1) * uu * |c i| + 1.01 * ((↑0 + 1) * uu))
    rw [show c i * (T 0 i * T 1 i * T 2 i) = T 0 i * T 1 i * (T 2 i * c i) by ring]
    --> ⊢ |… - T 0 i * T 1 i * (T 2 i * c i)| ≤ …
    refine (mul_err a b (t2 i) (X := |c i|) (by rw [abs_mul]; exact mul_le_of_le_one_left (abs_nonneg _) (hT ..)) (by rw [uu]; linarith)).trans ?_
    --> ⊢ (2 * uu + ((↑(st i) + 1) * uu * 1 + 1.01 * ((↑(st i) + 1) * uu))) * |c i| + 1.01 * (2 * uu + ((↑(st i) + 1) * uu * |c i| + 1.01 * ((↑0 + 1) * uu))) ≤ …
    have : 0 ≤ |c i| * st i := by positivity
    rw [uu]; push_cast; /-> ⊢ (2 * (1 / 288230376151711744) + ((↑(st i) + 1) * (1 / 288230376151711744) * 1 + 1.01 * ((↑(st i) + 1) * (1 / 288230376151711744)))) * |c i| + 1.01 * (2 * (1 / 288230376151711744) + ((↑(st i) + 1) * (1 / 288230376151711744) * |c i| + 1.01 * ((0 + 1) * (1 / 288230376151711744)))) ≤ … - 2 * (1 / 288230376151711744) -/ linarith [abs_nonneg (c i)]
  --> ⊢ ∑ i ∈ range n, ((|c i| * (3.1 * ↑(st i) + 5.1) + 6) / 288230376151711744 - 2 * uu) + ↑n * (2 * uu) ≤ ε * 1
  · rw [sum_sub_distrib, ← sum_div]; /-> ⊢ (∑ i ∈ range n, (|c i| * (3.1 * ↑(st i) + 5.1) + 6)) / 288230376151711744 - ∑ x ∈ range n, 2 * uu + ↑n * (2 * uu) ≤ ε * 1 -/ simpa using he
  --> ⊢ |∑ x ∈ range n, c x * (T 0 x * T 1 x * T 2 x)| ≤ 16 * 1
  · refine (abs_sum_le_sum_abs _ _).trans ((sum_le_sum fun i _ => ?_).trans (hc.trans (by norm_num)))
    --> i : ℕ;  x✝ : i ∈ range n  ⊢ |c i * (T 0 i * T 1 i * T 2 i)| ≤ |c i|
    rw [abs_mul, abs_mul]; /-> ⊢ |c i| * (|T 0 i * T 1 i| * |T 2 i|) ≤ |c i| -/ exact mul_le_of_le_one_right (abs_nonneg _) (mul_le_one₀ (t2 i) (abs_nonneg _) (hT ..))
end Y
end
end

-- Module WE
def WE.Facts : Prop :=
  (((∑ «t» ∈ Finset.range Numerics.«Wnt», (|(Numerics.«Wkc» «t»)|)) ≤ (16 : ℝ)) ∧ ((∀ «t» : ℕ, «t» < Numerics.«Wnt» → ((Numerics.«dWst» «t») < (1000000000000 : ℕ))) ∧ ((((∑ «t» ∈ Finset.range Numerics.«Wnt», (((|(Numerics.«Wkc» «t»)|) * (((3.1 : ℝ) * ((Nat.cast (Numerics.«dWst» «t») : ℝ))) + (5.1 : ℝ))) + (6 : ℝ))) / (288230376151711744 : ℝ)) ≤ (Numerics.«dWeps»)) ∧ (((Numerics.«dWeps») ≤ (1 : ℝ)) ∧ (∀ «b» : ℕ, «b» < (2 : ℕ) → ((((Nat.cast (Numerics.«dWn» «b») : ℝ) * ((2 : ℝ) + ((17 : ℝ) * Numerics.«Weta»))) / (288230376151711744 : ℝ)) ≤ (Numerics.«dWeps»))))))) ∧
  True
section
noncomputable section
namespace Y
open QM Numerics Real
open Finset hiding val
abbrev WFacts := WE.Facts
theorem Wkt_nn (t) : 0 ≤ Wkt t := by unfold Wkt; split_ifs; /-> h✝ : t = 0  ⊢ 0 ≤ 0 -/ exacts [le_rfl, ra_nn ..]
def WK : Fn := KF Wnt Wkc Wkt
def WP (m : ℕ) : Fn := prim (Wo + m % 2) (m / 2)
theorem WP_eq (k b : ℕ) : WP (2 * k + b % 2) = prim (Wo + b % 2) k := by unfold WP; /-> ⊢ prim (Wo + (2 * k + b % 2) % 2) ((2 * k + b % 2) / 2) = prim (Wo + b % 2) k -/ congr 1 <;> omega
def Worb (p : ℕ) : Fn := cb (dWn (dWpar p % 2)) (WC p) (prim (Wo + dWpar p % 2))
theorem WrP (m) : Rapid (WP m) := rapid_prim ..
theorem WrO (m) : Rapid (Worb m) := rapid_cb (rapid_prim _)
theorem WT_eq (h a b t) : WT (Wqc h a b) t = rnd (T2 a b (Wkt t)) (dWst t) := by
  unfold WT Wqc
  --> ⊢ rnd (snorm (Wq1 (chk h (Wq1 h) (Wq2 h) a b)) * snorm (Wq2 (chk h (Wq1 h) (Wq2 h) a b)) * i2 (Wq1 (chk h (Wq1 h) (Wq2 h) a b)) (Wq2 (chk h (Wq1 h) (Wq2 h) a b)) (Wkt t)) (dWst t) = rnd (T2 a b (Wkt t)) (dWst t)
  rcases chk_spec (d1 := Wq1) (d2 := Wq2) (fun _ => rfl) (fun _ => rfl) h a b with ⟨x, y⟩ | ⟨x, y⟩ <;> rw [x, y, T2]
  --> x : Wq1 (chk h (Wq1 h) (Wq2 h) a b) = b;  y : Wq2 (chk h (Wq1 h) (Wq2 h) a b) = a
  --> ⊢ rnd (snorm b * snorm a * i2 b a (Wkt t)) (dWst t) = rnd (snorm a * snorm b * i2 a b (Wkt t)) (dWst t)
  rw [i2_comm, mul_comm (snorm b)]
theorem Weri_ap (F : WFacts) (m n l k) : Ap dWeps 1 (val (Weri m n l k)) (E4 WK (WP m) (WP n) (WP l) (WP k)) := by
  have d (x y z) := dot_spec (F := Wd0 x y z) (fun t => fmul (WT x t) (WT y t)) (fun t => fmul (WT z t) (Wkn t)) (fun _ _ _ => by rw [Wd0]; /-> x y z : ℕ  ⊢ (long) -/ rfl)
  --> d : ∀ (x y z k : ℕ), val (Wd0 x y z k 0 0) = ∑ i ∈ range k, val (fmul (fmul (WT x i) (WT y i)) (fmul (WT z i) (Wkn i)))
  rw [Weri, d]; simp only [Wqs, WT_eq, WP, WK, E4_prim Wkt_nn]
  --> ⊢ Ap dWeps 1 (∑ x ∈ range Wnt, val (fmul (fmul (rnd (T2 (WPS m n 0) (WPS l k 0) (Wkt x)) (dWst x)) (rnd (T2 (WPS m n 1) (WPS l k 1) (Wkt x)) (dWst x))) (fmul (rnd (T2 (WPS m n 2) (WPS l k 2) (Wkt x)) (dWst x)) (Wkn x)))) (∑ i ∈ range Wnt, Wkc i * ∏ j, T2 (pslot (Wo + m % 2) (m / 2) 3 (Wo + n % 2) (n / 2) 3 ↑j) (pslot (Wo + l % 2) (l / 2) 3 (Wo + k % 2) (k / 2) 3 ↑j) (Wkt i))
  exact er3_ap (T := fun j i => T2 (WPS m n j) (WPS l k j) (Wkt i)) (fun _ _ => i2_bd _ _ (Wkt_nn _)) F.1.1 F.1.2.1 F.1.2.2.1
section
variable (F : WFacts) (hC : ∀ p < WM, ∀ k < dWn (dWpar p % 2), |val (WCn p k) - WC p k| ≤ Weta * uu)
include F hC
theorem Wstep {f g h : Fn} {w : ℝ} {A : ℕ → ℕ} {p : ℕ} (hp : p < WM) (hf : Rapid f) (hg : Rapid g) (hh : Rapid h) (hw : 1 ≤ w)
    (hA : ∀ i < dWn (dWpar p % 2), Ap dWeps w (val (A i)) (E4 WK f g h (WP (2 * i + dWpar p % 2)))) :
    Ap dWeps (w * Ww p) (∑ i ∈ range (dWn (dWpar p % 2)), val (fmul (A i) (WCn p i))) (E4 WK f g h (Worb p)) := by
  rw [Worb, E4_cb (K := WK) (slow_KF Wkt_nn) hf hg hh (rapid_prim _)]
  --> ⊢ Ap dWeps (w * Ww p) … (∑ i ∈ range (dWn (dWpar p % 2)), WC p i * E4 WK f g h (prim (Wo + dWpar p % 2) i))
  simp only [WP_eq] at hA
  --> hA : ∀ i < dWn (dWpar p % 2), Ap dWeps w (val (A i)) (E4 WK f g h (prim (Wo + dWpar p % 2) i))
  refine dot_ap F.1.2.2.2.1 (by norm_num [Weta, uu]) hw ?_ hA (hC p hp)
  --> ⊢ ↑(dWn (dWpar p % 2)) * (2 * uu + 17 * (Weta * uu)) ≤ dWeps
  have := F.1.2.2.2.2 (dWpar p % 2) (by omega); rw [uu]; /-> this : ↑(dWn (dWpar p % 2)) * (2 + 17 * Weta) / 288230376151711744 ≤ dWeps  ⊢ ↑(dWn (dWpar p % 2)) * (2 * (1 / 288230376151711744) + 17 * (Weta * (1 / 288230376151711744))) ≤ dWeps -/ linarith
omit F hC in
theorem Ww1 (p) : 1 ≤ Ww p := le_add_of_nonneg_right (by positivity)
theorem WB_ap {x s k} (hs : s < WM) (hk : k < dWn ((Wp1 x + Wp2 x + dWpar s) % 2)) : Ap dWeps (Ww s) (val (WB x s k))
    (E4 WK (WP (Wp1 x)) (WP (Wp2 x)) (Worb s) (WP (2 * k + (Wp1 x + Wp2 x + dWpar s) % 2))) := by
  have d (l b) := dot_spec (F := Wd1 x l b s) (fun t => if 2 * t + b ≤ l then WA x l t else WA x (2 * t + b) (l / 2)) (WCn s) (fun _ _ _ => by rw [Wd1]; /-> l b : ℕ  ⊢ (long) -/ rfl)
  --> d : ∀ (l b k : ℕ), val (Wd1 x l b s k 0 0) = ∑ i ∈ range k, val (fmul (if 2 * i + b ≤ l then WA x l i else WA x (2 * i + b) (l / 2)) (WCn s i))
  rw [WB, if_pos hk, d, E4_r, ← one_mul (Ww s)]
  --> ⊢ Ap dWeps (1 * Ww s) (∑ i ∈ range (dWn (dWpar s % 2)), val (fmul (if 2 * i + dWpar s % 2 ≤ 2 * k + (Wp1 x + Wp2 x + dWpar s) % 2 then WA x … i else WA x (2 * i + dWpar s % 2) ((2 * k + (Wp1 x + Wp2 x + dWpar s) % 2) / 2)) (WCn s i))) (E4 WK (WP (Wp1 x)) (WP (Wp2 x)) (WP (2 * k + (Wp1 x + Wp2 x + dWpar s) % 2)) (Worb s))
  refine Wstep F hC hs (WrP _) (WrP _) (WrP _) le_rfl fun i hi => ?_
  --> i : ℕ;  hi : i < dWn (dWpar s % 2)
  --> ⊢ Ap dWeps 1 (val …) (E4 WK (WP (Wp1 x)) (WP (Wp2 x)) … (WP (2 * i + dWpar s % 2)))
  split_ifs with c
  --> c : 2 * i + dWpar s % 2 ≤ 2 * k + (Wp1 x + Wp2 x + dWpar s) % 2  ⊢ Ap dWeps 1 (val (WA x … i)) …
  · rw [WA, if_pos ⟨by convert hk using 2 <;> omega, by convert hi using 2; omega, by omega⟩]
    --> ⊢ Ap dWeps 1 (val (Weri (Wp1 x) (Wp2 x) … (2 * i + (Wp1 x + Wp2 x + …) % 2))) (E4 WK (WP (Wp1 x)) (WP (Wp2 x)) (WP (2 * k + (Wp1 x + Wp2 x + dWpar s) % 2)) (WP (2 * i + dWpar s % 2)))
    convert Weri_ap F _ _ _ _ using 3; /-> ⊢ 2 * i + dWpar s % 2 = 2 * i + (Wp1 x + Wp2 x + (2 * k + (Wp1 x + Wp2 x + dWpar s) % 2)) % 2 -/ omega
  --> c : ¬2 * i + dWpar s % 2 ≤ 2 * k + (Wp1 x + Wp2 x + dWpar s) % 2
  --> ⊢ Ap dWeps 1 (val (WA x (2 * i + dWpar s % 2) …)) …
  · rw [WA, if_pos ⟨by convert hi using 2 <;> omega, by convert hk using 2 <;> omega, by omega⟩, E4_r]
    --> ⊢ Ap dWeps 1 (val (Weri (Wp1 x) (Wp2 x) (2 * i + dWpar s % 2) (2 * … + (Wp1 x + Wp2 x + (2 * i + dWpar s % 2)) % 2))) (E4 WK (WP (Wp1 x)) (WP (Wp2 x)) (WP (2 * i + dWpar s % 2)) …)
    convert Weri_ap F _ _ _ _ using 3; /-> ⊢ 2 * k + (Wp1 x + Wp2 x + dWpar s) % 2 = … + … -/ omega
theorem WC_ap {r s m k} (hr : r < WM) (hs : s ≤ r) (hm : m / 2 < dWn (m % 2)) (hk : k < dWn ((dWpar r + dWpar s + m) % 2)) :
    Ap dWeps (Ww s * Ww r) (val (WCC r s m k)) (E4 WK (Worb r) (Worb s) (WP m) (WP (2 * k + (dWpar r + dWpar s + m) % 2))) := by
  have d (x) := dot_spec (F := Wd2 x s r) (WB x s) (WCn r) (fun _ _ _ => by rw [Wd2]; /-> x : ℕ  ⊢ (long) -/ rfl)
  --> d : ∀ (x k : ℕ), val (Wd2 x s r k 0 0) = ∑ i ∈ range k, val (fmul (WB x s i) (WCn r i))
  rw [WCC, if_pos ⟨hs, hm, hk⟩, d, E4_l, WK, E4_swap Wkt_nn (WrO _) (WrO _) (WrP _) (WrP _), Wpc]
  --> ⊢ Ap dWeps (Ww s * Ww r) (∑ i ∈ range (dWn (dWpar r % 2)), val (fmul (WB (chk (dWph m …) (Wp1 (dWph m (2 * k + (dWpar r + dWpar s + m) % 2))) (Wp2 (dWph m (2 * k + (dWpar r + dWpar s + m) % 2))) m (2 * k + (dWpar r + dWpar s + m) % 2)) s i) (WCn r i))) (E4 (KF Wnt Wkc Wkt) (WP m) (WP (2 * k + (dWpar r + dWpar s + m) % 2)) (Worb s) (Worb r))
  generalize dWph _ _ = h
  --> h : ℕ
  --> ⊢ Ap dWeps (Ww s * Ww r) (∑ i ∈ range (dWn (dWpar r % 2)), val (fmul (WB (chk h (Wp1 h) (Wp2 h) m …) s i) (WCn r i))) …
  have c := chk_spec (d1 := Wp1) (d2 := Wp2) (fun _ => rfl) (fun _ => rfl) h m (2 * k + (dWpar r + dWpar s + m) % 2)
  --> c : Wp1 (chk h (Wp1 h) (Wp2 h) m (2 * k + (dWpar r + dWpar s + m) % 2)) = m ∧ Wp2 (chk h (Wp1 h) (Wp2 h) m (2 * k + (dWpar r + dWpar s + m) % 2)) = 2 * k + (dWpar r + dWpar s + m) % 2 ∨ Wp1 (chk h (Wp1 h) (Wp2 h) m (2 * k + (dWpar r + dWpar s + m) % 2)) = 2 * k + (dWpar r + dWpar s + m) % 2 ∧ Wp2 (chk h (Wp1 h) (Wp2 h) m (2 * k + (dWpar r + dWpar s + m) % 2)) = m
  generalize chk _ _ _ _ _ = x at c
  --> x : ℕ
  --> c : Wp1 x = m ∧ Wp2 x = 2 * k + (dWpar r + dWpar s + m) % 2 ∨ Wp1 x = 2 * k + (dWpar r + dWpar s + m) % 2 ∧ Wp2 x = m
  --> ⊢ Ap dWeps (Ww s * Ww r) (∑ i ∈ range (dWn (dWpar r % 2)), val (fmul (WB x s i) (WCn r i))) …
  refine Wstep F hC hr (WrP _) (WrP _) (WrO _) (Ww1 _) fun i hi => ?_
  --> i : ℕ;  hi : i < dWn (dWpar r % 2)
  --> ⊢ Ap dWeps (Ww s) (val (WB x s i)) (E4 WK (WP m) … (Worb s) (WP (2 * i + dWpar r % 2)))
  have := WB_ap F hC (x := x) (s := s) (k := i) (by omega)
  --> this : i < dWn ((Wp1 x + Wp2 x + dWpar s) % 2) → Ap dWeps (Ww s) (val (WB x s i)) (E4 WK (WP (Wp1 x)) (WP (Wp2 x)) (Worb s) (WP (2 * i + (Wp1 x + Wp2 x + dWpar s) % 2)))
  rw [show (Wp1 x + Wp2 x + dWpar s) % 2 = dWpar r % 2 by omega] at this
  --> this : i < dWn (dWpar r % 2) → Ap dWeps (Ww s) (val (WB x s i)) (E4 WK (WP (Wp1 x)) (WP (Wp2 x)) (Worb s) (WP (2 * i + dWpar r % 2)))
  rcases c with ⟨a, b⟩ | ⟨a, b⟩ <;> rw [a, b] at this
  --> this : i < dWn (dWpar r % 2) → Ap dWeps (Ww s) (val (WB x s i)) (E4 WK (WP m) (WP (2 * k + (dWpar r + dWpar s + m) % 2)) (Worb s) (WP (2 * i + dWpar r % 2)))
  --> a : Wp1 x = m;  b : Wp2 x = 2 * k + (dWpar r + dWpar s + m) % 2
  · exact this hi
  --> this : i < dWn (dWpar r % 2) → Ap dWeps (Ww s) (val (WB x s i)) (E4 WK (WP (2 * k + (dWpar r + dWpar s + m) % 2)) (WP m) (Worb s) (WP (2 * i + dWpar r % 2)))
  --> a : Wp1 x = 2 * k + (dWpar r + dWpar s + m) % 2;  b : Wp2 x = m
  · rw [E4_l]; /-> ⊢ Ap dWeps (Ww s) (val (WB x s i)) (E4 WK … (WP m) (Worb s) (WP (2 * i + dWpar r % 2))) -/ exact this hi
theorem WE_ap (hP : ∀ p, Par (dWpar p) (Worb p)) {r s q p} (hq : q < WM) (hs : s ≤ r) (hr : r ≤ q) (hp : p ≤ q) :
    Ap dWeps (Ww s * Ww r * Ww q * Ww p) (val (WE r s q p)) (E4 WK (Worb r) (Worb s) (Worb q) (Worb p)) := by
  have w2 := one_le_mul_of_one_le_of_one_le (Ww1 s) (Ww1 r)
  --> w2 : 1 ≤ Ww s * Ww r
  have w3 := one_le_mul_of_one_le_of_one_le w2 (Ww1 q)
  --> w3 : 1 ≤ Ww s * Ww r * Ww q
  have w4 := one_le_mul_of_one_le_of_one_le w3 (Ww1 p)
  --> w4 : 1 ≤ Ww s * Ww r * Ww q * Ww p
  rw [WE]; split_ifs with c
  --> c : s ≤ r ∧ r ≤ q ∧ p ≤ q ∧ (dWpar r + dWpar s + dWpar q + dWpar p) % 2 = 0
  --> ⊢ Ap dWeps (Ww s * Ww r * Ww q * Ww p) (val (Wd4 r s q p (dWn (dWpar p % 2)) 0 0)) …
  · rw [dot_spec (F := Wd4 r s q p) (WD r s q) (WCn p) (fun _ _ _ => by rw [Wd4]; rfl)]
    --> ⊢ Ap dWeps (Ww s * Ww r * Ww q * Ww p) (∑ i ∈ range (dWn (dWpar p % 2)), val (fmul (WD r s q i) (WCn p i))) …
    refine Wstep F hC (by omega) (WrO _) (WrO _) (WrO _) w3 fun i hi => ?_
    --> i : ℕ;  hi : i < dWn (dWpar p % 2)
    --> ⊢ Ap dWeps (Ww s * Ww r * Ww q) (val (WD r s q i)) (E4 WK (Worb r) (Worb s) (Worb q) (WP (2 * i + dWpar p % 2)))
    have d (m) := dot_spec (F := Wd3 r s m q) (WCC r s m) (WCn q) (fun _ _ _ => by rw [Wd3]; /-> m : ℕ  ⊢ (long) -/ rfl)
    --> d : ∀ (m k : ℕ), val (Wd3 r s m q k 0 0) = ∑ i ∈ range k, val (fmul (WCC r s m i) (WCn q i))
    rw [WD, show (dWpar r + dWpar s + dWpar q) % 2 = dWpar p % 2 by omega, if_pos ⟨hs, hr, hi⟩, d, E4_r]
    --> ⊢ Ap dWeps (Ww s * Ww r * Ww q) (∑ i_1 ∈ range (dWn (dWpar q % 2)), val (fmul (WCC r s (2 * i + dWpar p % 2) i_1) (WCn q i_1))) (E4 WK (Worb r) (Worb s) (WP (2 * i + dWpar p % 2)) (Worb q))
    refine Wstep F hC hq (WrO _) (WrO _) (WrP _) w2 fun j hj => ?_
    --> j : ℕ;  hj : j < dWn (dWpar q % 2)
    --> ⊢ Ap dWeps (Ww s * Ww r) (val (WCC r s (2 * i + dWpar p % 2) j)) (E4 WK (Worb r) (Worb s) (WP (2 * i + dWpar p % 2)) (WP (2 * j + dWpar q % 2)))
    have := WC_ap F hC (m := 2 * i + dWpar p % 2) (k := j) (by omega) hs (by convert hi using 2 <;> omega)
    --> this : j < dWn ((dWpar r + dWpar s + (2 * i + dWpar p % 2)) % 2) → Ap dWeps (Ww s * Ww r) (val (WCC r s (2 * i + dWpar p % 2) j)) (E4 WK (Worb r) (Worb s) (WP (2 * i + dWpar p % 2)) (WP (2 * j + (dWpar r + dWpar s + (2 * i + dWpar p % 2)) % 2)))
    rw [show (dWpar r + dWpar s + (2 * i + dWpar p % 2)) % 2 = dWpar q % 2 by omega] at this
    --> this : j < dWn (dWpar q % 2) → Ap dWeps (Ww s * Ww r) … (E4 WK (Worb r) (Worb s) (WP (2 * i + dWpar p % 2)) (WP (2 * j + dWpar q % 2)))
    exact this hj
  --> c : ¬(s ≤ r ∧ r ≤ q ∧ p ≤ q ∧ (dWpar r + dWpar s + dWpar q + dWpar p) % 2 = 0)
  --> ⊢ Ap dWeps (Ww s * Ww r * Ww q * Ww p) (val 0) (E4 WK (Worb r) (Worb s) (Worb q) (Worb p))
  · rw [WK, E4_par (hP r) (hP s) (hP q) (hP p) (by omega), val_zero]
    --> ⊢ Ap dWeps (Ww s * Ww r * Ww q * Ww p) 0 0
    have : 0 ≤ dWeps := le_trans (by positivity) F.1.2.2.1
    refine ⟨?_, ?_, w4⟩ <;> simp only [sub_self, abs_zero] <;> nlinarith
theorem WEE_ap (hP : ∀ p, Par (dWpar p) (Worb p)) {r s q p} (hr : r < WM) (hs : s < WM) (hq : q < WM) (hp : p < WM) :
    |val (WEE r s q p) - E4 WK (Worb r) (Worb s) (Worb q) (Worb p)| ≤ dWeps * (Ww r * Ww s * (Ww q * Ww p)) := by
  have e (a b) : Worb (max a b) * Worb (min a b) = Worb a * Worb b := fn_max_mul_fn_min ..
  rw [E4, ← e r, ← e q, ← fn_max_mul_fn_min Ww r, ← fn_max_mul_fn_min Ww q, ← E4, WEE]; split_ifs with c
  --> c : max r s ≤ max q p
  --> ⊢ |val (WE (max r s) (min r s) (max q p) (min q p)) - E4 WK (Worb (max r s)) (Worb (min r s)) (Worb (max q p)) (Worb (min q p))| ≤ dWeps * (Ww (max r s) * Ww (min r s) * (Ww (max q p) * Ww (min q p)))
  · exact (WE_ap F hC hP (by omega) (by omega) c (by omega)).1.trans_eq (by ring)
  --> c : ¬max r s ≤ max q p
  --> ⊢ |val (WE (max q p) (min q p) (max r s) (min r s)) - E4 WK (Worb (max r s)) (Worb (min r s)) (Worb (max q p)) (Worb (min q p))| ≤ dWeps * (Ww (max r s) * Ww (min r s) * (Ww (max q p) * Ww (min q p)))
  · rw [WK, E4_swap Wkt_nn (WrO _) (WrO _) (WrO _) (WrO _)]
    --> ⊢ |… - E4 (KF Wnt Wkc Wkt) (Worb (max q p)) (Worb (min q p)) (Worb (max r s)) (Worb (min r s))| ≤ …
    exact (WE_ap F hC hP (by omega) (by omega) (by omega) (by omega)).1.trans_eq (by ring)
end

end Y
end
end

-- Module Sdp
def Sdp.Facts : Prop :=
  (∀ «w» : ℕ, «w» < (4 : ℕ) → (∀ «b» : ℕ, «b» < (2 : ℕ) → (Numerics.psd (Numerics.«dGn» «w» «b») fun «i» «j» : ℕ => ((Numerics.«GM» «w» «b» «i» «j») - (if («w» = (0 : ℕ)) then ((∑ «m» ∈ Finset.range (Numerics.«dnmo»), (if ((Numerics.«dmpar» «m») = «b») then ((Numerics.«dAm» … (the rest restates the numerics in Lean)
section
noncomputable section
namespace Y
open QM Numerics QM.Fock QM.SpinOrbitals
open Finset hiding val
def G4' (G : ℕ → ℕ → ℕ → ℝ) (w p q r s : ℕ) : ℝ := if pp2 p q = pp2 r s ∧ dpos w p q < dGn w (pp2 p q) ∧ dpos w r s < dGn w (pp2 r s) then
  dco w p q * dco w r s * G (pp2 p q) (dpos w p q) (dpos w r s) else 0
theorem G4_psd' {G : ℕ → ℕ → ℕ → ℝ} {w} (hG : ∀ b < 2, psd (dGn w b) (G b)) (S : Finset (ℕ × ℕ)) (x : ℕ × ℕ → ℝ) : 0 ≤ ∑ a ∈ S, ∑ b ∈ S, x a * G4' G w a.1 a.2 b.1 b.2 * x b := by
  refine (sum_nonneg (s := range 2) fun b hb => psd_reindex (hG b (mem_range.1 hb)) {a ∈ S | pp2 a.1 a.2 = b ∧ dpos w a.1 a.2 < dGn w b}
    (fun a => dpos w a.1 a.2) (fun a ha => (mem_filter.1 ha).2.2) fun a => x a * dco w a.1 a.2).trans_eq ?_
  --> ⊢ ∑ i ∈ range 2, ∑ a ∈ S with pp2 a.1 a.2 = i ∧ dpos w a.1 a.2 < dGn w i, ∑ b ∈ S with pp2 b.1 b.2 = i ∧ dpos w b.1 b.2 < dGn w i, x a * dco w a.1 a.2 * G i (dpos w a.1 a.2) (dpos w b.1 b.2) * (x b * dco w b.1 b.2) = …
  simp only [sum_filter]; rw [sum_comm]; refine sum_congr rfl fun a _ => ?_
  --> a : ℕ × ℕ;  x✝ : a ∈ S
  --> ⊢ (∑ x_1 ∈ range 2, if pp2 a.1 a.2 = x_1 ∧ dpos w a.1 a.2 < dGn w x_1 then ∑ a_1 ∈ S, if pp2 a_1.1 a_1.2 = x_1 ∧ dpos w a_1.1 a_1.2 < dGn w x_1 then x a * dco w a.1 a.2 * G x_1 (dpos w a.1 a.2) (dpos w a_1.1 a_1.2) * (x a_1 * dco w a_1.1 a_1.2) else 0 else 0) = …
  rw [sum_eq_single_of_mem (pp2 a.1 a.2) (mem_range.2 (Nat.mod_lt _ two_pos)) (fun b _ h => if_neg fun k => h k.1.symm), ite_sum_zero]
  --> ⊢ (∑ x_1 ∈ S, if pp2 a.1 a.2 = pp2 a.1 a.2 ∧ dpos w a.1 a.2 < dGn w (pp2 a.1 a.2) then if pp2 x_1.1 x_1.2 = pp2 a.1 a.2 ∧ dpos w x_1.1 x_1.2 < dGn w (pp2 a.1 a.2) then x a * dco w a.1 a.2 * G (pp2 a.1 a.2) (dpos w a.1 a.2) (dpos w x_1.1 x_1.2) * (x x_1 * dco w x_1.1 x_1.2) else 0 else 0) = …
  refine sum_congr rfl fun b _ => ?_
  --> b : ℕ × ℕ;  x✝ : b ∈ S
  --> ⊢ (if … then if pp2 b.1 b.2 = pp2 a.1 a.2 ∧ dpos w b.1 b.2 < dGn w (pp2 a.1 a.2) then x a * dco w a.1 a.2 * G (pp2 a.1 a.2) (dpos w a.1 a.2) (dpos w b.1 b.2) * (x b * dco w b.1 b.2) else 0 else 0) = x a * G4' G w a.1 a.2 b.1 b.2 * x b
  unfold G4'; by_cases h : pp2 b.1 b.2 = pp2 a.1 a.2
  --> h : pp2 b.1 b.2 = pp2 a.1 a.2
  --> ⊢ … = (x a * if pp2 a.1 a.2 = pp2 b.1 b.2 ∧ dpos w a.1 a.2 < dGn w (pp2 a.1 a.2) ∧ dpos w b.1 b.2 < dGn w (pp2 b.1 b.2) then dco w a.1 a.2 * dco w b.1 b.2 * G (pp2 a.1 a.2) (dpos w a.1 a.2) (dpos w b.1 b.2) else 0) * x b
  · simp only [h, true_and, ite_and]; /-> ⊢ (if … then if … then … else 0 else 0) = (x a * if … then if dpos w b.1 b.2 < dGn w (pp2 a.1 a.2) then … else 0 else 0) * x b -/ split_ifs <;> ring
  --> h : ¬pp2 b.1 b.2 = pp2 a.1 a.2
  --> ⊢ … = (x a * if pp2 a.1 a.2 = pp2 b.1 b.2 ∧ dpos w a.1 a.2 < dGn w (pp2 a.1 a.2) ∧ dpos w b.1 b.2 < dGn w (pp2 b.1 b.2) then dco w a.1 a.2 * dco w b.1 b.2 * G (pp2 a.1 a.2) (dpos w a.1 a.2) (dpos w b.1 b.2) else 0) * x b
  · simp [h, Ne.symm h]
theorem G4_psd (F : Sdp.Facts) {w} (hw : w < 4) (S : Finset (ℕ × ℕ)) (x : ℕ × ℕ → ℝ) (h0 : w ≠ 0 := by omega) : 0 ≤ ∑ a ∈ S, ∑ b ∈ S, x a * G4 w a.1 a.2 b.1 b.2 * x b :=
  G4_psd' (G := GM w) (fun b hb => by simpa [h0] using F.1 w hw b hb) S x
def AA (p q r s : ℕ) : ℝ := (∑ m ∈ range dnmo, Am m p q * Am m r s) / 2
theorem G0_psd (F : Sdp.Facts) (S : Finset (ℕ × ℕ)) (x : ℕ × ℕ → ℝ) : 0 ≤ ∑ a ∈ S, ∑ b ∈ S, x a * (G4 0 a.1 a.2 b.1 b.2 - AA a.1 a.2 b.1 b.2) * x b := by
  refine (G4_psd' (F.1 0 (by omega)) S x).trans_eq (sum_congr rfl fun a _ => sum_congr rfl fun b _ => ?_)
  --> a : ℕ × ℕ;  x✝¹ : a ∈ S;  b : ℕ × ℕ;  x✝ : b ∈ S
  --> ⊢ x a * G4' (fun b i j => GM 0 b i j - if 0 = 0 then (∑ m ∈ range dnmo, if dmpar m = b then dAm m i * dAm m j else 0) / 2 else 0) 0 a.1 a.2 b.1 b.2 * x b = …
  congr 2; unfold G4' G4 AA; simp only [if_true]; split_ifs with h
  --> h : pp2 a.1 a.2 = pp2 b.1 b.2 ∧ dpos 0 a.1 a.2 < dGn 0 (pp2 a.1 a.2) ∧ dpos 0 b.1 b.2 < dGn 0 (pp2 b.1 b.2)
  --> ⊢ dco 0 a.1 a.2 * dco 0 b.1 b.2 * (GM 0 (pp2 a.1 a.2) (dpos 0 a.1 a.2) (dpos 0 b.1 b.2) - (∑ m ∈ range dnmo, if dmpar m = pp2 a.1 a.2 then dAm m (dpos 0 a.1 a.2) * dAm m (dpos 0 b.1 b.2) else 0) / 2) = dco 0 a.1 a.2 * dco 0 b.1 b.2 * GM 0 (pp2 a.1 a.2) (dpos 0 a.1 a.2) (dpos 0 b.1 b.2) - (∑ m ∈ range dnmo, Am m a.1 a.2 * Am m b.1 b.2) / 2
  · rw [mul_sub, ← mul_div_assoc, mul_sum]; congr 2; sums
    --> x✝¹ : ℕ;  x✝ : x✝¹ ∈ range dnmo
    --> ⊢ (dco 0 a.1 a.2 * dco 0 b.1 b.2 * if dmpar x✝¹ = pp2 a.1 a.2 then dAm x✝¹ (dpos 0 a.1 a.2) * dAm x✝¹ (dpos 0 b.1 b.2) else 0) = Am x✝¹ a.1 a.2 * Am x✝¹ b.1 b.2
    simp only [Am, h.2.1, h.2.2, and_true]; rw [← h.1]; /-> ⊢ … = (if dmpar x✝¹ = pp2 a.1 a.2 then dco 0 a.1 a.2 * dAm x✝¹ (dpos 0 a.1 a.2) else 0) * if dmpar x✝¹ = pp2 a.1 a.2 then dco 0 b.1 b.2 * dAm x✝¹ (dpos 0 b.1 b.2) else 0 -/ split_ifs <;> ring
  --> h : ¬(pp2 a.1 a.2 = pp2 b.1 b.2 ∧ dpos 0 a.1 a.2 < dGn 0 (pp2 a.1 a.2) ∧ dpos 0 b.1 b.2 < dGn 0 (pp2 b.1 b.2))
  --> ⊢ 0 = 0 - (∑ m ∈ range dnmo, Am m a.1 a.2 * Am m b.1 b.2) / 2
  · rw [sum_eq_zero fun m _ => by unfold Am; split_ifs <;> first | omega | simp]; /-> ⊢ 0 = 0 - 0 / 2 -/ simp
def S4 (f : ℕ → ℕ → ℕ → ℕ → ℝ) : ℝ := ∑ p ∈ range WM, ∑ q ∈ range WM, ∑ r ∈ range WM, ∑ s ∈ range WM, f p q r s
theorem S4_a (f) : S4 f = S4 fun p q r s => f p r q s := sum_congr rfl fun _ _ => sum_comm
theorem S4_b (f) : S4 f = S4 fun p q r s => f p q s r := sum_congr rfl fun _ _ => sum_congr rfl fun _ _ => sum_comm
theorem sdp (F : Sdp.Facts) (m : QM.SpinOrbitals (· % 2) (spinCount 17 9)) :
    (S4 fun p q r s => AA p q r s * (δ q s * g1f m p r + g2f m p s q r)) ≤ czero + ∑ p ∈ range WM, ∑ q ∈ range WM, mone p q * g1f m p q + S4 fun p q r s => Z4 p q r s * g2f m p q r s := by
  have h0 := Gram.inner (fun x : ℕ × ℕ => if x.1 < WM then ex m 0 0 x + ex m 1 1 x else m.Ψ) (insert (WM, WM) (range WM ×ˢ range WM)) _ (G0_psd F _)
  --> h0 : 0 ≤ ∑ a ∈ insert (WM, WM) (range WM ×ˢ range WM), ∑ b ∈ insert (WM, WM) (range WM ×ˢ range WM), (G4 0 a.1 a.2 b.1 b.2 - AA a.1 a.2 b.1 b.2) * (fun a b => inner ℝ (if a.1 < WM then ex m 0 0 a + ex m 1 1 a else m.Ψ) (if b.1 < WM then ex m 0 0 b + ex m 1 1 b else m.Ψ)) a b
  have z (p q) : AA WM WM p q = 0 ∧ AA p q WM WM = 0 := by
    constructor <;> rw [AA, sum_eq_zero fun m hm => by rw [(F.2.2.2.1 m (mem_range.1 hm)).1]; simp, zero_div]
  have h1 := gram_t m (range WM ×ˢ range WM) _ (fun x => G4_psd F (w := 1) (by omega) _ x)
  --> h1 : 0 ≤ ∑ a ∈ range WM ×ˢ range WM, ∑ b ∈ range WM ×ˢ range WM, G4 1 a.1 a.2 b.1 b.2 * (fun x y => 3 * (δ x.2 y.2 * g1f m x.1 y.1) - 2 * g2f m x.1 y.2 y.1 x.2 - g2f m x.1 y.2 x.2 y.1) a b
  have h2 := gram_q m (range WM ×ˢ range WM) (fun a b => GQ a.1 a.2 b.1 b.2) fun x => by
    --> x : ℕ × ℕ → ℝ
    simp only [GQ, mul_add, add_mul, sum_add_distrib]; exact add_nonneg (G4_psd F (by omega) _ _) (G4_psd F (by omega) _ _)
  --> h2 : 0 ≤ ∑ a ∈ range WM ×ˢ range WM, ∑ b ∈ range WM ×ˢ range WM, GQ a.1 a.2 b.1 b.2 * (fun x y => 4 * (δ x.2 y.2 * δ x.1 y.1) - 2 * (δ x.1 y.2 * δ x.2 y.1) - 2 * (δ x.1 y.1 * g1f m x.2 y.2) - 2 * (δ x.2 y.2 * g1f m x.1 y.1) + δ x.1 y.2 * g1f m x.2 y.1 + δ x.2 y.1 * g1f m x.1 y.2 + g2f m x.1 x.2 y.1 y.2) a b
  have cs (p q) : Ct m WM p q = Ct m WM q p := by simp only [Ct, g1f, g2f, m.γ_comm (2 * p + _), m.Γ_comm (2 * p + _)]
  have h3 := psd_trace (F.2.1.1 0 (by omega)) (c1_psd m WM) fun _ _ _ _ => cs ..
  --> h3 : 0 ≤ ∑ i ∈ range WM, ∑ j ∈ range WM, dY 0 i j * Ct m WM i j
  have h4 := psd_trace (F.2.1.1 1 (by omega)) (c2_psd m WM) fun _ _ _ _ => by rw [cs, δ_comm]
  --> h4 : 0 ≤ ∑ i ∈ range WM, ∑ j ∈ range WM, dY 1 i j * (2 * No m WM * δ i j - Ct m WM i j)
  have h5 := mul_le_mul_of_nonneg_left (c3_nn m WM) F.2.1.2.1
  --> h5 : dy3 * ∑ p ∈ range WM, Ct m WM p p ≤ dy3 * (16 * No m WM)
  have h6 := mul_nonneg F.2.1.2.2 (No_nn m WM)
  --> h6 : 0 ≤ dy4 * No m WM
  have hc : 0 ≤ ∑ p ∈ range WM, ∑ q ∈ range WM, Yc p q * Ct m WM p q + ytr * No m WM := by
    simp only [Yc, ytr, sum_range, δ, mul_sub, sub_mul, sum_sub_distrib, Fin.val_inj, mul_ite, ite_mul, mul_zero, zero_mul, sum_ite_eq, mem_univ, mem_range, Fin.is_lt, if_true, ← sum_mul, ← mul_sum] at h3 h4 h5 ⊢
    --> h3 : 0 ≤ ∑ i, ∑ i_1, dY 0 ↑i ↑i_1 * Ct m WM ↑i ↑i_1
    --> h4 : 0 ≤ (∑ i, dY 1 ↑i ↑i) * (2 * No m WM * 1) - ∑ i, ∑ i_1, dY 1 ↑i ↑i_1 * Ct m WM ↑i ↑i_1
    --> h5 : dy3 * ∑ i, Ct m WM ↑i ↑i ≤ dy3 * (16 * No m WM)
    --> ⊢ 0 ≤ ∑ i, ∑ i_1, dY 0 ↑i ↑i_1 * Ct m WM ↑i ↑i_1 - ∑ i, ∑ i_1, dY 1 ↑i ↑i_1 * Ct m WM ↑i ↑i_1 - dy3 * ∑ i, Ct m WM ↑i ↑i + (2 * ∑ i, dY 1 ↑i ↑i + 16 * dy3 + dy4) * No m WM
    linarith
  clear h3 h4 h5 h6
  simp only [sum_insert (show (WM, WM) ∉ range WM ×ˢ range WM by simp), sum_product, sum_range, Fin.is_lt, lt_irrefl, if_true, if_false, ex_s, ex_1, m.normal,
    real_inner_comm (_ + _) m.Ψ, z, sub_zero] at h0
  --> h0 : 0 ≤ G4 0 WM WM WM WM * 1 + ∑ x, ∑ x_1, G4 0 WM WM ↑x ↑x_1 * g1f m ↑x ↑x_1 + ∑ x, ∑ x_1, (G4 0 (↑x) (↑x_1) WM WM * g1f m ↑x ↑x_1 + ∑ x_2, ∑ x_3, (G4 0 ↑x ↑x_1 ↑x_2 ↑x_3 - AA ↑x ↑x_1 ↑x_2 ↑x_3) * (δ ↑x_1 ↑x_3 * g1f m ↑x ↑x_2 + g2f m ↑x ↑x_3 ↑x_1 ↑x_2))
  simp only [Ct, No] at hc
  --> hc : 0 ≤ ∑ p ∈ range WM, ∑ q ∈ range WM, Yc p q * (16 * g1f m p q - ∑ r ∈ range WM, g2f m p r q r) + ytr * (17 - ∑ r ∈ range WM, g1f m r r)
  generalize g1f m = g at *; generalize g2f m = G at *
  --> g : ℕ → ℕ → ℝ;  G : ℕ → ℕ → ℕ → ℕ → ℝ
  --> h1 : 0 ≤ ∑ a ∈ range WM ×ˢ range WM, ∑ b ∈ range WM ×ˢ range WM, G4 1 a.1 a.2 b.1 b.2 * (fun x y => 3 * (δ x.2 y.2 * g x.1 y.1) - 2 * G x.1 y.2 y.1 x.2 - G x.1 y.2 x.2 y.1) a b
  --> h2 : 0 ≤ ∑ a ∈ range WM ×ˢ range WM, ∑ b ∈ range WM ×ˢ range WM, GQ a.1 a.2 b.1 b.2 * (fun x y => … - 2 * (δ x.1 y.1 * g x.2 y.2) - 2 * (δ x.2 y.2 * g x.1 y.1) + δ x.1 y.2 * g x.2 y.1 + δ x.2 y.1 * g x.1 y.2 + G x.1 x.2 y.1 y.2) a b
  --> hc : 0 ≤ ∑ p ∈ range WM, ∑ q ∈ range WM, Yc p q * (16 * g p q - ∑ r ∈ range WM, G p r q r) + ytr * (17 - ∑ r ∈ range WM, g r r)
  --> h0 : 0 ≤ G4 0 WM WM WM WM * 1 + ∑ x, ∑ x_1, G4 0 WM WM ↑x ↑x_1 * g ↑x ↑x_1 + ∑ x, ∑ x_1, (G4 0 (↑x) (↑x_1) WM WM * g ↑x ↑x_1 + ∑ x_2, ∑ x_3, … * (δ ↑x_1 ↑x_3 * g ↑x ↑x_2 + G ↑x ↑x_3 ↑x_1 ↑x_2))
  --> ⊢ (S4 fun p q r s => AA p q r s * (δ q s * g p r + G p s q r)) ≤ czero + ∑ p ∈ range WM, ∑ q ∈ range WM, mone p q * g p q + S4 fun p q r s => Z4 p q r s * G p q r s
  have a (w) : (S4 fun p q r s => G4 w p r s q * G p q r s) = S4 fun p q r s => G4 w p q r s * G p s q r := by rw [S4_a, S4_b]
  have b : (S4 fun p q r s => G4 1 p s r q * G p q r s) = S4 fun p q r s => G4 1 p q r s * G p s r q := by rw [S4_a, S4_b, S4_a]
  have a0 := a 0; have a1 := a 1
  --> a0 : (S4 fun p q r s => G4 0 p r s q * G p q r s) = S4 fun p q r s => G4 0 p q r s * G p s q r
  --> a1 : (S4 fun p q r s => G4 1 p r s q * G p q r s) = S4 fun p q r s => G4 1 p q r s * G p s q r
  have c1 : ∑ q : Fin WM, ∑ p : Fin WM, ∑ r : Fin WM, GQ q p q r * g p r = _ := sum_comm
  --> c1 : ∑ q, ∑ p, ∑ r, GQ ↑q ↑p ↑q ↑r * g ↑p ↑r = ∑ y, ∑ x, ∑ r, GQ ↑x ↑y ↑x ↑r * g ↑y ↑r
  have c2 : ∑ q : Fin WM, ∑ p : Fin WM, ∑ r : Fin WM, GQ q p r q * g p r = _ := sum_comm
  --> c2 : ∑ q, ∑ p, ∑ r, GQ ↑q ↑p ↑r ↑q * g ↑p ↑r = ∑ y, ∑ x, ∑ r, GQ ↑x ↑y ↑r ↑x * g ↑y ↑r
  simp only [S4, czero, mone, Z4, sum_product, sum_range, δ, mul_sub, sub_mul, mul_add, add_mul, sum_add_distrib, sum_sub_distrib, Fin.val_inj, mul_ite, ite_mul,
    mul_zero, zero_mul, one_mul, mul_one, sum_ite_eq, mem_univ, mem_range, Fin.is_lt, if_true, sum_ite_irrel, sum_const_zero, sum_mul, mul_assoc, mul_sum] at h0 h1 h2 hc a0 a1 b ⊢
  --> h0 : 0 ≤ G4 0 WM WM WM WM + … + (∑ x, ∑ x_1, G4 0 (↑x) (↑x_1) WM WM * g ↑x ↑x_1 + (∑ x, ∑ x_1, ∑ x_2, G4 0 ↑x ↑x_1 ↑x_2 ↑x_1 * g ↑x ↑x_2 - ∑ x, ∑ x_1, ∑ x_2, AA ↑x ↑x_1 ↑x_2 ↑x_1 * g ↑x ↑x_2 + (∑ x, ∑ x_1, ∑ x_2, ∑ x_3, G4 0 ↑x ↑x_1 ↑x_2 ↑x_3 * G ↑x ↑x_3 ↑x_1 ↑x_2 - ∑ x, ∑ x_1, ∑ x_2, ∑ x_3, AA ↑x ↑x_1 ↑x_2 ↑x_3 * G ↑x ↑x_3 ↑x_1 ↑x_2)))
  --> h1 : 0 ≤ ∑ i, ∑ x, ∑ x_1, G4 1 ↑i ↑x ↑x_1 ↑x * (3 * g ↑i ↑x_1) - ∑ i, ∑ i_1, ∑ x, ∑ x_1, G4 1 ↑i ↑i_1 ↑x ↑x_1 * (2 * G ↑i ↑x_1 ↑x ↑i_1) - ∑ i, ∑ i_1, ∑ x, ∑ x_1, G4 1 ↑i ↑i_1 ↑x ↑x_1 * G ↑i ↑x_1 ↑i_1 ↑x
  --> h2 : 0 ≤ ∑ x, ∑ x_1, GQ ↑x ↑x_1 ↑x ↑x_1 * 4 - ∑ x, ∑ x_1, GQ ↑x ↑x_1 ↑x_1 ↑x * 2 - ∑ x, ∑ i, ∑ x_1, GQ ↑x ↑i ↑x ↑x_1 * (2 * g ↑i ↑x_1) - ∑ i, ∑ x, ∑ x_1, GQ ↑i ↑x ↑x_1 ↑x * (2 * g ↑i ↑x_1) + ∑ x, ∑ i, ∑ x_1, GQ ↑x ↑i ↑x_1 ↑x * g ↑i ↑x_1 + ∑ i, ∑ x, ∑ x_1, GQ ↑i ↑x ↑x ↑x_1 * g ↑i ↑x_1 + ∑ i, ∑ i_1, ∑ x, ∑ x_1, GQ ↑i ↑i_1 ↑x ↑x_1 * G ↑i ↑i_1 ↑x ↑x_1
  --> hc : 0 ≤ ∑ i, ∑ i_1, Yc ↑i ↑i_1 * (16 * g ↑i ↑i_1) - ∑ i, ∑ i_1, ∑ i_2, Yc ↑i ↑i_1 * G ↑i ↑i_2 ↑i_1 ↑i_2 + (ytr * 17 - ∑ i, ytr * g ↑i ↑i)
  --> a0 : ∑ i, ∑ i_1, ∑ i_2, ∑ i_3, G4 0 ↑i ↑i_2 ↑i_3 ↑i_1 * G ↑i ↑i_1 ↑i_2 ↑i_3 = ∑ i, ∑ i_1, ∑ i_2, ∑ i_3, G4 0 ↑i ↑i_1 ↑i_2 ↑i_3 * G ↑i ↑i_3 ↑i_1 ↑i_2
  --> a1 : ∑ i, ∑ i_1, ∑ i_2, ∑ i_3, G4 1 ↑i ↑i_2 ↑i_3 ↑i_1 * G ↑i ↑i_1 ↑i_2 ↑i_3 = ∑ i, ∑ i_1, ∑ i_2, ∑ i_3, G4 1 ↑i ↑i_1 ↑i_2 ↑i_3 * G ↑i ↑i_3 ↑i_1 ↑i_2
  --> b : ∑ i, ∑ i_1, ∑ i_2, ∑ i_3, G4 1 ↑i ↑i_3 ↑i_2 ↑i_1 * G ↑i ↑i_1 ↑i_2 ↑i_3 = ∑ i, ∑ i_1, ∑ i_2, ∑ i_3, G4 1 ↑i ↑i_1 ↑i_2 ↑i_3 * G ↑i ↑i_3 ↑i_2 ↑i_1
  --> ⊢ (long)
  have c3 : ∑ p : Fin WM, ∑ q : Fin WM, ∑ r : Fin WM, Yc p q * G p r q r = ∑ p : Fin WM, ∑ r : Fin WM, ∑ q : Fin WM, Yc p q * G p r q r := sum_congr rfl fun _ _ => sum_comm
  simp only [mul_left_comm _ (2 : ℝ), mul_left_comm _ (3 : ℝ), mul_left_comm _ (16 : ℝ), mul_comm _ (2 : ℝ), mul_comm _ (4 : ℝ),
    ← mul_sum _ _ (2 : ℝ), ← mul_sum _ _ (3 : ℝ), ← mul_sum _ _ (4 : ℝ), ← mul_sum _ _ (16 : ℝ)] at h1 h2 hc ⊢
  --> h1 : 0 ≤ 3 * ∑ i, ∑ i_1, ∑ i_2, G4 1 ↑i ↑i_1 ↑i_2 ↑i_1 * g ↑i ↑i_2 - 2 * ∑ i, ∑ i_1, ∑ i_2, ∑ i_3, G4 1 ↑i ↑i_1 ↑i_2 ↑i_3 * G ↑i ↑i_3 ↑i_2 ↑i_1 - …
  --> h2 : 0 ≤ 4 * ∑ i, ∑ i_1, GQ ↑i ↑i_1 ↑i ↑i_1 - 2 * ∑ i, ∑ i_1, GQ ↑i ↑i_1 ↑i_1 ↑i - 2 * ∑ i, ∑ i_1, ∑ i_2, GQ ↑i ↑i_1 ↑i ↑i_2 * g ↑i_1 ↑i_2 - 2 * ∑ i, ∑ i_1, ∑ i_2, GQ ↑i ↑i_1 ↑i_2 ↑i_1 * g ↑i ↑i_2 + … + … + …
  --> hc : 0 ≤ 16 * ∑ i, ∑ i_1, Yc ↑i ↑i_1 * g ↑i ↑i_1 - … + (ytr * 17 - ∑ i, ytr * g ↑i ↑i)  ⊢ (long)
  have c (f : ℕ → ℕ → ℕ → ℝ) : ∑ p : Fin WM, ∑ r : Fin WM, ∑ q : Fin WM, f p q r * g p r = ∑ p : Fin WM, ∑ q : Fin WM, ∑ r : Fin WM, f p q r * g p r := sum_congr rfl fun _ _ => sum_comm
  linarith [c fun p q r => G4 0 p q r q, c fun p q r => G4 1 p q r q, c fun p q r => GQ q p q r, c fun p q r => GQ p q r q, c fun p q r => GQ q p r q, c fun p q r => GQ p q q r]
theorem Z4_par (F : Sdp.Facts) {p q r s} (hp : p < WM) (hr : r < WM) (h : pp2 p q ≠ pp2 r s) : Z4 p q r s = 0 := by
  have a : pp2 p r ≠ pp2 s q := by unfold pp2 at *; /-> h : (dWpar p + dWpar q) % 2 ≠ (dWpar r + dWpar s) % 2  ⊢ (dWpar p + dWpar r) % 2 ≠ (dWpar s + dWpar q) % 2 -/ omega
  have b : pp2 p s ≠ pp2 r q := by unfold pp2 at *; /-> h : (dWpar p + dWpar q) % 2 ≠ (dWpar r + dWpar s) % 2;  a : (dWpar p + dWpar r) % 2 ≠ (dWpar s + dWpar q) % 2  ⊢ (dWpar p + dWpar s) % 2 ≠ (dWpar r + dWpar q) % 2 -/ omega
  simp [Z4, GQ, G4, a, b, h]; rintro rfl
  --> h : pp2 p q ≠ pp2 r q;  a : pp2 p r ≠ pp2 q q;  b : pp2 p q ≠ pp2 r q  ⊢ Yc p r = 0
  exact ((F.2.2.1 p hp r hr).resolve_left (by unfold pp2 at *; omega)).1
end Y
end
end

-- Module Gem
section
noncomputable section
namespace Y
open QM Numerics QM.Fock
open Finset hiding val
variable {ι : Type} {Ψ : Fock} {f g h e : Fn} {n m : ℕ} {c d : ℕ → ℝ} {b b' : ℕ → Fn}
abbrev V2 := ℕ → ℕ → Fock
def in2 (x y : V2) : ℝ := ∑ s ∈ range 2, ∑ t ∈ range 2, inner ℝ (x s t) (y s t)
def Y2 (Ψ : Fock) (f g : Fn) : V2 := fun s t => destroy t g (destroy s f Ψ)
def gam (Ψ : Fock) (f g : Fn) : ℝ := ∑ s ∈ range 2, inner ℝ (destroy s f Ψ) (destroy s g Ψ)
def Gam (Ψ : Fock) (f g h k : Fn) : ℝ := in2 (Y2 Ψ f g) (Y2 Ψ h k)
theorem in2_comm (x y) : in2 x y = in2 y x := by unfold in2; sums; exact real_inner_comm ..
theorem in2_add (x y z) : in2 x (y + z) = in2 x y + in2 x z := by simp only [in2, Pi.add_apply, inner_add_right, sum_add_distrib]
theorem in2_smul (x y) (t : ℝ) : in2 x (t • y) = t * in2 x y := by simp only [in2, Pi.smul_apply, real_inner_smul_right, mul_sum]
theorem in2_sum (x) (s : Finset ι) (c : ι → ℝ) (y : ι → V2) : in2 x (∑ i ∈ s, c i • y i) = ∑ i ∈ s, c i * in2 x (y i) := by
  simp only [← in2_smul]; /-> ⊢ in2 x (∑ i ∈ s, c i • y i) = ∑ x_1 ∈ s, in2 x (c x_1 • y x_1) -/ exact map_sum (AddMonoidHom.mk' (in2 x) (in2_add x)) _ _
theorem in2_sum' (x) (s : Finset ι) (c : ι → ℝ) (y : ι → V2) : in2 (∑ i ∈ s, c i • y i) x = ∑ i ∈ s, c i * in2 (y i) x := by
  simp only [in2_comm _ x, in2_sum]
theorem des_cb (hb : ∀ i, Rapid (b i)) (s Φ) : destroy s (cb n c b) Φ = ∑ i ∈ range n, c i • destroy s (b i) Φ :=
  destroy_sum s Φ (fun i _ => hb i) c
theorem Y2_cbcb (hb : ∀ i, Rapid (b i)) (hb' : ∀ i, Rapid (b' i)) (x) :
    in2 x (Y2 Ψ (cb n c b) (cb m d b')) = bl n m (fun i j => in2 x (Y2 Ψ (b i) (b' j))) c d := by
  simp only [bl, ← in2_sum]; congr 1; funext s t
  --> s t : ℕ
  --> ⊢ Y2 Ψ (cb n c b) (cb m d b') s t = (∑ i ∈ range n, c i • ∑ i_1 ∈ range m, d i_1 • Y2 Ψ (b i) (b' i_1)) s t
  simp only [Y2, Finset.sum_apply, Pi.smul_apply]; rw [des_cb hb, map_sum]; simp only [map_smul]; /-> ⊢ ∑ x ∈ range n, c x • (destroy t (cb m d b')) ((destroy s (b x)) Ψ) = ∑ x ∈ range n, c x • ∑ c ∈ range m, d c • (destroy t (b' c)) ((destroy s (b x)) Ψ) -/ simp only [des_cb hb']
theorem gam_cbcb (hb : ∀ i, Rapid (b i)) : gam Ψ (cb n c b) (cb m d b) = bl n m (fun i j => gam Ψ (b i) (b j)) c d := by
  simp only [gam, bl, des_cb hb, sum_inner, real_inner_smul_left]
  --> ⊢ ∑ x ∈ range 2, ∑ x_1 ∈ range n, c x_1 * inner ℝ ((destroy x (b x_1)) Ψ) (∑ i ∈ range m, d i • (destroy x (b i)) Ψ) = ∑ i ∈ range n, c i * ∑ j ∈ range m, d j * ∑ s ∈ range 2, inner ℝ ((destroy s (b i)) Ψ) ((destroy s (b j)) Ψ)
  simp only [inner_sum, real_inner_smul_right, sum_range_succ, sum_range_zero, zero_add, mul_add, sum_add_distrib]
theorem gam_cbcb' (hb : ∀ i, Rapid (b i)) (hb' : ∀ i, Rapid (b' i)) : gam Ψ (cb n c b) (cb m d b') = bl n m (fun i j => gam Ψ (b i) (b' j)) c d := by
  simp only [gam, bl, des_cb hb, des_cb hb', sum_inner, real_inner_smul_left]
  --> ⊢ ∑ x ∈ range 2, ∑ x_1 ∈ range n, c x_1 * inner ℝ ((destroy x (b x_1)) Ψ) (∑ i ∈ range m, d i • (destroy x (b' i)) Ψ) = ∑ i ∈ range n, c i * ∑ j ∈ range m, d j * ∑ s ∈ range 2, inner ℝ ((destroy s (b i)) Ψ) ((destroy s (b' j)) Ψ)
  simp only [inner_sum, real_inner_smul_right, sum_range_succ, sum_range_zero, zero_add, mul_add, sum_add_distrib]
theorem Y2_swap (s t) : Y2 Ψ f g s t = -Y2 Ψ g f t s := destroy_destroy ..
theorem in_cc (hf : Rapid f) (hg : Rapid g) (s t) (x y : Fock) : inner ℝ (create s f x) (create t g y) =
    (if s = t then ip f g else 0) * inner ℝ x y - inner ℝ (destroy t g x) (destroy s f y) := by
  rw [inner_create, destroy_create _ _ _ hf hg, inner_sub_right, real_inner_smul_right, ← inner_destroy]; /-> ⊢ (if s = t then ∫ (y : Space), f y * g y else 0) * inner ℝ x y - … = (if s = t then ip f g else 0) * inner ℝ x y - inner ℝ ((destroy t g) x) ((destroy s f) y) -/ rfl
theorem amgm (x y : Fock) : 0 ≤ inner ℝ x x + 2 * inner ℝ x y + inner ℝ y y := by
  rw [← real_inner_add_add_self]; exact real_inner_self_nonneg
def n3 (f : Fn) (x y : V2) : ℝ := ∑ r ∈ range 2, in2 (fun s t => destroy r f (x s t)) (fun s t => destroy r f (y s t))
theorem n3_quad (f) (y : ℕ → V2) : n3 f (∑ i ∈ range n, c i • y i) (∑ i ∈ range n, c i • y i) = quad n (fun i j => n3 f (y i) (y j)) c := by
  have (r : ℕ) : (fun s t => destroy r f ((∑ i ∈ range n, c i • y i) s t)) = ∑ i ∈ range n, c i • fun s t => destroy r f (y i s t) := by
    funext s t; /-> s t : ℕ  ⊢ (destroy r f) ((∑ i ∈ range n, c i • y i) s t) = (∑ i ∈ range n, c i • fun s t => (destroy r f) (y i s t)) s t -/ simp only [Finset.sum_apply, Pi.smul_apply, map_sum, map_smul]
  simp only [n3, this, in2_sum']; /-> ⊢ ∑ x ∈ range 2, ∑ i ∈ range n, c i * in2 (fun s t => (destroy x f) (y i s t)) (∑ i ∈ range n, c i • fun s t => (destroy x f) (y i s t)) = quad n (fun i j => ∑ r ∈ range 2, in2 (fun s t => (destroy r f) (y i s t)) fun s t => (destroy r f) (y j s t)) c -/ simp only [in2_sum, quad_bl, bl, sum_range_succ, sum_range_zero, zero_add, mul_add, sum_add_distrib]
theorem n3_psd (f) (y : ℕ → V2) : psd n fun i j => n3 f (y i) (y j) := fun c =>
  le_of_le_of_eq (sum_nonneg fun _ _ => sum_nonneg fun _ _ => sum_nonneg fun _ _ => real_inner_self_nonneg) (n3_quad (c := c) f y)
theorem n3_Y (hg : Rapid g) (hh : Rapid h) (g1 : ip g g ≤ 1) (h1 : ip h h ≤ 1) : n3 f (Y2 Ψ g h) (Y2 Ψ g h) ≤ 4 * gam Ψ f f := by
  have l {g} (hg : Rapid g) (g1 : ip g g ≤ 1) (s x) : inner ℝ (destroy s g x) (destroy s g x) ≤ inner ℝ x x := by
    have := real_inner_self_nonneg.trans_eq (in_cc hg hg s s x x); rw [if_pos rfl] at this
    --> this : 0 ≤ ip g g * inner ℝ x x - inner ℝ ((destroy s g) x) ((destroy s g) x)
    nlinarith [real_inner_self_nonneg (x := x)]
  refine le_trans (b := ∑ r ∈ range 2, ∑ s ∈ range 2, ∑ t ∈ range 2, inner ℝ (destroy r f Ψ) (destroy r f Ψ))
    (sum_le_sum fun r _ => sum_le_sum fun s _ => sum_le_sum fun t _ => ?_) (by simp only [gam, sum_range_succ, sum_range_zero]; linarith)
  --> r : ℕ;  x✝² : r ∈ range 2;  s : ℕ;  x✝¹ : s ∈ range 2;  t : ℕ;  x✝ : t ∈ range 2
  --> ⊢ inner ℝ ((fun s t => (destroy r f) (Y2 Ψ g h s t)) s t) ((fun s t => (destroy r f) (Y2 Ψ g h s t)) s t) ≤ inner ℝ ((destroy r f) Ψ) ((destroy r f) Ψ)
  simp only [Y2]; rw [destroy_destroy r t, destroy_destroy r s, map_neg, neg_neg]; /-> ⊢ inner ℝ ((destroy t h) ((destroy s g) ((destroy r f) Ψ))) ((destroy t h) ((destroy s g) ((destroy r f) Ψ))) ≤ … -/ exact (l hh h1 _ _).trans (l hg g1 _ _)
theorem n3_par (x y : V2) : n3 f (x + y) (x + y) + n3 f (x - y) (x - y) = 2 * n3 f x x + 2 * n3 f y y := by
  simp only [n3, in2, sum_range_succ, sum_range_zero, Pi.add_apply, Pi.sub_apply, map_add, map_sub, real_inner_add_add_self, real_inner_sub_sub_self]; ring
theorem t2_one (I : Finset ι) (C : ι → V2) {h : ι → Fn} (hh : ∀ i, Rapid (h i)) {l : ι → ℝ} (hl : ∀ i, 0 < l i) {Λ : ℝ}
    (hΛ : ∀ f, ∑ i ∈ I, l i * n3 f (C i) (C i) ≤ Λ * gam Ψ f f) :
    0 ≤ gam Ψ e e + 2 * ∑ i ∈ I, in2 (C i) (Y2 Ψ e (h i)) + (∑ i ∈ I, ∑ j ∈ I, in2 (C i) (C j) * ip (h i) (h j) + ∑ i ∈ I, Λ / l i * gam Ψ (h i) (h i)) := by
  let O (s i) := ∑ t ∈ range 2, create t (h i) (C i s t)
  have h1 := sum_nonneg (s := range 2) fun s _ => amgm (∑ i ∈ I, O s i) (destroy s e Ψ)
  --> h1 : 0 ≤ ∑ i ∈ range 2, (inner ℝ (∑ i_1 ∈ I, O i i_1) (∑ i_1 ∈ I, O i i_1) + 2 * inner ℝ (∑ i_1 ∈ I, O i i_1) ((destroy i e) Ψ) + inner ℝ ((destroy i e) Ψ) ((destroy i e) Ψ))
  simp only [sum_add_distrib, ← mul_sum, sum_inner I] at h1
  --> h1 : 0 ≤ ∑ x ∈ range 2, ∑ i ∈ I, inner ℝ (O x i) (∑ i ∈ I, O x i) + 2 * ∑ i ∈ range 2, ∑ i_1 ∈ I, inner ℝ (O i i_1) ((destroy i e) Ψ) + ∑ x ∈ range 2, inner ℝ ((destroy x e) Ψ) ((destroy x e) Ψ)
  simp only [inner_sum I, sum_comm (s := range 2) (t := I)] at h1
  --> h1 : 0 ≤ ∑ x ∈ I, ∑ y ∈ I, ∑ x_1 ∈ range 2, inner ℝ (O x_1 x) (O x_1 y) + 2 * ∑ y ∈ I, ∑ x ∈ range 2, inner ℝ (O x y) ((destroy x e) Ψ) + …
  have e1 (i) : ∑ s ∈ range 2, inner ℝ (O s i) (destroy s e Ψ) = in2 (C i) (Y2 Ψ e (h i)) := by simp only [O, sum_inner, inner_create]; /-> ⊢ ∑ x ∈ range 2, ∑ x_1 ∈ range 2, inner ℝ (C i x x_1) ((destroy x_1 (h i)) ((destroy x e) Ψ)) = in2 (C i) (Y2 Ψ e (h i)) -/ rfl
  have e2 (i j) : ∑ s ∈ range 2, inner ℝ (O s i) (O s j) ≤ in2 (C i) (C j) * ip (h i) (h j) +
      (l i * n3 (h j) (C i) (C i) / l j + l j * n3 (h i) (C j) (C j) / l i) / 2 := by
    have w (s t r) := amgm (l i • destroy r (h j) (C i s t)) (l j • destroy t (h i) (C j s r))
    --> w : ∀ (s t r : ℕ), 0 ≤ inner ℝ (l i • (destroy r (h j)) (C i s t)) (l i • (destroy r (h j)) (C i s t)) + 2 * inner ℝ (l i • (destroy r (h j)) (C i s t)) (l j • (destroy t (h i)) (C j s r)) + inner ℝ (l j • (destroy t (h i)) (C j s r)) (l j • (destroy t (h i)) (C j s r))
    simp only [real_inner_smul_left, real_inner_smul_right] at w
    --> w : ∀ (s t r : ℕ), 0 ≤ l i * (l i * inner ℝ ((destroy r (h j)) (C i s t)) ((destroy r (h j)) (C i s t))) + 2 * (l j * (l i * inner ℝ ((destroy r (h j)) (C i s t)) ((destroy t (h i)) (C j s r)))) + l j * (l j * inner ℝ ((destroy t (h i)) (C j s r)) ((destroy t (h i)) (C j s r)))
    have li := hl i; have lj := hl j
    --> li : 0 < l i;  lj : 0 < l j
    rw [← sub_le_iff_le_add', div_add_div _ _ lj.ne' li.ne', div_div, le_div_iff₀ (by positivity)]
    --> ⊢ (… - in2 (C i) (C j) * ip (h i) (h j)) * (l j * l i * 2) ≤ l i * n3 (h j) (C i) (C i) * l i + l j * (l j * n3 (h i) (C j) (C j))
    simp only [O, n3, in2, sum_range_succ, sum_range_zero, zero_add, inner_add_left, inner_add_right, in_cc (hh i) (hh j), if_true, one_ne_zero, zero_ne_one, if_false]
    linarith [w 0 0 0, w 0 0 1, w 0 1 0, w 0 1 1, w 1 0 0, w 1 0 1, w 1 1 0, w 1 1 1]
  have h2 := sum_le_sum (s := I) fun i _ => sum_le_sum (s := I) fun j _ => e2 i j
  --> h2 : ∑ i ∈ I, ∑ i_1 ∈ I, ∑ s ∈ range 2, inner ℝ (O s i) (O s i_1) ≤ ∑ i ∈ I, ∑ i_1 ∈ I, (in2 (C i) (C i_1) * ip (h i) (h i_1) + (l i * n3 (h i_1) (C i) (C i) / l i_1 + l i_1 * n3 (h i) (C i_1) (C i_1) / l i) / 2)
  simp only [sum_add_distrib, ← sum_div _ _ (2 : ℝ)] at h2
  --> h2 : … ≤ ∑ x ∈ I, ∑ x_1 ∈ I, in2 (C x) (C x_1) * ip (h x) (h x_1) + (∑ x ∈ I, ∑ x_1 ∈ I, l x * n3 (h x_1) (C x) (C x) / l x_1 + ∑ x ∈ I, ∑ x_1 ∈ I, l x_1 * n3 (h x) (C x_1) (C x_1) / l x) / 2
  rw [sum_comm (f := fun i j => l i * n3 (h j) (C i) (C i) / l j)] at h2
  --> h2 : … ≤ … + (∑ y ∈ I, ∑ x ∈ I, l x * n3 (h y) (C x) (C x) / l y + …) / 2
  have h3 : ∑ i ∈ I, ∑ j ∈ I, l j * n3 (h i) (C j) (C j) / l i ≤ ∑ i ∈ I, Λ / l i * gam Ψ (h i) (h i) := sum_le_sum fun i _ => by
    --> i : ι;  x✝ : i ∈ I  ⊢ ∑ j ∈ I, l j * n3 (h i) (C j) (C j) / l i ≤ Λ / l i * gam Ψ (h i) (h i)
    rw [← sum_div, div_mul_eq_mul_div]; /-> ⊢ (∑ i_1 ∈ I, l i_1 * n3 (h i) (C i_1) (C i_1)) / l i ≤ Λ * gam Ψ (h i) (h i) / l i -/ exact div_le_div_of_nonneg_right (hΛ _) (hl i).le
  simp only [e1] at h1; rw [gam]; /-> h1 : 0 ≤ … + 2 * ∑ x ∈ I, in2 (C x) (Y2 Ψ e (h x)) + …  ⊢ 0 ≤ ∑ s ∈ range 2, inner ℝ ((destroy s e) Ψ) ((destroy s e) Ψ) + … + … -/ linarith
def blk (n : ℕ) (A B C : ℕ → ℕ → ℝ) (i j : ℕ) : ℝ :=
  if i < n then (if j < n then A i j else B i (j - n)) else (if j < n then B j (i - n) else C (i - n) (j - n))
def tr (n : ℕ) (A B : ℕ → ℕ → ℝ) : ℝ := ∑ i ∈ range n, ∑ j ∈ range n, A i j * B i j
theorem tr_blk (A B C X) : tr (n + n) (blk n A B C) X = tr n A X + tr n B (fun i j => X i (n + j) + X (n + j) i) + tr n C fun i j => X (n + i) (n + j) := by
  simp only [tr, sum_range_add, sum_add_distrib]
  rw [sum_comm (f := fun i j => blk n A B C (n + i) j * X (n + i) j)]; simp only [← sum_add_distrib]
  --> ⊢ ∑ x ∈ range n, ∑ x_1 ∈ range n, (blk n A B C x x_1 * X x x_1 + blk n A B C (n + x_1) x * X (n + x_1) x + (blk n A B C x (n + x_1) * X x (n + x_1) + blk n A B C (n + x) (n + x_1) * X (n + x) (n + x_1))) = ∑ x ∈ range n, ∑ x_1 ∈ range n, (A x x_1 * X x x_1 + B x x_1 * (X x (n + x_1) + X (n + x_1) x) + C x x_1 * X (n + x) (n + x_1))
  refine sum_congr rfl fun i hi => sum_congr rfl fun j hj => ?_
  --> i : ℕ;  hi : i ∈ range n;  j : ℕ;  hj : j ∈ range n
  --> ⊢ blk n A B C i j * X i j + blk n A B C (n + j) i * X (n + j) i + (blk n A B C i (n + j) * X i (n + j) + blk n A B C (n + i) (n + j) * X (n + i) (n + j)) = A i j * X i j + B i j * (X i (n + j) + X (n + j) i) + C i j * X (n + i) (n + j)
  rw [mem_range] at hi hj; simp [blk, hi, hj]; /-> hi : i < n;  hj : j < n  ⊢ A i j * X i j + B i j * X (n + j) i + (B i j * X i (n + j) + C i j * X (n + i) (n + j)) = … -/ ring
theorem quad_tr (A) : quad n A c = tr n A fun i j => c i * c j := by unfold quad tr; /-> ⊢ ∑ i ∈ range n, ∑ j ∈ range n, c i * A i j * c j = ∑ i ∈ range n, ∑ j ∈ range n, A i j * (fun i j => c i * c j) i j -/ sring
theorem t2_many (I : Finset ι) (C : ι → V2) {h : ι → ℕ → Fn} (hh : ∀ i k, Rapid (h i k)) (hb : ∀ k, Rapid (b k)) {l : ι → ℝ} (hl : ∀ i, 0 < l i) {Λ : ℝ}
    (hΛ : ∀ f, ∑ i ∈ I, l i * n3 f (C i) (C i) ≤ Λ * gam Ψ f f) {D Q : ℕ → ℕ → ℝ} (hD : ∀ i j, D i j = D j i) (hQ : ∀ i j, Q i j = Q j i)
    (hp : psd (n + n) (blk n D (fun i j => if i = j then 1 else 0) Q)) :
    0 ≤ tr n D (fun k l => gam Ψ (b k) (b l)) + 2 * ∑ i ∈ I, ∑ k ∈ range n, in2 (C i) (Y2 Ψ (b k) (h i k)) +
      ∑ i ∈ I, ∑ j ∈ I, in2 (C i) (C j) * tr n Q (fun k l => ip (h i k) (h j l)) + ∑ i ∈ I, Λ / l i * tr n Q fun k l => gam Ψ (h i k) (h i l) := by
  let A k l := gam Ψ (b k) (b l)
  let B k l := ∑ i ∈ I, in2 (C i) (Y2 Ψ (b k) (h i l))
  let E k m := ∑ i ∈ I, ∑ j ∈ I, in2 (C i) (C j) * ip (h i k) (h j m) + ∑ i ∈ I, Λ / l i * gam Ψ (h i k) (h i m)
  have p : psd (n + n) (blk n A B E) := fun c => by
    refine (t2_one (e := cb n c b) I C (h := fun i => cb n (fun k => c (n + k)) (h i)) (fun i => rapid_cb (hh i)) hl hΛ).trans_eq ?_
    --> ⊢ gam Ψ (cb n c b) (cb n c b) + 2 * ∑ i ∈ I, in2 (C i) (Y2 Ψ (cb n c b) (cb n (fun k => c (n + k)) (h i))) + (∑ i ∈ I, ∑ j ∈ I, in2 (C i) (C j) * ip (cb n (fun k => c (n + k)) (h i)) (cb n (fun k => c (n + k)) (h j)) + ∑ i ∈ I, Λ / l i * gam Ψ (cb n (fun k => c (n + k)) (h i)) (cb n (fun k => c (n + k)) (h i))) = …
    change _ = quad _ _ _; rw [quad_tr, tr_blk, ← quad_tr, ← quad_tr]; congr 1; congr 1
    --> ⊢ gam Ψ (cb n c b) (cb n c b) = quad n A c
    · rw [gam_cbcb hb, quad_bl]
    --> ⊢ … = tr n B fun i j => c i * c (n + j) + c (n + j) * c i
    · simp only [Y2_cbcb hb (hh _), bl, tr, B, mul_sum, sum_mul, sum_comm (s := I)]; /-> ⊢ ∑ x ∈ range n, ∑ x_1 ∈ range n, ∑ i ∈ I, 2 * (c x * (c (n + x_1) * in2 (C i) (Y2 Ψ (b x) (h i x_1)))) = ∑ x ∈ range n, ∑ x_1 ∈ range n, ∑ i ∈ I, in2 (C i) (Y2 Ψ (b x) (h i x_1)) * (c x * c (n + x_1) + c (n + x_1) * c x) -/ sring
    --> ⊢ … + … = quad n E fun i => c (n + i)
    · simp only [E, quad_add, quad_sum, quad_mul]; /-> ⊢ … = (∑ x ∈ I, ∑ x_1 ∈ I, in2 (C x) (C x_1) * quad n (fun i j => ip (h x i) (h x_1 j)) fun k => c (n + k)) + ∑ x ∈ I, Λ / l x * quad n (fun i j => gam Ψ (h x i) (h x j)) fun k => c (n + k) -/ simp only [quad_bl, gam_cbcb (hh _), ip_cbcb (hh _) (hh _)]
  have t : 0 ≤ tr _ _ _ := psd_trace p hp fun i _ j _ => by unfold blk; /-> i : ℕ;  x✝¹ : i < n + n;  j : ℕ;  x✝ : j < n + n  ⊢ (if i < n then if j < n then D i j else (fun i j => if i = j then 1 else 0) i (j - n) else if j < n then (fun i j => if i = j then 1 else 0) j (i - n) else Q (i - n) (j - n)) = if j < n then if i < n then D j i else (fun i j => if i = j then 1 else 0) j (i - n) else if i < n then (fun i j => if i = j then 1 else 0) i (j - n) else Q (j - n) (i - n) -/ by_cases i < n <;> by_cases j < n <;> simp only [*, if_true, if_false]
  --> t : 0 ≤ tr (n + n) (blk n A B E) (blk n D (fun i j => if i = j then 1 else 0) Q)
  rw [tr_blk] at t; rw [add_assoc (_ + _)]; refine t.trans_eq ?_; congr 1; congr 1
  --> t : 0 ≤ (tr n A … + tr n B fun i j => blk n D (fun i j => if i = j then 1 else 0) Q i (n + j) + blk n D (fun i j => if i = j then 1 else 0) Q (n + j) i) + tr n E fun i j => blk n D (fun i j => if i = j then 1 else 0) Q (n + i) (n + j)
  --> ⊢ tr n A (blk n D (fun i j => if i = j then 1 else 0) Q) = tr n D fun k l => gam Ψ (b k) (b l)
  · exact sum_congr rfl fun i hi => sum_congr rfl fun j hj => by rw [mem_range] at hi hj; /-> i : ℕ;  hi : i < n;  j : ℕ;  hj : j < n  ⊢ A i j * blk n D (fun i j => if i = j then 1 else 0) Q i j = D i j * (fun k l => gam Ψ (b k) (b l)) i j -/ simp [blk, hi, hj, A, mul_comm]
  --> t : 0 ≤ (tr n A … + tr n B fun i j => blk n D (fun i j => if i = j then 1 else 0) Q i (n + j) + blk n D (fun i j => if i = j then 1 else 0) Q (n + j) i) + tr n E fun i j => blk n D (fun i j => if i = j then 1 else 0) Q (n + i) (n + j)
  --> ⊢ (tr n B fun i j => blk n D (fun i j => if i = j then 1 else 0) Q i (n + j) + blk n D (fun i j => if i = j then 1 else 0) Q (n + j) i) = …
  · rw [sum_comm, mul_sum]; refine sum_congr rfl fun i hi => ?_
    --> i : ℕ;  hi : i ∈ range n
    --> ⊢ ∑ j ∈ range n, B i j * (fun i j => …) i j = 2 * ∑ x ∈ I, in2 (C x) (Y2 Ψ (b i) (h x i))
    rw [mem_range] at hi; /-> hi : i < n -/ simp [blk, hi, mul_add, sum_add_distrib, two_mul, B]
  --> t : 0 ≤ (tr n A … + tr n B fun i j => blk n D (fun i j => if i = j then 1 else 0) Q i (n + j) + blk n D (fun i j => if i = j then 1 else 0) Q (n + j) i) + tr n E fun i j => blk n D (fun i j => if i = j then 1 else 0) Q (n + i) (n + j)
  --> ⊢ (tr n E fun i j => blk n D (fun i j => if i = j then 1 else 0) Q (n + i) (n + j)) = (∑ i ∈ I, …) + …
  · simp [tr, blk, E, add_mul, sum_add_distrib, sum_mul, mul_sum, sum_comm (s := I) (t := range n)]; /-> ⊢ ∑ x ∈ range n, ∑ x_1 ∈ range n, ∑ x_2 ∈ I, ∑ i ∈ I, in2 (C x_2) (C i) * ip (h x_2 x) (h i x_1) * Q x x_1 + ∑ x ∈ range n, ∑ x_1 ∈ range n, ∑ i ∈ I, Λ / l i * gam Ψ (h i x) (h i x_1) * Q x x_1 = ∑ x ∈ range n, ∑ y ∈ range n, ∑ x_1 ∈ I, ∑ x_2 ∈ I, in2 (C x_1) (C x_2) * (Q x y * ip (h x_1 x) (h x_2 y)) + ∑ x ∈ range n, ∑ y ∈ range n, ∑ x_1 ∈ I, Λ / l x_1 * (Q x y * gam Ψ (h x_1 x) (h x_1 y)) -/ congr 1 <;> sring

abbrev Fl := (Fn → Fn → ℝ) → ℝ
abbrev RP := {p : Fn × Fn // Rapid p.1 ∧ Rapid p.2}
def Rep (L : Fl) : Prop := ∃ c : RP →₀ ℝ, ∀ F, L F = Finsupp.linearCombination ℝ (fun p : RP => F p.1.1 p.1.2) c
theorem Rep.one (hf : Rapid f) (hg : Rapid g) : Rep fun F => F f g := ⟨.single ⟨(f, g), hf, hg⟩ 1, by simp⟩
theorem Rep.add {L K : Fl} : Rep L → Rep K → Rep fun F => L F + K F := fun ⟨c, h⟩ ⟨d, g⟩ => ⟨c + d, by simp [h, g]⟩
theorem Rep.mul {L : Fl} (t : ℝ) : Rep L → Rep fun F => t * L F := fun ⟨c, h⟩ => ⟨t • c, by simp [h]⟩
theorem Rep.sum {L : ι → Fl} (s : Finset ι) (h : ∀ i, Rep (L i)) : Rep fun F => ∑ i ∈ s, L i F := by
  choose c h using h; /-> c : ι → RP →₀ ℝ;  h : ∀ (i : ι) (F : Fn → Fn → ℝ), L i F = (Finsupp.linearCombination ℝ fun p => F (↑p).1 (↑p).2) (c i) -/ exact ⟨∑ i ∈ s, c i, by simp [h]⟩
theorem E4_conf {K k : Fn} (hK : Slow K) (hf : Rapid f) (hg : Rapid g) (hh : Rapid h) (hk : Rapid k) :
    ∫ y : Config 2, K (y 0 - y 1) * (f (y 0) * g (y 1)) * (h (y 0) * k (y 1)) = E4 K f h g k := by
  rw [E4, G2_prod (ρ := f * h) (σ := g * k) hK (rmul hf hh) (rmul hg hk)]
  --> ⊢ … = ∫ (z : Space × Space), K (z.1 - z.2) * ((f * h) z.1 * (g * k) z.2) ∂volume.prod volume
  refine Eq.trans ?_ ((volume_preserving_finTwoArrow Space).integral_comp' _)
  --> ⊢ … = ∫ (x : Fin 2 → Space), K ((MeasurableEquiv.finTwoArrow x).1 - (MeasurableEquiv.finTwoArrow x).2) * ((f * h) (MeasurableEquiv.finTwoArrow x).1 * (g * k) (MeasurableEquiv.finTwoArrow x).2)
  congr 1; ext y; simp; /-> y : Config 2  ⊢ … = K (y 0 - y 1) * (f (y 0) * h (y 0) * (g (y 1) * k (y 1))) -/ ring
theorem bazley2 {ψ : Config 17 → ℝ} (hP : Pauli 9 ψ) (hψ : Test ψ) {K : Space → ℝ} (hK : Slow K) (pos : ∀ x, 0 < K x)
    (hw : Slow fun x => 1 / K x) (S : Finset ι) {L : ι → Fl} (hL : ∀ a, Rep (L a)) (Z : ι → ι → ℝ)
    (hZ : ∀ (y : ι → ℝ) (I : ℝ), (∀ c : ι → ℝ, 2 * ∑ a ∈ S, c a * y a - ∑ a ∈ S, ∑ b ∈ S, c a * c b * L a (fun f g => L b fun h k => E4 K f h g k) ≤ I) →
      ∑ a ∈ S, ∑ b ∈ S, Z a b * (y a * y b) ≤ I) :
    ∑ a ∈ S, ∑ b ∈ S, Z a b * L a (fun f g => L b (Gam (embed 9 ψ) f g)) ≤
      ∑ i, ∑ j ∈ Iio i, ((∫ x, 1 / K (x i - x j) * ψ x ^ 2) + ∫ x, 1 / K (x j - x i) * ψ x ^ 2) := by
  classical
  choose co hc using hL
  --> co : ι → RP →₀ ℝ
  --> hc : ∀ (a : ι) (F : Fn → Fn → ℝ), L a F = (Finsupp.linearCombination ℝ fun p => F (↑p).1 (↑p).2) (co a)
  obtain ⟨T, hT⟩ : ∃ T : Finset RP, ∀ a ∈ S, ∀ F, L a F = ∑ t ∈ T, co a t * F t.1.1 t.1.2 := ⟨S.biUnion fun a => (co a).support, fun a ha F => by
    --> a : ι;  ha : a ∈ S;  F : Fn → Fn → ℝ
    --> ⊢ L a F = ∑ t ∈ S.biUnion fun a => (co a).support, (co a) t * F (↑t).1 (↑t).2
    rw [hc, Finsupp.linearCombination_apply]; /-> ⊢ ((co a).sum fun i a => a • F (↑i).1 (↑i).2) = … -/ exact Finsupp.sum_of_support_subset _ (subset_biUnion_of_mem (fun a => (co a).support) ha) _ (by simp)⟩
  have key (Z : ι → ι → ℝ) (F : Fn → Fn → Fn → Fn → ℝ) : ∑ a ∈ S, ∑ b ∈ S, Z a b * L a (fun f g => L b (F f g)) =
      ∑ t ∈ T, ∑ r ∈ T, (∑ a ∈ S, ∑ b ∈ S, Z a b * (co a t * co b r)) * F t.1.1 t.1.2 r.1.1 r.1.2 := by
    simp only [sum_mul, sum_comm (s := T) (t := S)]
    --> ⊢ … = ∑ x ∈ S, ∑ y ∈ S, ∑ x_1 ∈ T, ∑ x_2 ∈ T, Z x y * ((co x) x_1 * (co y) x_2) * F (↑x_1).1 (↑x_1).2 (↑x_2).1 (↑x_2).2
    refine sum_congr rfl fun a ha => sum_congr rfl fun b hb => ?_
    --> a : ι;  ha : a ∈ S;  b : ι;  hb : b ∈ S
    --> ⊢ (Z a b * L a fun f g => L b (F f g)) = ∑ x ∈ T, ∑ x_1 ∈ T, Z a b * ((co a) x * (co b) x_1) * F (↑x).1 (↑x).2 (↑x_1).1 (↑x_1).2
    simp only [hT a ha, hT b hb, mul_sum]; /-> ⊢ ∑ x ∈ T, ∑ i ∈ T, Z a b * ((co a) x * ((co b) i * F (↑x).1 (↑x).2 (↑i).1 (↑i).2)) = … -/ sring
  rw [key, sum_pairs_by_spin 9 fun i j => ∫ x, 1 / K (x i - x j) * ψ x ^ 2]
  --> ⊢ ∑ t ∈ T, ∑ r ∈ T, (∑ a ∈ S, ∑ b ∈ S, Z a b * ((co a) t * (co b) r)) * Gam (embed 9 ψ) (↑t).1 (↑t).2 (↑r).1 (↑r).2 ≤ ∑ s ∈ range 2, ∑ t ∈ range 2, ∑ i with spin 9 i = s, ∑ j with spin 9 j = t ∧ j ≠ i, ∫ (x : Config 17), 1 / K (x i - x j) * ψ x ^ 2
  simp only [Gam, in2, mul_sum (range 2), sum_comm (s := T) (t := range 2)]
  --> ⊢ ∑ x ∈ range 2, ∑ y ∈ range 2, ∑ x_1 ∈ T, ∑ x_2 ∈ T, (∑ a ∈ S, ∑ b ∈ S, Z a b * ((co a) x_1 * (co b) x_2)) * inner ℝ (Y2 (embed 9 ψ) (↑x_1).1 (↑x_1).2 x y) (Y2 (embed 9 ψ) (↑x_2).1 (↑x_2).2 x y) ≤ …
  refine sum_le_sum fun s _ => sum_le_sum fun s' _ => ?_
  --> s : ℕ;  x✝¹ : s ∈ range 2;  s' : ℕ;  x✝ : s' ∈ range 2
  --> ⊢ ∑ x ∈ T, ∑ x_1 ∈ T, (∑ a ∈ S, ∑ b ∈ S, Z a b * ((co a) x * (co b) x_1)) * inner ℝ (Y2 (embed 9 ψ) (↑x).1 (↑x).2 s s') (Y2 (embed 9 ψ) (↑x_1).1 (↑x_1).2 s s') ≤ ∑ i with spin 9 i = s, ∑ j with spin 9 j = s' ∧ j ≠ i, …
  have e (t r : RP) := inner_destroy₂ s s' hP hψ.rapid t.2.1 t.2.2 r.2.1 r.2.2
  --> e : ∀ (t r : RP), inner ℝ ((destroy s' (↑t).2) ((destroy s (↑t).1) (embed 9 ψ))) ((destroy s' (↑r).2) ((destroy s (↑r).1) (embed 9 ψ))) = spinRdm₂ 9 ψ s s' (↑t).1 (↑t).2 (↑r).1 (↑r).2
  simp only [Y2, e]
  --> ⊢ ∑ x ∈ T, ∑ x_1 ∈ T, … * spinRdm₂ 9 ψ s s' (↑x).1 (↑x).2 (↑x_1).1 (↑x_1).2 ≤ …
  have k1 : Slow fun y : Config 2 => K (y 0 - y 1) := hK.comp (by fun_prop)
  have k2 : Slow fun y : Config 2 => 1 / K (y 0 - y 1) := hw.comp (A := fun y : Config 2 => y 0 - y 1) (by fun_prop)
  refine lift_pairs (w := fun y => 1 / K (y 0 - y 1)) (f := fun t : RP => t.1.1) (g := fun t => t.1.2) s s' hP hψ k2.weight (fun t _ => t.2) fun u hu _ => ?_
  --> u : (Fin 2 → Space) → ℝ;  hu : Test u;  x✝ : s = s' → Pauli 2 u
  --> ⊢ ∑ a ∈ T, ∑ b ∈ T, (∑ a_1 ∈ S, ∑ b_1 ∈ S, Z a_1 b_1 * ((co a_1) a * (co b_1) b)) * ((∫ (y : Fin 2 → Space), (↑a).1 (y 0) * (↑a).2 (y 1) * u y) * ∫ (y : Fin 2 → Space), (↑b).1 (y 0) * (↑b).2 (y 1) * u y) ≤ ∫ (y : Config 2), 1 / K (y 0 - y 1) * u y ^ 2
  let o (f g : Fn) := ∫ y : Config 2, f (y 0) * g (y 1) * u y
  refine le_of_eq_of_le ((key Z fun f g h k => o f g * o h k).symm.trans ?_) (hZ (fun a => L a o) _ fun c => ?_)
  --> ⊢ (∑ a ∈ S, ∑ b ∈ S, Z a b * L a fun f g => L b fun h k => o f g * o h k) = ∑ a ∈ S, ∑ b ∈ S, Z a b * (L a o * L b o)
  · refine sum_congr rfl fun a ha => sum_congr rfl fun b hb => ?_
    --> a : ι;  ha : a ∈ S;  b : ι;  hb : b ∈ S
    --> ⊢ (Z a b * L a fun f g => L b fun h k => o f g * o h k) = Z a b * (L a o * L b o)
    simp only [hT a ha, hT b hb]; rw [sum_mul_sum]; simp only [mul_sum]; /-> ⊢ ∑ x ∈ T, ∑ i ∈ T, Z a b * ((co a) x * ((co b) i * (o (↑x).1 (↑x).2 * o (↑i).1 (↑i).2))) = ∑ x ∈ T, ∑ i ∈ T, Z a b * ((co a) x * o (↑x).1 (↑x).2 * ((co b) i * o (↑i).1 (↑i).2)) -/ sring
  --> c : ι → ℝ
  --> ⊢ (2 * ∑ a ∈ S, c a * L a o - ∑ a ∈ S, ∑ b ∈ S, c a * c b * L a fun f g => L b fun h k => E4 K f h g k) ≤ …
  let d t := ∑ a ∈ S, c a * co a t
  have r (t : RP) : Rapid fun y : Config 2 => t.1.1 (y 0) * t.1.2 (y 1) := t.2.1.pair t.2.2
  let G (y : Config 2) := ∑ t ∈ T, d t * (t.1.1 (y 0) * t.1.2 (y 1))
  have rG : Rapid G := Rapid.sum _ fun t _ => (r t).const_mul _
  have e1 : ∑ a ∈ S, c a * L a o = ∫ y, G y * u y := by
    simp only [G, sum_mul, mul_assoc (d _)]; rw [integral_finsetSum _ fun t _ => ((r t).mul_slow hu.slow).integrable.const_mul _]
    --> ⊢ ∑ a ∈ S, c a * L a o = ∑ i ∈ T, ∫ (a : Config 2), d i * ((↑i).1 (a 0) * (↑i).2 (a 1) * u a)
    simp only [integral_const_mul]; simp only [d, sum_mul]; rw [sum_comm]
    --> ⊢ ∑ a ∈ S, c a * L a o = ∑ y ∈ S, ∑ x ∈ T, c y * (co y) x * ∫ (a : Config 2), (↑x).1 (a 0) * (↑x).2 (a 1) * u a
    exact sum_congr rfl fun a ha => by rw [hT a ha, mul_sum]; /-> a : ι;  ha : a ∈ S  ⊢ ∑ i ∈ T, c a * ((co a) i * o (↑i).1 (↑i).2) = ∑ x ∈ T, c a * (co a) x * … -/ simp only [o, mul_assoc]
  have e2 : ∑ a ∈ S, ∑ b ∈ S, c a * c b * L a (fun f g => L b fun h k => E4 K f h g k) = ∫ y, K (y 0 - y 1) * G y * G y := by
    rw [key (fun a b => c a * c b) fun f g h k => E4 K f h g k]
    --> ⊢ ∑ t ∈ T, ∑ r ∈ T, (∑ a ∈ S, ∑ b ∈ S, c a * c b * ((co a) t * (co b) r)) * E4 K (↑t).1 (↑r).1 (↑t).2 (↑r).2 = …
    simp only [G, mul_sum _ _ (K _), mul_left_comm (K _) (d _)]
    --> ⊢ … = ∫ (y : Config 2), (∑ x ∈ T, d x * (K (y 0 - y 1) * ((↑x).1 (y 0) * (↑x).2 (y 1)))) * ∑ t ∈ T, d t * ((↑t).1 (y 0) * (↑t).2 (y 1))
    rw [integral_sum_mul_sum _ _ _ _ fun t _ s _ => (((r t).slow_mul k1).mul_slow (r s).slow).integrable]
    --> ⊢ … = ∑ i ∈ T, ∑ j ∈ T, (d i * ∫ (x : Config 2), K (x 0 - x 1) * ((↑i).1 (x 0) * (↑i).2 (x 1)) * ((↑j).1 (x 0) * (↑j).2 (x 1))) * d j
    refine sum_congr rfl fun t _ => sum_congr rfl fun s _ => ?_
    --> x✝⁴ : s✝ ∈ range 2
    --> e : ∀ (t r : RP), inner ℝ ((destroy s' (↑t).2) ((destroy s✝ (↑t).1) (embed 9 ψ))) ((destroy s' (↑r).2) ((destroy s✝ (↑r).1) (embed 9 ψ))) = spinRdm₂ 9 ψ s✝ s' (↑t).1 (↑t).2 (↑r).1 (↑r).2
    --> x✝² : s✝ = s' → Pauli 2 u;  t : RP;  x✝¹ : t ∈ T;  s : RP;  x✝ : s ∈ T
    --> ⊢ (∑ a ∈ S, ∑ b ∈ S, c a * c b * ((co a) t * (co b) s)) * E4 K (↑t).1 (↑s).1 (↑t).2 (↑s).2 = (d t * ∫ (x : Config 2), K (x 0 - x 1) * ((↑t).1 (x 0) * (↑t).2 (x 1)) * ((↑s).1 (x 0) * (↑s).2 (x 1))) * d s
    rw [E4_conf hK t.2.1 t.2.2 s.2.1 s.2.2, mul_right_comm, sum_mul_sum]; congr 1; /-> ⊢ ∑ a ∈ S, ∑ b ∈ S, c a * c b * ((co a) t * (co b) s) = ∑ i ∈ S, ∑ j ∈ S, c i * (co i) t * (c j * (co j) s) -/ sring
  have i1 := (rG.mul_slow hu.slow).integrable.const_mul 2
  --> i1 : Integrable (fun x => 2 * (G x * u x)) volume
  have i2 := ((rG.slow_mul k1).mul_slow rG.slow).integrable
  --> i2 : Integrable (fun x => K (x 0 - x 1) * G x * G x) volume
  rw [e1, e2, ← integral_const_mul, ← integral_sub i1 i2]
  --> ⊢ ∫ (a : Config 2), 2 * (G a * u a) - K (a 0 - a 1) * G a * G a ≤ ∫ (y : Config 2), 1 / K (y 0 - y 1) * u y ^ 2
  refine integral_mono (i1.sub i2) ((hu.rapid.pow 2).slow_mul k2).integrable fun y => ?_
  --> y : Config 2  ⊢ 2 * (G y * u y) - K (y 0 - y 1) * G y * G y ≤ 1 / K (y 0 - y 1) * u y ^ 2
  beta_reduce; rw [one_div_mul_eq_div, le_div_iff₀ (pos _)]; /-> ⊢ (2 * (G y * u y) - K (y 0 - y 1) * G y * G y) * K (y 0 - y 1) ≤ u y ^ 2 -/ linarith [sq_nonneg (K (y 0 - y 1) * G y - u y)]
end Y
end
end

-- Module Two
def Two.Facts : Prop :=
  (∀ «P» : ℕ, «P» < (2 : ℕ) → (((Numerics.«dWn» «P») ≤ (Numerics.«dng» «P»)) ∧ (((Numerics.«dnc» «P») ≤ (Numerics.«dnp» «P»)) ∧ (∀ «a» : ℕ, «a» < (Numerics.«dnp» «P») → (((Numerics.«dap» «P» «a») < Numerics.«WM») ∧ (((Numerics.«daq» «P» «a») < Numerics.«WM») ∧ … (the rest restates the numerics in Lean)
section
noncomputable section
set_option maxHeartbeats 300000
namespace Y
open QM Numerics QM.Fock
open Finset hiding val
variable {B i b k n : ℕ} {Ψ : Fock}
theorem m2 (a : ℕ) : a % 2 < 2 := Nat.mod_lt _ two_pos
theorem sg2 (a) : sg a * sg a = 1 := by rw [sg_eq, sgn_sq]
theorem sum_lt {m : ℕ} (h : m ≤ n) (f : ℕ → ℝ) : ∑ a ∈ range n, (if a < m then f a else 0) = ∑ a ∈ range m, f a := by
  rw [← sum_filter]; congr 1; ext a; simp; omega
theorem pairs (T : Two.Facts) (F : ℕ → ℕ → ℝ) : ∑ p ∈ range WM, ∑ q ∈ range WM, F p q =
    ∑ P ∈ range 2, ∑ a ∈ range (dnp P), aw P a * (F (dap P a) (daq P a) + F (daq P a) (dap P a)) := by
  rw [sum_congr rfl fun p hp => sum_congr rfl fun q hq => ((congrArg (· * F p q) (T.2.1 p (mem_range.1 hp) q (mem_range.1 hq))).trans (by simp) : _ = F p q).symm]
  --> ⊢ ∑ p ∈ range WM, ∑ q ∈ range WM, (∑ P ∈ range 2, ∑ a ∈ range (dnp P), ((if dap P a = p ∧ daq P a = q then aw P a else 0) + if daq P a = p ∧ dap P a = q then aw P a else 0)) * F p q = …
  simp only [sum_mul, sum_comm (s := range WM) (t := range 2), sum_comm (s := range WM) (t := range (dnp _))]
  --> ⊢ ∑ x ∈ range 2, ∑ y ∈ range (dnp x), ∑ x_1 ∈ range WM, ∑ x_2 ∈ range WM, ((if dap x y = x_1 ∧ daq x y = x_2 then aw x y else 0) + if daq x y = x_1 ∧ dap x y = x_2 then aw x y else 0) * F x_1 x_2 = …
  refine sum_congr rfl fun P hP => sum_congr rfl fun a ha => ?_
  --> P : ℕ;  hP : P ∈ range 2;  a : ℕ;  ha : a ∈ range (dnp P)
  --> ⊢ ∑ x ∈ range WM, ∑ x_1 ∈ range WM, ((if dap P a = x ∧ daq P a = x_1 then aw P a else 0) + if daq P a = x ∧ dap P a = x_1 then aw P a else 0) * F x x_1 = …
  obtain ⟨x, y, -⟩ := (T.1 P (mem_range.1 hP)).2.2 a (mem_range.1 ha)
  --> x : dap P a < WM;  y : daq P a < WM
  simp [add_mul, sum_add_distrib, ite_and, x, y, mul_add]
def ts (B i : ℕ) (F : ℕ → ℕ → ℕ → ℕ → ℝ) : ℝ := ∑ b ∈ range 2, ∑ k ∈ range (dng b), ∑ j ∈ range (ddeg B i b k),
  gv B i b k j * F b k ((b + B) % 2) (gnb B i b k j)
theorem ts_add (F G : ℕ → ℕ → ℕ → ℕ → ℝ) : ts B i (fun b k c l => F b k c l + G b k c l) = ts B i F + ts B i G := by simp only [ts, mul_add, sum_add_distrib]
theorem ts_mul (t : ℝ) (F : ℕ → ℕ → ℕ → ℕ → ℝ) : ts B i (fun b k c l => t * F b k c l) = t * ts B i F := by simp only [ts, mul_sum]; /-> ⊢ ∑ x ∈ range 2, ∑ x_1 ∈ range (dng x), ∑ x_2 ∈ range (ddeg B i x x_1), gv B i x x_1 x_2 * (t * F x x_1 ((x + B) % 2) (gnb B i x x_1 x_2)) = ∑ x ∈ range 2, ∑ x_1 ∈ range (dng x), ∑ i_1 ∈ range (ddeg B i x x_1), t * (gv B i x x_1 i_1 * F x x_1 ((x + B) % 2) (gnb B i x x_1 i_1)) -/ sring
theorem ts_sum (F : ℕ → ℕ → ℕ → ℕ → ℕ → ℝ) : ts B i (fun b k c l => ∑ p ∈ range n, F p b k c l) = ∑ p ∈ range n, ts B i (F p) := by
  induction n with
  --> ⊢ (ts B i fun b k c l => ∑ p ∈ range 0, F p b k c l) = ∑ p ∈ range 0, ts B i (F p)
  | zero => simp [ts]
  --> ih : (ts B i fun b k c l => ∑ p ∈ range n, F p b k c l) = ∑ p ∈ range n, ts B i (F p)
  --> ⊢ (ts B i fun b k c l => ∑ p ∈ range (n + 1), F p b k c l) = ∑ p ∈ range (n + 1), ts B i (F p)
  | succ n ih => simp only [sum_range_succ, ts_add, ih]
theorem gm_sum (T : Two.Facts) (hB : B < 4) (hi : i < dnx B) (hb : b < 2) (hk : k < dng b) (F : ℕ → ℝ) :
    ∑ j ∈ range (ddeg B i b k), gv B i b k j * F (gnb B i b k j) = ∑ l ∈ range (dng ((b + B) % 2)), gm B i b k l * F l := by
  simp only [gm, sum_mul]; rw [sum_comm]; refine sum_congr rfl fun j hj => ?_
  --> j : ℕ;  hj : j ∈ range (ddeg B i b k)
  --> ⊢ gv B i b k j * F (gnb B i b k j) = ∑ x ∈ range (dng ((b + B) % 2)), (if gnb B i b k j = x then gv B i b k j else 0) * F x
  simp [(T.2.2.1 B hB i hi b hb k hk).1 j (mem_range.1 hj)]
theorem row_swap (T : Two.Facts) (hB : B < 4) (hi : i < dnx B) (hb : b < 2) (F : ℕ → ℕ → ℝ) :
    ∑ k ∈ range (dng b), ∑ j ∈ range (ddeg B i b k), gv B i b k j * F k (gnb B i b k j) = sg (B / 2) *
    ∑ k ∈ range (dng ((b + B) % 2)), ∑ j ∈ range (ddeg B i ((b + B) % 2) k), gv B i ((b + B) % 2) k j * F (gnb B i ((b + B) % 2) k j) k := by
  rw [sum_congr rfl fun k hk => gm_sum T hB hi hb (mem_range.1 hk) (F k), sum_congr rfl fun k hk => gm_sum T hB hi (m2 (b + B)) (mem_range.1 hk) (F · k),
    show ((b + B) % 2 + B) % 2 = b by omega]
  --> ⊢ ∑ k ∈ range (dng b), ∑ l ∈ range (dng ((b + B) % 2)), gm B i b k l * F k l = sg (B / 2) * ∑ k ∈ range (dng ((b + B) % 2)), ∑ l ∈ range (dng b), gm B i ((b + B) % 2) k l * F l k
  symm; rw [sum_comm]; simp only [mul_sum]; refine sum_congr rfl fun k hk => sum_congr rfl fun l hl => ?_
  --> k : ℕ;  hk : k ∈ range (dng b);  l : ℕ;  hl : l ∈ range (dng ((b + B) % 2))
  --> ⊢ sg (B / 2) * (gm B i ((b + B) % 2) l k * F k l) = gm B i b k l * F k l
  rw [(T.2.2.1 B hB i hi b hb k (mem_range.1 hk)).2 l (mem_range.1 hl), mul_assoc]
theorem flip2 (B) (f : ℕ → ℕ → ℝ) : ∑ b ∈ range 2, f b ((b + B) % 2) = ∑ b ∈ range 2, f ((b + B) % 2) b := by
  rcases Nat.mod_two_eq_zero_or_one B with h | h <;> simp [sum_range_succ, Nat.add_mod, h, add_comm]
theorem ts_swap (T : Two.Facts) (hB : B < 4) (hi : i < dnx B) (F) : ts B i F = sg (B / 2) * ts B i fun b k c l => F c l b k := by
  rw [ts, sum_congr rfl fun b hb => row_swap T hB hi (mem_range.1 hb) fun k l => F b k ((b + B) % 2) l, ← mul_sum]; congr 1
  --> ⊢ ∑ i_1 ∈ range 2, ∑ k ∈ range (dng ((i_1 + B) % 2)), ∑ j ∈ range (ddeg B i ((i_1 + B) % 2) k), gv B i ((i_1 + B) % 2) k j * F i_1 (gnb B i ((i_1 + B) % 2) k j) ((i_1 + B) % 2) k = ts B i fun b k c l => F c l b k
  exact flip2 B fun b c => ∑ k ∈ range (dng c), ∑ j ∈ range (ddeg B i c k), gv B i c k j * F b (gnb B i c k j) c k
theorem ts_congr (T : Two.Facts) (hB : B < 4) (hi : i < dnx B) {F G : ℕ → ℕ → ℕ → ℕ → ℝ}
    (h : ∀ b < 2, ∀ k < dng b, ∀ l < dng ((b + B) % 2), F b k ((b + B) % 2) l = G b k ((b + B) % 2) l) : ts B i F = ts B i G :=
  sum_congr rfl fun b hb => sum_congr rfl fun k hk => sum_congr rfl fun j hj => by
    --> ⊢ gv B i b k j * F b k ((b + B) % 2) (gnb B i b k j) = gv B i b k j * G b k ((b + B) % 2) (gnb B i b k j)
    rw [mem_range] at hb hk hj; /-> hb : b < 2;  hk : k < dng b;  hj : j < ddeg B i b k -/ rw [h b hb k hk _ ((T.2.2.1 B hB i hi b hb k hk).1 j hj)]
theorem Worb_eq (p) : Worb p = cb (dWn (dWpar p % 2)) (WC p) (prim (dWpar p % 2)) := by simp [Worb, Wo]
theorem parg (O : One.Facts) (hb : b < 2) (hk : k < dng b) : Par b (prim b k) := par_prim ((O.2.2.2.1 b hb).2 k (hk.trans_le (O.2.2.2.1 b hb).1))
theorem paro (O : One.Facts) (T : Two.Facts) (p) : Par (dWpar p) (Worb p) := by
  rw [Worb_eq, Par, ← sgn_mod]; /-> ⊢ ∀ (x : Space), cb (dWn (dWpar p % 2)) (WC p) (prim (dWpar p % 2)) (rf x) = sgn (dWpar p % 2) * cb (dWn (dWpar p % 2)) (WC p) (prim (dWpar p % 2)) x -/ exact par_cb fun k hk => parg O (m2 _) (hk.trans_le (T.1 _ (m2 _)).1)
theorem OV_eq (O : One.Facts) (T : Two.Facts) (p q) : OV p q = ip (Worb p) (Worb q) := by
  unfold OV; split_ifs with h
  --> h : dWpar q % 2 = dWpar p % 2
  --> ⊢ ∑ k ∈ range (dWn (dWpar p % 2)), WC p k * ∑ l ∈ range (dWn (dWpar p % 2)), WC q l * MM (dWpar p % 2) 0 k l = ip (Worb p) (Worb q)
  · have l := (T.1 _ (m2 (dWpar p))).1.trans (O.2.2.2.1 _ (m2 _)).1
    --> l : dWn (dWpar p % 2) ≤ dnb (dWpar p % 2)
    rw [Worb_eq, Worb_eq, h, ip_cbcb (rapid_prim _) (rapid_prim _)]; /-> ⊢ … = bl (dWn (dWpar p % 2)) (dWn (dWpar p % 2)) (fun i j => ip (prim (dWpar p % 2) i) (prim (dWpar p % 2) j)) (WC p) (WC q) -/ exact bl_congr fun _ a _ b => (MM_eq (a.trans_le l) (b.trans_le l)).1
  --> h : ¬dWpar q % 2 = dWpar p % 2  ⊢ 0 = ip (Worb p) (Worb q)
  · exact (ip_par (paro O T p) (paro O T q) (Ne.symm h)).symm
theorem Cb_eq (T : Two.Facts) (hb : b < 2) (p) : cb (dng b) (Cb b p) (prim b) = if dWpar p % 2 = b then Worb p else cb 0 0 (prim 0) := by
  ext x; split_ifs with h
  --> x : Space;  h : dWpar p % 2 = b  ⊢ cb (dng b) (Cb b p) (prim b) x = Worb p x
  · simp only [Worb_eq, cb, Cb, h, true_and, ite_mul, zero_mul]; /-> ⊢ (∑ x_1 ∈ range (dng b), if x_1 < dWn b then WC p x_1 * prim b x_1 x else 0) = ∑ x_1 ∈ range (dWn b), WC p x_1 * prim b x_1 x -/ exact sum_lt (T.1 b hb).1 _
  --> x : Space;  h : ¬dWpar p % 2 = b  ⊢ cb (dng b) (Cb b p) (prim b) x = cb 0 0 (prim 0) x
  · simp [cb, Cb, h]
def pf (b k : ℕ) := cb WM (pim b k) Worb
def ef (s b k : ℕ) := cb (dng b) (LL s b k) (prim b)
theorem ref (s b k) : Rapid (ef s b k) := rapid_cb (rapid_prim b)
theorem ef_eq (T : Two.Facts) (hb : b < 2) (hk : k < dng b) (s) :
    ef s b k = cb 2 (fun j => if j = 0 then 1 else sg s) fun j => if j = 0 then prim b k else pf b k := by
  have : cb (dng b) (mv WM (pim b k) (Cb b)) (prim b) = pf b k := by
    rw [← cb_cb]; ext x; refine sum_congr rfl fun p _ => ?_; simp only [Cb_eq T hb, pim]; /-> x : Space;  p : ℕ;  x✝ : p ∈ range WM  ⊢ (if dWpar p % 2 = b then dpi b k p else 0) * (if dWpar p % 2 = b then Worb p else cb 0 0 (prim 0)) x = (if dWpar p % 2 = b then dpi b k p else 0) * Worb p x -/ split_ifs <;> simp
  rw [← this]; ext x; /-> x : Space  ⊢ ef s b k x = cb 2 … (fun j => if j = 0 then prim b k else cb (dng b) (mv WM (pim b k) (Cb b)) (prim b)) x -/ simp [ef, cb, LL, add_mul, sum_add_distrib, hk, sum_range_succ, mv, mul_assoc, ← mul_sum]
def hh (B i b k : ℕ) := cb (ddeg B i b k) (gv B i b k) fun j => ef 0 ((b + B) % 2) (gnb B i b k j)
def LG (B a : ℕ) : Fl := fun F => if a < dnp (B % 2) then
  F (Worb (dap (B % 2) a)) (Worb (daq (B % 2) a)) + sg (B / 2) * F (Worb (daq (B % 2) a)) (Worb (dap (B % 2) a))
  else ts B (a - dnp (B % 2)) fun b k c l => F (prim b k) (prim c l)
def yv (Ψ : Fock) (B a : ℕ) : V2 := Y2 Ψ (Worb (dap (B % 2) a)) (Worb (daq (B % 2) a)) + sg (B / 2) • Y2 Ψ (Worb (daq (B % 2) a)) (Worb (dap (B % 2) a))
def CV (Ψ : Fock) (B i : ℕ) : V2 := ∑ a ∈ range (dnc (B % 2)), dCI B i a • yv Ψ B a
theorem Gam_swap (f g h k) : in2 (Y2 Ψ f g) (Y2 Ψ h k) = in2 (Y2 Ψ g f) (Y2 Ψ k h) := by
  rw [in2, sum_comm]; sums; /-> x✝³ : ℕ;  x✝² : x✝³ ∈ range 2;  x✝¹ : ℕ;  x✝ : x✝¹ ∈ range 2  ⊢ inner ℝ (Y2 Ψ f g x✝¹ x✝³) (Y2 Ψ h k x✝¹ x✝³) = inner ℝ (Y2 Ψ g f x✝³ x✝¹) (Y2 Ψ k h x✝³ x✝¹) -/ rw [Y2_swap (f := f), Y2_swap (f := h), inner_neg_neg]
theorem yv_in (x a) : in2 (yv Ψ B a) x = in2 (Y2 Ψ (Worb (dap (B % 2) a)) (Worb (daq (B % 2) a))) x + sg (B / 2) * in2 (Y2 Ψ (Worb (daq (B % 2) a)) (Worb (dap (B % 2) a))) x := by
  simp only [in2_comm _ x, yv, in2_add, in2_smul]
theorem CV_swap (f g) : in2 (CV Ψ B i) (Y2 Ψ f g) = sg (B / 2) * in2 (CV Ψ B i) (Y2 Ψ g f) := by
  simp only [CV, in2_sum', mul_sum, yv_in]; sums; rw [Gam_swap _ _ f g, Gam_swap _ _ f g, sg]; /-> x✝ : x✝¹ ∈ range (dnc (B % 2))  ⊢ (long) -/ split_ifs <;> ring
theorem key_id (T : Two.Facts) (hB : B < 4) (hi : i < dnx B) : ∑ b ∈ range 2, ∑ k ∈ range (dng b), in2 (CV Ψ B i) (Y2 Ψ (ef 1 b k) (hh B i b k)) =
    LG B (dnp (B % 2) + i) (fun f g => in2 (CV Ψ B i) (Y2 Ψ f g)) - ∑ a ∈ range (dnp (B % 2)), PI B i a * LG B a fun f g => in2 (CV Ψ B i) (Y2 Ψ f g) := by
  have sw := @CV_swap B i Ψ
  --> sw : ∀ (f g : Fn), in2 (CV Ψ B i) (Y2 Ψ f g) = sg (B / 2) * in2 (CV Ψ B i) (Y2 Ψ g f)
  generalize CV Ψ B i = C at *
  --> C : V2;  sw : ∀ (f g : Fn), in2 C (Y2 Ψ f g) = sg (B / 2) * in2 C (Y2 Ψ g f)
  --> ⊢ ∑ b ∈ range 2, ∑ k ∈ range (dng b), in2 C (Y2 Ψ (ef 1 b k) (hh B i b k)) = (LG B (dnp (B % 2) + i) fun f g => in2 C (Y2 Ψ f g)) - ∑ a ∈ range (dnp (B % 2)), PI B i a * LG B a fun f g => in2 C (Y2 Ψ f g)
  trans ts B i fun b k c l => in2 C (Y2 Ψ (ef 1 b k) (ef 0 c l))
  --> ⊢ … = ts B i fun b k c l => in2 C (Y2 Ψ (ef 1 b k) (ef 0 c l))
  · refine sum_congr rfl fun b _ => sum_congr rfl fun k _ => ?_
    --> b : ℕ;  x✝¹ : b ∈ range 2;  k : ℕ;  x✝ : k ∈ range (dng b)
    --> ⊢ … = ∑ j ∈ range (ddeg B i b k), gv B i b k j * (fun b k c l => in2 C (Y2 Ψ (ef 1 b k) (ef 0 c l))) b k ((b + B) % 2) (gnb B i b k j)
    have : ef 1 b k = cb 1 (fun _ => 1) fun _ => ef 1 b k := by ext x; /-> x : Space  ⊢ ef 1 b k x = cb 1 (fun x => 1) (fun x => ef 1 b k) x -/ simp [cb]
    --> this : ef 1 b k = cb 1 (fun x => 1) fun x => ef 1 b k
    conv_lhs => rw [this, hh, Y2_cbcb (fun _ => ref ..) fun _ => ref ..]
    --> ⊢ bl 1 (ddeg B i b k) (fun i_1 j => in2 C (Y2 Ψ (ef 1 b k) (ef 0 ((b + B) % 2) (gnb B i b k j)))) (fun x => 1) (gv B i b k) = …
    simp [bl]
  --> ⊢ (ts B i fun b k c l => in2 C (Y2 Ψ (ef 1 b k) (ef 0 c l))) = …
  have r (b k j : ℕ) : Rapid (if j = 0 then prim b k else pf b k) := by split_ifs; /-> h✝ : j = 0  ⊢ Rapid (prim b k) -/ exacts [rapid_prim .., rapid_cb WrO]
  rw [ts_congr T hB hi (G := fun b k c l => in2 C (Y2 Ψ (prim b k) (prim c l)) + in2 C (Y2 Ψ (prim b k) (pf c l)) + (-sg (B / 2)) * in2 C (Y2 Ψ (prim c l) (pf b k)) +
    (-1) * in2 C (Y2 Ψ (pf b k) (pf c l))) fun b hb k hk l hl => by
      --> b : ℕ;  hb : b < 2;  k : ℕ;  hk : k < dng b;  l : ℕ;  hl : l < dng ((b + B) % 2)
      --> ⊢ in2 C (Y2 Ψ (ef 1 b k) (ef 0 ((b + B) % 2) l)) = in2 C (Y2 Ψ (prim b k) (prim ((b + B) % 2) l)) + in2 C (Y2 Ψ (prim b k) (pf ((b + B) % 2) l)) + -sg (B / 2) * in2 C (Y2 Ψ (prim ((b + B) % 2) l) (pf b k)) + -1 * in2 C (Y2 Ψ (pf b k) (pf ((b + B) % 2) l))
      rw [ef_eq T hb hk, ef_eq T (m2 _) hl, Y2_cbcb (r _ _) (r _ _), neg_mul, ← sw]; simp [bl, sum_range_succ, sg]; /-> ⊢ … + (-… + -in2 C (Y2 Ψ (pf b k) (prim ((b + B) % 2) l))) = in2 C (Y2 Ψ (prim b k) (prim ((b + B) % 2) l)) + in2 C (Y2 Ψ (prim b k) (pf ((b + B) % 2) l)) + -in2 C (Y2 Ψ (pf b k) (prim ((b + B) % 2) l)) + -in2 C (Y2 Ψ (pf b k) (pf ((b + B) % 2) l)) -/ ring]
  --> ⊢ (ts B i fun b k c l => in2 C (Y2 Ψ (prim b k) (prim c l)) + in2 C (Y2 Ψ (prim b k) (pf c l)) + -sg (B / 2) * in2 C (Y2 Ψ (prim c l) (pf b k)) + -1 * in2 C (Y2 Ψ (pf b k) (pf c l))) = …
  simp only [ts_add, ts_mul]
  --> ⊢ ((((ts B i fun b k c l => in2 C (Y2 Ψ (prim b k) (prim c l))) + ts B i fun b k c l => in2 C (Y2 Ψ (prim b k) (pf c l))) + -sg (B / 2) * ts B i fun b k c l => in2 C (Y2 Ψ (prim c l) (pf b k))) + -1 * ts B i fun b k c l => in2 C (Y2 Ψ (pf b k) (pf c l))) = …
  rw [ts_swap T hB hi fun b k c l => in2 C (Y2 Ψ (prim b k) (pf c l)), LG, if_neg (by omega), Nat.add_sub_cancel_left]
  --> ⊢ (((… + sg (B / 2) * …) + -sg (B / 2) * ts B i fun b k c l => in2 C (Y2 Ψ (prim c l) (pf b k))) + …) = (ts B i fun b k c l => in2 C (Y2 Ψ (prim b k) (prim c l))) - …
  suffices (ts B i fun b k c l => in2 C (Y2 Ψ (pf b k) (pf c l))) = ∑ a ∈ range (dnp (B % 2)), PI B i a * LG B a fun f g => in2 C (Y2 Ψ f g) by linarith
  trans ∑ p ∈ range WM, ∑ q ∈ range WM, in2 C (Y2 Ψ (Worb p) (Worb q)) * ts B i fun b k c l => pim b k p * pim c l q
  --> ⊢ … = ∑ p ∈ range WM, ∑ q ∈ range WM, in2 C (Y2 Ψ (Worb p) (Worb q)) * ts B i fun b k c l => pim b k p * pim c l q
  · simp only [← ts_mul, ← ts_sum, pf, Y2_cbcb WrO WrO, bl, mul_sum]; congr 1; funext b k c l; /-> b k c l : ℕ  ⊢ ∑ x ∈ range WM, ∑ i ∈ range WM, pim b k x * (pim c l i * in2 C (Y2 Ψ (Worb x) (Worb i))) = ∑ p ∈ range WM, ∑ p_1 ∈ range WM, in2 C (Y2 Ψ (Worb p) (Worb p_1)) * (pim b k p * pim c l p_1) -/ sring
  --> ⊢ (∑ p ∈ range WM, ∑ q ∈ range WM, in2 C (Y2 Ψ (Worb p) (Worb q)) * ts B i fun b k c l => pim b k p * pim c l q) = …
  rw [pairs T, sum_eq_single_of_mem (B % 2) (mem_range.2 (m2 _))]
  --> ⊢ ∑ a ∈ range (dnp (B % 2)), aw (B % 2) a * ((in2 C (Y2 Ψ (Worb (dap (B % 2) a)) (Worb (daq (B % 2) a))) * ts B i fun b k c l => pim b k (dap (B % 2) a) * pim c l (daq (B % 2) a)) + in2 C (Y2 Ψ (Worb (daq (B % 2) a)) (Worb (dap (B % 2) a))) * ts B i fun b k c l => pim b k (daq (B % 2) a) * pim c l (dap (B % 2) a)) = …
  · refine sum_congr rfl fun a ha => ?_
    --> a : ℕ;  ha : a ∈ range (dnp (B % 2))
    --> ⊢ aw (B % 2) a * ((in2 C (Y2 Ψ (Worb (dap (B % 2) a)) (Worb (daq (B % 2) a))) * ts B i fun b k c l => pim b k (dap (B % 2) a) * pim c l (daq (B % 2) a)) + in2 C (Y2 Ψ (Worb (daq (B % 2) a)) (Worb (dap (B % 2) a))) * ts B i fun b k c l => pim b k (daq (B % 2) a) * pim c l (dap (B % 2) a)) = PI B i a * LG B a fun f g => in2 C (Y2 Ψ f g)
    rw [LG, if_pos (mem_range.1 ha), show PI B i a = aw (B % 2) a * ts B i fun b k c l => pim b k (dap (B % 2) a) * pim c l (daq (B % 2) a) from rfl,
      ts_swap T hB hi fun b k c l => pim b k (daq _ a) * pim c l (dap _ a)]
    --> ⊢ aw (B % 2) a * (… + … * (sg (B / 2) * ts B i fun b k c l => pim c l (daq (B % 2) a) * pim b k (dap (B % 2) a))) = (aw (B % 2) a * ts B i fun b k c l => pim b k (dap (B % 2) a) * pim c l (daq (B % 2) a)) * (in2 C (Y2 Ψ (Worb (dap (B % 2) a)) (Worb (daq (B % 2) a))) + sg (B / 2) * in2 C (Y2 Ψ (Worb (daq (B % 2) a)) (Worb (dap (B % 2) a))))
    simp only [mul_comm (pim _ _ (daq _ _))]; /-> ⊢ aw (B % 2) a * (… + … * (sg (B / 2) * …)) = (aw (B % 2) a * ts B i fun b k c l => pim b k (dap (B % 2) a) * pim c l (daq (B % 2) a)) * … -/ ring
  --> ⊢ ∀ b ∈ range 2, b ≠ B % 2 → ∑ a ∈ range (dnp b), aw b a * ((in2 C (Y2 Ψ (Worb (dap b a)) (Worb (daq b a))) * ts B i fun b_1 k c l => pim b_1 k (dap b a) * pim c l (daq b a)) + in2 C (Y2 Ψ (Worb (daq b a)) (Worb (dap b a))) * ts B i fun b_1 k c l => pim b_1 k (daq b a) * pim c l (dap b a)) = 0
  · intro P hP ne; refine sum_eq_zero fun a ha => ?_
    --> P : ℕ;  hP : P ∈ range 2;  ne : P ≠ B % 2;  a : ℕ;  ha : a ∈ range (dnp P)
    --> ⊢ aw P a * ((in2 C (Y2 Ψ (Worb (dap P a)) (Worb (daq P a))) * ts B i fun b k c l => pim b k (dap P a) * pim c l (daq P a)) + in2 C (Y2 Ψ (Worb (daq P a)) (Worb (dap P a))) * ts B i fun b k c l => pim b k (daq P a) * pim c l (dap P a)) = 0
    have e := ((T.1 P (mem_range.1 hP)).2.2 a (mem_range.1 ha)).2.2
    --> e : pp2 (dap P a) (daq P a) = P
    have z (p q) (h : pp2 p q = P) : (ts B i fun b k c l => pim b k p * pim c l q) = 0 :=
      sum_eq_zero fun b _ => sum_eq_zero fun _ _ => sum_eq_zero fun _ _ => by unfold pp2 at h; simp only [pim]; /-> p q : ℕ;  h : (dWpar p + dWpar q) % 2 = P;  b : ℕ;  x✝⁴ : b ∈ range 2;  x✝² : x✝³ ∈ range (dng b);  x✝ : x✝¹ ∈ range (ddeg B i b x✝³)  ⊢ gv B i b x✝³ x✝¹ * ((if dWpar p % 2 = b then dpi b x✝³ p else 0) * if dWpar q % 2 = (b + B) % 2 then dpi ((b + B) % 2) (gnb B i b x✝³ x✝¹) q else 0) = 0 -/ split_ifs <;> first | omega | simp
    rw [z _ _ e, z _ _ (by rwa [pp2, add_comm])]; /-> ⊢ aw P a * (… * 0 + … * 0) = 0 -/ simp
theorem tr_conj {m} (A X : ℕ → ℕ → ℝ) (L : ℕ → ℕ → ℝ) : tr n (fun k l => bl m m A (L · k) (L · l)) X = tr m A fun p q => bl n n X (L p) (L q) := by
  simp only [tr, bl]; generalize range n = S; generalize range m = U
  --> S U : Finset ℕ
  --> ⊢ ∑ x ∈ S, ∑ x_1 ∈ S, (∑ x_2 ∈ U, L x_2 x * ∑ x ∈ U, L x x_1 * A x_2 x) * X x x_1 = ∑ i ∈ U, ∑ j ∈ U, A i j * ∑ i_1 ∈ S, L i i_1 * ∑ j_1 ∈ S, L j j_1 * X i_1 j_1
  simp only [mul_sum, sum_mul, sum_comm (s := S) (t := U)]; /-> ⊢ ∑ x ∈ U, ∑ y ∈ U, ∑ x_1 ∈ S, ∑ x_2 ∈ S, L x x_1 * (L y x_2 * A x y) * X x_1 x_2 = ∑ x ∈ U, ∑ x_1 ∈ U, ∑ x_2 ∈ S, ∑ i ∈ S, A x x_1 * (L x x_2 * (L x_1 i * X x_2 i)) -/ sring
theorem F_part (T : Two.Facts) (hB : B < 4) (hi : i < dnx B) : ∑ b ∈ range 2, tr (dng b) (Qi b) (fun k l => gam Ψ (hh B i b k) (hh B i b l)) =
    ∑ b ∈ range 2, tr (dng b) (fun k l => bl (ddeg B i b k) (ddeg B i b l) (fun m n => Qi ((b + B) % 2) (gnb B i b k m) (gnb B i b l n)) (gv B i b k) (gv B i b l))
      fun k l => gam Ψ (ef 0 b k) (ef 0 b l) := by
  rw [flip2 B fun b c => tr (dng b) (fun k l => bl (ddeg B i b k) (ddeg B i b l) (fun m n => Qi c (gnb B i b k m) (gnb B i b l n)) (gv B i b k) (gv B i b l))
      fun k l => gam Ψ (ef 0 b k) (ef 0 b l)]
  --> ⊢ … = ∑ b ∈ range 2, tr (dng ((b + B) % 2)) (fun k l => bl (ddeg B i ((b + B) % 2) k) (ddeg B i ((b + B) % 2) l) (fun m n => Qi b (gnb B i ((b + B) % 2) k m) (gnb B i ((b + B) % 2) l n)) (gv B i ((b + B) % 2) k) (gv B i ((b + B) % 2) l)) fun k l => gam Ψ (ef 0 ((b + B) % 2) k) (ef 0 ((b + B) % 2) l)
  refine sum_congr rfl fun b hb => ?_
  --> b : ℕ;  hb : b ∈ range 2  ⊢ (tr (dng b) (Qi b) …) = …
  have s := row_swap T hB hi (mem_range.1 hb)
  --> s : ∀ (F : ℕ → ℕ → ℝ), ∑ k ∈ range (dng b), ∑ j ∈ range (ddeg B i b k), gv B i b k j * F k (gnb B i b k j) = sg (B / 2) * ∑ k ∈ range (dng ((b + B) % 2)), ∑ j ∈ range (ddeg B i ((b + B) % 2) k), gv B i ((b + B) % 2) k j * F (gnb B i ((b + B) % 2) k j) k
  simp only [hh, gam_cbcb' (fun _ => ref ..) (fun _ => ref ..)]
  --> ⊢ (tr (dng b) (Qi b) fun k l => bl (ddeg B i b k) (ddeg B i b l) (fun i_1 j => gam Ψ (ef 0 ((b + B) % 2) (gnb B i b k i_1)) (ef 0 ((b + B) % 2) (gnb B i b l j))) (gv B i b k) (gv B i b l)) = …
  generalize (b + B) % 2 = c at *
  --> c : ℕ
  --> s : ∀ (F : ℕ → ℕ → ℝ), … = sg (B / 2) * ∑ k ∈ range (dng c), ∑ j ∈ range (ddeg B i c k), gv B i c k j * F (gnb B i c k j) k
  --> ⊢ (tr (dng b) (Qi b) fun k l => bl (ddeg B i b k) (ddeg B i b l) (fun i_1 j => gam Ψ (ef 0 c (gnb B i b k i_1)) (ef 0 c (gnb B i b l j))) (gv B i b k) (gv B i b l)) = tr (dng c) (fun k l => bl (ddeg B i c k) (ddeg B i c l) (fun m n => Qi b (gnb B i c k m) (gnb B i c l n)) (gv B i c k) (gv B i c l)) fun k l => gam Ψ (ef 0 c k) (ef 0 c l)
  have h := s fun k x => ∑ l ∈ range (dng b), ∑ j ∈ range (ddeg B i b l), gv B i b l j * (Qi b k l * gam Ψ (ef 0 c x) (ef 0 c (gnb B i b l j)))
  --> h : ∑ k ∈ range (dng b), ∑ j ∈ range (ddeg B i b k), gv B i b k j * ∑ l ∈ range (dng b), ∑ j_1 ∈ range (ddeg B i b l), gv B i b l j_1 * (Qi b k l * gam Ψ (ef 0 c (gnb B i b k j)) (ef 0 c (gnb B i b l j_1))) = sg (B / 2) * ∑ k ∈ range (dng c), ∑ j ∈ range (ddeg B i c k), gv B i c k j * ∑ l ∈ range (dng b), ∑ j_1 ∈ range (ddeg B i b l), gv B i b l j_1 * (Qi b (gnb B i c k j) l * gam Ψ (ef 0 c k) (ef 0 c (gnb B i b l j_1)))
  conv_rhs at h => simp only [fun k x => s fun l y => Qi b k l * gam Ψ (ef 0 c x) (ef 0 c y)]
  --> h : … = sg (B / 2) * ∑ x ∈ range (dng c), ∑ x_1 ∈ range (ddeg B i c x), gv B i c x x_1 * (sg (B / 2) * ∑ k ∈ range (dng c), ∑ j ∈ range (ddeg B i c k), gv B i c k j * (Qi b (gnb B i c x x_1) (gnb B i c k j) * gam Ψ (ef 0 c x) (ef 0 c k)))
  refine Eq.trans ?_ (h.trans ?_) <;> simp only [tr, bl, mul_sum, sum_mul] <;> refine sum_congr rfl fun k _ => ?_ <;> rw [sum_comm] <;> sums
  --> k : ℕ;  x✝⁶ : k ∈ range (dng b);  x✝⁴ : x✝⁵ ∈ range (ddeg B i b k);  x✝² : x✝³ ∈ range (dng b)
  --> x✝ : x✝¹ ∈ range (ddeg B i b x✝³)
  --> ⊢ Qi b k x✝³ * (gv B i b k x✝⁵ * (gv B i b x✝³ x✝¹ * gam Ψ (ef 0 c (gnb B i b k x✝⁵)) (ef 0 c (gnb B i b x✝³ x✝¹)))) = gv B i b k x✝⁵ * (gv B i b x✝³ x✝¹ * (Qi b k x✝³ * gam Ψ (ef 0 c (gnb B i b k x✝⁵)) (ef 0 c (gnb B i b x✝³ x✝¹))))
  · ring
  --> k : ℕ;  x✝⁶ : k ∈ range (dng c);  x✝⁴ : x✝⁵ ∈ range (dng c);  x✝² : x✝³ ∈ range (ddeg B i c k)
  --> x✝ : x✝¹ ∈ range (ddeg B i c x✝⁵)
  --> ⊢ sg (B / 2) * (gv B i c k x✝³ * (sg (B / 2) * (gv B i c x✝⁵ x✝¹ * (Qi b (gnb B i c k x✝³) (gnb B i c x✝⁵ x✝¹) * gam Ψ (ef 0 c k) (ef 0 c x✝⁵))))) = gv B i c k x✝³ * (gv B i c x✝⁵ x✝¹ * Qi b (gnb B i c k x✝³) (gnb B i c x✝⁵ x✝¹)) * gam Ψ (ef 0 c k) (ef 0 c x✝⁵)
  · rw [sg]; /-> ⊢ (if B / 2 % 2 = 0 then 1 else -1) * (gv B i c k x✝³ * ((if B / 2 % 2 = 0 then 1 else -1) * …)) = … -/ split_ifs <;> ring
def GL2 (Ψ : Fock) (B a c : ℕ) := LG B a fun f g => LG B c (Gam Ψ f g)
theorem LG_rep (B a) : Rep (LG B a) := by
  unfold LG; split_ifs
  --> h✝ : a < dnp (B % 2)
  --> ⊢ Rep fun F => F (Worb (dap (B % 2) a)) (Worb (daq (B % 2) a)) + sg (B / 2) * F (Worb (daq (B % 2) a)) (Worb (dap (B % 2) a))
  · exact (Rep.one (WrO _) (WrO _)).add ((Rep.one (WrO _) (WrO _)).mul _)
  --> h✝ : ¬a < dnp (B % 2)  ⊢ Rep fun F => ts B (a - dnp (B % 2)) fun b k c l => F (prim b k) (prim c l)
  · exact .sum _ fun _ => .sum _ fun _ => .sum _ fun _ => (Rep.one (rapid_prim ..) (rapid_prim ..)).mul _
theorem Rep.fin {L} (h : Rep L) : ∃ (S : Finset RP) (c : RP → ℝ), ∀ F, L F = ∑ t ∈ S, c t * F t.1.1 t.1.2 :=
  h.elim fun c h => ⟨c.support, c, h⟩
theorem GL2_eq {a} (ha : a < dnp (B % 2)) (c) : GL2 Ψ B a c = LG B c fun f g => in2 (yv Ψ B a) (Y2 Ψ f g) := by
  obtain ⟨S, d, h⟩ := (LG_rep B c).fin
  --> S : Finset RP;  d : RP → ℝ;  h : ∀ (F : Fn → Fn → ℝ), LG B c F = ∑ t ∈ S, d t * F (↑t).1 (↑t).2
  rw [GL2, LG, if_pos ha]; simp only [h, yv_in, mul_sum, ← sum_add_distrib, Gam]; /-> ⊢ ∑ x ∈ S, (d x * in2 (Y2 Ψ (Worb (dap (B % 2) a)) (Worb (daq (B % 2) a))) (Y2 Ψ (↑x).1 (↑x).2) + sg (B / 2) * (d x * in2 (Y2 Ψ (Worb (daq (B % 2) a)) (Worb (dap (B % 2) a))) (Y2 Ψ (↑x).1 (↑x).2))) = ∑ t ∈ S, d t * (in2 (Y2 Ψ (Worb (dap (B % 2) a)) (Worb (daq (B % 2) a))) (Y2 Ψ (↑t).1 (↑t).2) + sg (B / 2) * in2 (Y2 Ψ (Worb (daq (B % 2) a)) (Worb (dap (B % 2) a))) (Y2 Ψ (↑t).1 (↑t).2)) -/ sring
theorem Zx_tr (T : Two.Facts) (hB : B < 4) : tr (nz B) (Zx B) (GL2 Ψ B) = tr (dnp (B % 2)) (Zp B) (GL2 Ψ B) + ∑ i ∈ range (dnx B),
    (2 * ∑ b ∈ range 2, ∑ k ∈ range (dng b), in2 (CV Ψ B i) (Y2 Ψ (ef 1 b k) (hh B i b k)) + ∑ h ∈ range (dnx B), cost B i h * in2 (CV Ψ B i) (CV Ψ B h)) := by
  have l1 : dnp (B % 2) ≤ nz B := Nat.le_add_right ..
  have l2 := (T.1 _ (m2 B)).2.1
  --> l2 : dnc (B % 2) ≤ dnp (B % 2)
  simp only [tr, Zx, add_mul, sum_add_distrib (s := range (nz B)), ite_mul, zero_mul, sum_ite_irrel, sum_const_zero, sum_lt l1, sum_lt (l2.trans l1)]
  --> ⊢ ∑ a ∈ range (dnp (B % 2)), ∑ a_1 ∈ range (dnp (B % 2)), Zp B a a_1 * GL2 Ψ B a a_1 + ∑ a ∈ range (dnc (B % 2)), ∑ x ∈ range (nz B), (∑ i ∈ range (dnx B), dCI B i a * DX B i x) * GL2 Ψ B a x = ∑ a ∈ range (dnp (B % 2)), ∑ a_1 ∈ range (dnp (B % 2)), Zp B a a_1 * GL2 Ψ B a a_1 + …
  congr 1
  --> ⊢ ∑ a ∈ range (dnc (B % 2)), ∑ x ∈ range (nz B), (∑ i ∈ range (dnx B), dCI B i a * DX B i x) * GL2 Ψ B a x = ∑ i ∈ range (dnx B), (2 * ∑ b ∈ range 2, ∑ k ∈ range (dng b), in2 (CV Ψ B i) (Y2 Ψ (ef 1 b k) (hh B i b k)) + ∑ h ∈ range (dnx B), cost B i h * in2 (CV Ψ B i) (CV Ψ B h))
  simp only [sum_mul, sum_comm (t := range (dnx B)) (s := range (nz B)), sum_comm (t := range (dnx B)) (s := range (dnc _))]
  --> ⊢ ∑ y ∈ range (dnx B), ∑ x ∈ range (dnc (B % 2)), ∑ x_1 ∈ range (nz B), dCI B y x * DX B y x_1 * GL2 Ψ B x x_1 = …
  refine sum_congr rfl fun i hi => ?_; rw [mem_range] at hi
  --> i : ℕ;  hi : i < dnx B
  --> ⊢ ∑ x ∈ range (dnc (B % 2)), ∑ x_1 ∈ range (nz B), dCI B i x * DX B i x_1 * GL2 Ψ B x x_1 = … + …
  rw [key_id T hB hi, sum_comm]
  --> ⊢ ∑ y ∈ range (nz B), ∑ x ∈ range (dnc (B % 2)), dCI B i x * DX B i y * GL2 Ψ B x y = 2 * ((LG B (dnp (B % 2) + i) fun f g => in2 (CV Ψ B i) (Y2 Ψ f g)) - ∑ a ∈ range (dnp (B % 2)), PI B i a * LG B a fun f g => in2 (CV Ψ B i) (Y2 Ψ f g)) + …
  trans ∑ c ∈ range (nz B), DX B i c * LG B c fun f g => in2 (CV Ψ B i) (Y2 Ψ f g)
  --> ⊢ … = ∑ c ∈ range (nz B), DX B i c * LG B c …
  · refine sum_congr rfl fun c _ => ?_
    --> c : ℕ;  x✝ : c ∈ range (nz B)  ⊢ ∑ x ∈ range (dnc (B % 2)), dCI B i x * DX B i c * GL2 Ψ B x c = …
    obtain ⟨S, d, h⟩ := (LG_rep B c).fin
    --> S : Finset RP;  d : RP → ℝ;  h : ∀ (F : Fn → Fn → ℝ), LG B c F = ∑ t ∈ S, d t * F (↑t).1 (↑t).2
    simp only [h, CV, in2_sum', mul_sum]; rw [sum_comm]; refine sum_congr rfl fun a ha => ?_
    --> a : ℕ;  ha : a ∈ range (dnc (B % 2))
    --> ⊢ dCI B i a * DX B i c * GL2 Ψ B a c = ∑ x ∈ S, DX B i c * (d x * (dCI B i a * in2 (yv Ψ B a) (Y2 Ψ (↑x).1 (↑x).2)))
    rw [GL2_eq ((mem_range.1 ha).trans_le l2), h, mul_sum]; /-> ⊢ ∑ i_1 ∈ S, dCI B i a * DX B i c * (d i_1 * in2 (yv Ψ B a) (Y2 Ψ (↑i_1).1 (↑i_1).2)) = … -/ sring
  --> ⊢ (∑ c ∈ range (nz B), DX B i c * LG B c …) = 2 * ((LG B (dnp (B % 2) + i) …) - ∑ a ∈ range (dnp (B % 2)), PI B i a * LG B a fun f g => in2 (CV Ψ B i) (Y2 Ψ f g)) + …
  simp only [DX, add_mul, sub_mul, mul_assoc, sum_add_distrib, ← mul_sum, sum_sub_distrib, ite_mul, zero_mul, one_mul, sum_lt l1, sum_lt (l2.trans l1), sum_ite_eq']
  --> ⊢ (2 * ((if dnp (B % 2) + i ∈ range (nz B) then LG B (dnp (B % 2) + i) … else 0) - …) + ∑ a ∈ range (dnc (B % 2)), (∑ h ∈ range (dnx B), cost B i h * dCI B h a) * LG B a fun f g => in2 (CV Ψ B i) (Y2 Ψ f g)) = 2 * ((LG B (dnp (B % 2) + i) fun f g => in2 (CV Ψ B i) (Y2 Ψ f g)) - ∑ a ∈ range (dnp (B % 2)), PI B i a * LG B a fun f g => in2 (CV Ψ B i) (Y2 Ψ f g)) + …
  rw [if_pos (by simpa [nz] using hi)]; congr 1
  --> ⊢ (∑ a ∈ range (dnc (B % 2)), …) = …
  refine (mv_dot (c := cost B i) (dCI B) _).trans (sum_congr rfl fun h _ => ?_)
  --> h : ℕ;  x✝ : h ∈ range (dnx B)  ⊢ (cost B i h * ∑ j ∈ range (dnc (B % 2)), dCI B h j * LG B j …) = …
  rw [CV.eq_1 Ψ B h, in2_sum]; congr 1; refine sum_congr rfl fun a ha => ?_
  --> a : ℕ;  ha : a ∈ range (dnc (B % 2))
  --> ⊢ (dCI B h a * LG B a fun f g => in2 (CV Ψ B i) (Y2 Ψ f g)) = dCI B h a * in2 (CV Ψ B i) (yv Ψ B a)
  rw [LG, if_pos ((mem_range.1 ha).trans_le l2), yv, in2_add, in2_smul]
theorem Zp_tr (S : Sdp.Facts) (T : Two.Facts) : ∑ B ∈ range 4, tr (dnp (B % 2)) (Zp B) (GL2 Ψ B) =
    2 * S4 fun p q r s => Z4 p q r s * Gam Ψ (Worb p) (Worb q) (Worb r) (Worb s) := by
  trans ∑ P ∈ range 2, (tr (dnp P) (Zp P) (GL2 Ψ P) + tr (dnp P) (Zp (P + 2)) (GL2 Ψ (P + 2)))
  --> ⊢ … = ∑ P ∈ range 2, (tr (dnp P) (Zp P) (GL2 Ψ P) + tr (dnp P) (Zp (P + 2)) (GL2 Ψ (P + 2)))
  · simp [sum_range_succ]; /-> ⊢ tr (dnp 0) (Zp 0) (GL2 Ψ 0) + tr (dnp 1) (Zp 1) (GL2 Ψ 1) + tr (dnp 0) (Zp 2) (GL2 Ψ 2) + tr (dnp 1) (Zp 3) (GL2 Ψ 3) = tr (dnp 0) (Zp 0) (GL2 Ψ 0) + tr (dnp 0) (Zp 2) (GL2 Ψ 2) + (tr (dnp 1) (Zp 1) (GL2 Ψ 1) + tr (dnp 1) (Zp 3) (GL2 Ψ 3)) -/ ring
  --> ⊢ ∑ P ∈ range 2, (tr (dnp P) (Zp P) (GL2 Ψ P) + tr (dnp P) (Zp (P + 2)) (GL2 Ψ (P + 2))) = …
  rw [S4, pairs T, mul_sum]; refine sum_congr rfl fun P hP => ?_
  --> P : ℕ;  hP : P ∈ range 2
  --> ⊢ tr (dnp P) (Zp P) (GL2 Ψ P) + … = 2 * ∑ a ∈ range (dnp P), aw P a * (∑ r ∈ range WM, ∑ s ∈ range WM, Z4 (dap P a) (daq P a) r s * Gam Ψ (Worb (dap P a)) (Worb (daq P a)) (Worb r) (Worb s) + ∑ r ∈ range WM, ∑ s ∈ range WM, Z4 (daq P a) (dap P a) r s * Gam Ψ (Worb (daq P a)) (Worb (dap P a)) (Worb r) (Worb s))
  rw [tr, tr, ← sum_add_distrib, mul_sum]; refine sum_congr rfl fun a ha => ?_
  --> a : ℕ;  ha : a ∈ range (dnp P)
  --> ⊢ ∑ j ∈ range (dnp P), Zp P a j * GL2 Ψ P a j + ∑ j ∈ range (dnp P), Zp (P + 2) a j * GL2 Ψ (P + 2) a j = 2 * (aw P a * …)
  obtain ⟨a1, a2, a3⟩ := (T.1 P (mem_range.1 hP)).2.2 a (mem_range.1 ha)
  --> a1 : dap P a < WM;  a2 : daq P a < WM;  a3 : pp2 (dap P a) (daq P a) = P
  simp only [← sum_add_distrib]
  --> ⊢ ∑ x ∈ range (dnp P), (Zp P a x * GL2 Ψ P a x + Zp (P + 2) a x * GL2 Ψ (P + 2) a x) = 2 * (aw P a * ∑ x ∈ range WM, ∑ x_1 ∈ range WM, (Z4 (dap P a) (daq P a) x x_1 * Gam Ψ (Worb (dap P a)) (Worb (daq P a)) (Worb x) (Worb x_1) + Z4 (daq P a) (dap P a) x x_1 * Gam Ψ (Worb (daq P a)) (Worb (dap P a)) (Worb x) (Worb x_1)))
  rw [pairs T, sum_eq_single_of_mem P hP, mul_sum, mul_sum]
  · refine sum_congr rfl fun c hc => ?_; rw [mem_range] at hP ha hc
    --> hP : P < 2;  ha : a < dnp P;  c : ℕ;  hc : c < dnp P  ⊢ (long)
    simp only [Zp, Zq, GL2, LG, show (P + 2) % 2 = P by omega, show P % 2 = P by omega, show (P + 2) / 2 = 1 by omega, show P / 2 = 0 by omega, if_pos ha, if_pos hc,
      Gam, Gam_swap (Worb (daq P a)), sg_eq, sgn]; ring
  · intro Q hQ ne; refine sum_eq_zero fun c hc => ?_
    --> Q : ℕ;  hQ : Q ∈ range 2;  ne : Q ≠ P;  c : ℕ;  hc : c ∈ range (dnp Q)  ⊢ (long)
    have c3 := ((T.1 Q (mem_range.1 hQ)).2.2 c (mem_range.1 hc)).2.2
    --> c3 : pp2 (dap Q c) (daq Q c) = Q  ⊢ (long)
    rw [Z4_par S a1 (r := dap Q c), Z4_par S a1 (r := daq Q c), Z4_par S a2 (r := dap Q c), Z4_par S a2 (r := daq Q c)]; /-> ⊢ aw Q c * (0 * Gam Ψ (Worb (dap P a)) (Worb (daq P a)) (Worb (dap Q c)) (Worb (daq Q c)) + 0 * Gam Ψ (Worb (daq P a)) (Worb (dap P a)) (Worb (dap Q c)) (Worb (daq Q c)) + (0 * Gam Ψ (Worb (dap P a)) (Worb (daq P a)) (Worb (daq Q c)) (Worb (dap Q c)) + 0 * Gam Ψ (Worb (daq P a)) (Worb (dap P a)) (Worb (daq Q c)) (Worb (dap Q c)))) = 0 -/ simp
    --> ⊢ daq Q c < WM
    all_goals have := (T.1 Q (mem_range.1 hQ)).2.2 c (mem_range.1 hc); unfold pp2 at *; omega
theorem NN_tr (S : Sdp.Facts) (T : Two.Facts) : ∑ b ∈ range 2, tr (dng b) (NN b) (fun k l => gam Ψ (prim b k) (prim b l)) =
    tr WM mone (fun p q => gam Ψ (Worb p) (Worb q)) + (∑ b ∈ range 2, ∑ s ∈ range 2, tr (dng b) (FD s b) fun k l => gam Ψ (ef s b k) (ef s b l)) / 2 := by
  have e (b) (X) : tr (dng b) (NN b) X = tr (dng b) (fun k l => bl WM WM mone (Cb b · k) (Cb b · l)) X +
      (∑ s ∈ range 2, tr (dng b) (fun k l => bl (dng b) (dng b) (FD s b) (LL s b · k) (LL s b · l)) X) / 2 := by
    simp only [tr, NN, N1, N0, bl, sum_range_succ, sum_range_zero, zero_add, add_mul, add_div, sum_add_distrib, div_mul_eq_mul_div, ← sum_div]
  simp only [e, tr_conj, ← gam_cbcb (rapid_prim _), sum_add_distrib, ← sum_div]; congr 1
  --> ⊢ (∑ x ∈ range 2, tr WM mone fun p q => gam Ψ (cb (dng x) (Cb x p) (prim x)) (cb (dng x) (Cb x q) (prim x))) = tr WM mone fun p q => gam Ψ (Worb p) (Worb q)
  simp only [tr, sum_comm (s := range 2) (t := range WM), ← mul_sum]
  --> ⊢ ∑ x ∈ range WM, ∑ x_1 ∈ range WM, mone x x_1 * ∑ i ∈ range 2, gam Ψ (cb (dng i) (Cb i x) (prim i)) (cb (dng i) (Cb i x_1) (prim i)) = ∑ x ∈ range WM, ∑ x_1 ∈ range WM, mone x x_1 * gam Ψ (Worb x) (Worb x_1)
  refine sum_congr rfl fun p hp => sum_congr rfl fun q hq => ?_
  --> p : ℕ;  hp : p ∈ range WM;  q : ℕ;  hq : q ∈ range WM
  --> ⊢ mone p q * ∑ i ∈ range 2, gam Ψ (cb (dng i) (Cb i p) (prim i)) (cb (dng i) (Cb i q) (prim i)) = mone p q * gam Ψ (Worb p) (Worb q)
  rcases S.2.2.1 p (mem_range.1 hp) q (mem_range.1 hq) with h | h
  --> h : pp2 p q = 0
  · unfold pp2 at h; rw [sum_eq_single_of_mem (dWpar p % 2) (mem_range.2 (m2 _)), Cb_eq T (m2 _), Cb_eq T (m2 _), if_pos rfl, if_pos (by omega)]
    --> h : (dWpar p + dWpar q) % 2 = 0
    --> ⊢ ∀ b ∈ range 2, b ≠ dWpar p % 2 → gam Ψ (cb (dng b) (Cb b p) (prim b)) (cb (dng b) (Cb b q) (prim b)) = 0
    intro b hb ne; rw [Cb_eq T (mem_range.1 hb), if_neg ne.symm, gam_cbcb' (rapid_prim _) (rapid_prim _)]; /-> b : ℕ;  hb : b ∈ range 2;  ne : b ≠ dWpar p % 2  ⊢ bl 0 (dng b) (fun i j => gam Ψ (prim 0 i) (prim b j)) 0 (Cb b q) = 0 -/ simp [bl]
  --> h : Yc p q = 0 ∧ mone p q = 0
  · simp [h.2]
end Y
end
end

-- Module Many
section
noncomputable section
set_option maxHeartbeats 300000
namespace Y
open QM Numerics QM.Fock
open Finset hiding val
variable {B i b k n : ℕ} {Ψ : Fock}
theorem m_hΛ (O : One.Facts) (T : Two.Facts) (Ψ : Fock) (f) : ∑ I ∈ (range 4).sigma (fun B => range (dnx B)), lam I.1 I.2 * n3 f (CV Ψ I.1 I.2) (CV Ψ I.1 I.2) ≤ Lam * gam Ψ f f := by
    rw [sum_sigma]
    --> ⊢ ∑ a ∈ range 4, ∑ s ∈ range (dnx a), lam ⟨a, s⟩.fst ⟨a, s⟩.snd * n3 f (CV Ψ ⟨a, s⟩.fst ⟨a, s⟩.snd) (CV Ψ ⟨a, s⟩.fst ⟨a, s⟩.snd) ≤ Lam * gam Ψ f f
    trans ∑ B ∈ range 4, ∑ a ∈ range (dnc (B % 2)), ddd (B % 2) a * n3 f (yv Ψ B a) (yv Ψ B a)
    --> ⊢ … ≤ ∑ B ∈ range 4, ∑ a ∈ range (dnc (B % 2)), ddd (B % 2) a * n3 f (yv Ψ B a) (yv Ψ B a)
    · refine sum_le_sum fun B hB => sub_nonneg.1 ?_
      --> B : ℕ;  hB : B ∈ range 4
      --> ⊢ 0 ≤ … - ∑ s ∈ range (dnx B), lam ⟨B, s⟩.fst ⟨B, s⟩.snd * n3 f (CV Ψ ⟨B, s⟩.fst ⟨B, s⟩.snd) (CV Ψ ⟨B, s⟩.fst ⟨B, s⟩.snd)
      refine (psd_trace (T.2.2.2.2.1.2 B (mem_range.1 hB)) (n3_psd f (yv Ψ B)) fun _ _ _ _ => sum_congr rfl fun _ _ => in2_comm ..).trans_eq ?_
      --> ⊢ ∑ i ∈ range (dnc (B % 2)), ∑ j ∈ range (dnc (B % 2)), ((if i = j then ddd (B % 2) i else 0) - ∑ i_1 ∈ range (dnx B), lam B i_1 * (dCI B i_1 i * dCI B i_1 j)) * n3 f (yv Ψ B i) (yv Ψ B j) = …
      simp only [sub_mul, sum_sub_distrib, CV, n3_quad]; congr 1
      --> ⊢ ∑ x ∈ range (dnc (B % 2)), ∑ x_1 ∈ range (dnc (B % 2)), (if x = x_1 then ddd (B % 2) x else 0) * n3 f (yv Ψ B x) (yv Ψ B x_1) = …
      · exact sum_congr rfl fun a ha => by simp [mem_range.1 ha]
      --> ⊢ ∑ x ∈ range (dnc (B % 2)), ∑ x_1 ∈ range (dnc (B % 2)), (∑ i ∈ range (dnx B), lam B i * (dCI B i x * dCI B i x_1)) * n3 f (yv Ψ B x) (yv Ψ B x_1) = ∑ x ∈ range (dnx B), lam B x * quad (dnc (B % 2)) (fun i j => n3 f (yv Ψ B i) (yv Ψ B j)) (dCI B x)
      · simp only [quad, sum_mul, mul_sum, sum_comm (s := range (dnx B)) (t := range (dnc _))]; /-> ⊢ ∑ x ∈ range (dnc (B % 2)), ∑ x_1 ∈ range (dnc (B % 2)), ∑ i ∈ range (dnx B), lam B i * (dCI B i x * dCI B i x_1) * n3 f (yv Ψ B x) (yv Ψ B x_1) = ∑ x ∈ range (dnc (B % 2)), ∑ y ∈ range (dnc (B % 2)), ∑ x_1 ∈ range (dnx B), lam B x_1 * (dCI B x_1 x * n3 f (yv Ψ B x) (yv Ψ B y) * dCI B x_1 y) -/ sring
    --> ⊢ ∑ B ∈ range 4, ∑ a ∈ range (dnc (B % 2)), ddd (B % 2) a * n3 f (yv Ψ B a) (yv Ψ B a) ≤ Lam * gam Ψ f f
    trans ∑ P ∈ range 2, ∑ a ∈ range (dnc P), ddd P a * (2 * n3 f (Y2 Ψ (Worb (dap P a)) (Worb (daq P a))) (Y2 Ψ (Worb (dap P a)) (Worb (daq P a))) +
      2 * n3 f (Y2 Ψ (Worb (daq P a)) (Worb (dap P a))) (Y2 Ψ (Worb (daq P a)) (Worb (dap P a))))
    --> ⊢ … ≤ ∑ P ∈ range 2, ∑ a ∈ range (dnc P), ddd P a * (2 * n3 f (Y2 Ψ (Worb (dap P a)) (Worb (daq P a))) (Y2 Ψ (Worb (dap P a)) (Worb (daq P a))) + 2 * n3 f (Y2 Ψ (Worb (daq P a)) (Worb (dap P a))) (Y2 Ψ (Worb (daq P a)) (Worb (dap P a))))
    · simp only [← n3_par]; simp [sum_range_succ, yv, sg, mul_add, sum_add_distrib, sub_eq_add_neg]; linarith
    --> ⊢ ∑ P ∈ range 2, ∑ a ∈ range (dnc P), ddd P a * (2 * n3 f (Y2 Ψ (Worb (dap P a)) (Worb (daq P a))) (Y2 Ψ (Worb (dap P a)) (Worb (daq P a))) + 2 * n3 f (Y2 Ψ (Worb (daq P a)) (Worb (dap P a))) (Y2 Ψ (Worb (daq P a)) (Worb (dap P a)))) ≤ Lam * gam Ψ f f
    have o (p) (hp : p < WM) : ip (Worb p) (Worb p) ≤ 1 := by rw [← OV_eq O T]; /-> ⊢ OV p p ≤ 1 -/ exact T.2.2.2.1.1 p hp
    simp only [Lam, mul_sum, sum_mul]; refine sum_le_sum fun P hP => sum_le_sum fun a ha => ?_
    --> P : ℕ;  hP : P ∈ range 2;  a : ℕ;  ha : a ∈ range (dnc P)  ⊢ … ≤ 16 * ddd P a * gam Ψ f f
    rw [mem_range] at hP ha
    --> hP : P < 2;  ha : a < dnc P
    obtain ⟨x, y, -⟩ := (T.1 P hP).2.2 a (ha.trans_le (T.1 P hP).2.1)
    --> x : dap P a < WM;  y : daq P a < WM
    have := T.2.2.2.2.1.1 P hP a ha
    --> this : 0 ≤ ddd P a
    nlinarith [n3_Y (f := f) (Ψ := Ψ) (WrO _) (WrO _) (o _ x) (o _ y), n3_Y (f := f) (Ψ := Ψ) (WrO _) (WrO _) (o _ y) (o _ x)]
theorem m_c1 (O : One.Facts) (T : Two.Facts) (Ψ : Fock) (B) (hB : B ∈ range 4) (i) : ∑ A ∈ range 4, ∑ j ∈ range (dnx A), in2 (CV Ψ B i) (CV Ψ A j) * ∑ b ∈ range 2, tr (dng b) (Qi b) (fun k l => ip (hh B i b k) (hh A j b l)) =
      ∑ h ∈ range (dnx B), cost B i h * in2 (CV Ψ B i) (CV Ψ B h) := by
    rw [sum_eq_single_of_mem B hB]
    --> ⊢ (∑ j ∈ range (dnx B), in2 (CV Ψ B i) (CV Ψ B j) * ∑ b ∈ range 2, tr (dng b) (Qi b) fun k l => ip (hh B i b k) (hh B j b l)) = …
    · refine sum_congr rfl fun j _ => ?_; rw [mul_comm]; congr 1
      --> j : ℕ;  x✝ : j ∈ range (dnx B)
      --> ⊢ (∑ b ∈ range 2, tr (dng b) (Qi b) fun k l => ip (hh B i b k) (hh B j b l)) = cost B i j
      refine sum_congr rfl fun b _ => sum_congr rfl fun k _ => ?_
      --> b : ℕ;  x✝¹ : b ∈ range 2;  k : ℕ;  x✝ : k ∈ range (dng b)
      --> ⊢ ∑ j_1 ∈ range (dng b), Qi b k j_1 * (fun k l => ip (hh B i b k) (hh B j b l)) k j_1 = if ddeg B i b k = 0 then 0 else ∑ l ∈ range (dng b), Qi b k l * ∑ n ∈ range (ddeg B j b l), gv B j b l n * ∑ m ∈ range (ddeg B i b k), gv B i b k m * Spl ((b + B) % 2) (gnb B j b l n) (gnb B i b k m)
      have sp (k l) : Spl ((b + B) % 2) k l = ip (ef 0 ((b + B) % 2) k) (ef 0 ((b + B) % 2) l) := by
        have l := (O.2.2.2.1 _ (m2 (b + B))).1
        --> l : dng ((b + B) % 2) ≤ dnb ((b + B) % 2)
        --> ⊢ Spl ((b + B) % 2) k l✝ = ip (ef 0 ((b + B) % 2) k) (ef 0 ((b + B) % 2) l✝)
        rw [ef, ef, ip_cbcb (rapid_prim _) (rapid_prim _)]; /-> ⊢ Spl ((b + B) % 2) k l✝ = bl (dng ((b + B) % 2)) (dng ((b + B) % 2)) (fun i j => ip (prim ((b + B) % 2) i) (prim ((b + B) % 2) j)) (LL 0 ((b + B) % 2) k) (LL 0 ((b + B) % 2) l✝) -/ exact bl_congr fun _ a _ b => (MM_eq (a.trans_le l) (b.trans_le l)).1
      simp only [ip_comm (hh B i b k)]; simp only [sp, hh, ip_cbcb (fun _ => ref ..) (fun _ => ref ..), bl]
      split_ifs with z
      --> z : ddeg B i b k = 0
      --> ⊢ ∑ x ∈ range (dng b), Qi b k x * ∑ x_1 ∈ range (ddeg B j b x), gv B j b x x_1 * ∑ x_2 ∈ range (ddeg B i b k), gv B i b k x_2 * ip (ef 0 ((b + B) % 2) (gnb B j b x x_1)) (ef 0 ((b + B) % 2) (gnb B i b k x_2)) = 0
      · simp [z]
      --> z : ¬ddeg B i b k = 0
      --> ⊢ ∑ x ∈ range (dng b), Qi b k x * ∑ x_1 ∈ range (ddeg B j b x), gv B j b x x_1 * ∑ x_2 ∈ range (ddeg B i b k), gv B i b k x_2 * ip (ef 0 ((b + B) % 2) (gnb B j b x x_1)) (ef 0 ((b + B) % 2) (gnb B i b k x_2)) = ∑ x ∈ range (dng b), Qi b k x * ∑ x_1 ∈ range (ddeg B j b x), gv B j b x x_1 * ∑ x_2 ∈ range (ddeg B i b k), gv B i b k x_2 * ip (ef 0 ((b + B) % 2) (gnb B j b x x_1)) (ef 0 ((b + B) % 2) (gnb B i b k x_2))
      · rfl
    --> ⊢ ∀ b ∈ range 4, b ≠ B → (∑ j ∈ range (dnx b), in2 (CV Ψ B i) (CV Ψ b j) * ∑ b_1 ∈ range 2, tr (dng b_1) (Qi b_1) fun k l => ip (hh B i b_1 k) (hh b j b_1 l)) = 0
    intro A hA ne; rw [mem_range] at hA hB; refine sum_eq_zero fun j _ => mul_eq_zero.2 ?_
    --> hB : B < 4;  A : ℕ;  hA : A < 4;  ne : A ≠ B;  j : ℕ;  x✝ : j ∈ range (dnx A)
    --> ⊢ in2 (CV Ψ B i) (CV Ψ A j) = 0 ∨ (∑ b ∈ range 2, tr (dng b) (Qi b) fun k l => ip (hh B i b k) (hh A j b l)) = 0
    by_cases p : A % 2 = B % 2
    --> p : A % 2 = B % 2
    · left; rw [CV.eq_1 Ψ A, in2_sum]; refine sum_eq_zero fun a _ => ?_
      --> a : ℕ;  x✝ : a ∈ range (dnc (A % 2))  ⊢ dCI A j a * in2 (CV Ψ B i) (yv Ψ A a) = 0
      rw [yv, in2_add, in2_smul, CV_swap (Worb (dap _ _))]; unfold sg; /-> ⊢ dCI A j a * ((if B / 2 % 2 = 0 then 1 else -1) * in2 (CV Ψ B i) (Y2 Ψ (Worb (daq (A % 2) a)) (Worb (dap (A % 2) a))) + (if A / 2 % 2 = 0 then 1 else -1) * in2 (CV Ψ B i) (Y2 Ψ (Worb (daq (A % 2) a)) (Worb (dap (A % 2) a)))) = 0 -/ split_ifs <;> first | omega | ring
    --> p : ¬A % 2 = B % 2
    · have q (B i b k) : Par ((b + B) % 2) (hh B i b k) := par_cb fun _ _ => par_cb fun _ h => parg O (m2 _) h
      exact .inr (sum_eq_zero fun b _ => sum_eq_zero fun k _ => sum_eq_zero fun l _ => by beta_reduce; /-> b : ℕ;  x✝² : b ∈ range 2;  k : ℕ;  x✝¹ : k ∈ range (dng b);  l : ℕ;  x✝ : l ∈ range (dng b)  ⊢ Qi b k l * ip (hh B i b k) (hh A j b l) = 0 -/ rw [ip_par (q B i b k) (q A j b l) (by omega), mul_zero])
theorem m_c2 (O : One.Facts) (T : Two.Facts) (Ψ : Fock) : ∑ B ∈ range 4, ∑ i ∈ range (dnx B), Lam / lam B i * ∑ b ∈ range 2, tr (dng b) (Qi b) (fun k l => gam Ψ (hh B i b k) (hh B i b l)) =
      ∑ b ∈ range 2, tr (dng b) (FD 0 b) fun k l => gam Ψ (ef 0 b k) (ef 0 b l) := by
    rw [sum_congr rfl fun B hB => sum_congr rfl fun i hi => congrArg _ (F_part T (mem_range.1 hB) (mem_range.1 hi))]
    --> ⊢ (∑ B ∈ range 4, ∑ i ∈ range (dnx B), Lam / lam B i * ∑ b ∈ range 2, tr (dng b) (fun k l => bl (ddeg B i b k) (ddeg B i b l) (fun m n => Qi ((b + B) % 2) (gnb B i b k m) (gnb B i b l n)) (gv B i b k) (gv B i b l)) …) = ∑ b ∈ range 2, tr (dng b) (FD 0 b) fun k l => gam Ψ (ef 0 b k) (ef 0 b l)
    simp only [tr, FD, if_true, mul_sum _ _ (Lam / _), sum_mul (range 4), sum_mul (range (dnx _)), sum_comm (s := range (dnx _)) (t := range 2),
      sum_comm (s := range 4) (t := range 2), sum_comm (s := range (dnx _)) (t := range (dng _)), sum_comm (s := range 4) (t := range (dng _)), bl, sum_mul (range (ddeg ..)), mul_assoc]
theorem many (O : One.Facts) (S : Sdp.Facts) (T : Two.Facts) :
    tr WM mone (fun p q => gam Ψ (Worb p) (Worb q)) + (S4 fun p q r s => Z4 p q r s * Gam Ψ (Worb p) (Worb q) (Worb r) (Worb s)) ≤
    ∑ b ∈ range 2, tr (dng b) (NN b) (fun k l => gam Ψ (prim b k) (prim b l)) + (∑ B ∈ range 4, tr (nz B) (Zx B) (GL2 Ψ B)) / 2 := by
  have h := sum_nonneg (s := range 2) fun b hb => t2_many (b := ef 1 b) (h := fun I : (_ : ℕ) × ℕ => hh I.1 I.2 b) (l := fun I => lam I.1 I.2) (D := DD b) (Q := Qi b) (Ψ := Ψ) (Λ := Lam) (n := dng b) ((range 4).sigma fun B => range (dnx B)) (fun I => CV Ψ I.1 I.2)
    (fun _ _ => rapid_cb fun _ => ref ..) (ref 1 b) (fun _ => lt_max_of_lt_right (by norm_num)) (m_hΛ O T Ψ)
    (fun _ _ => by rw [DD, max_comm, min_comm]; rfl) (fun _ _ => by rw [Qi, max_comm, min_comm]; rfl) (T.2.2.2.2.2.1 b (mem_range.1 hb))
  simp only [sum_add_distrib, ← mul_sum, sum_comm (s := range 2) (t := Finset.sigma _ _)] at h
  simp only [sum_sigma] at h
  rw [sum_congr rfl fun B hB => sum_congr rfl fun i _ => m_c1 O T Ψ B hB i, m_c2 O T] at h
  --> h : 0 ≤ (∑ x ∈ range 2, tr (dng x) (DD x) fun k l => gam Ψ (ef 1 x k) (ef 1 x l)) + 2 * ∑ x ∈ range 4, ∑ x_1 ∈ range (dnx x), ∑ x_2 ∈ range 2, ∑ x_3 ∈ range (dng x_2), in2 (CV Ψ x x_1) (Y2 Ψ (ef 1 x_2 x_3) (hh x x_1 x_2 x_3)) + ∑ B ∈ range 4, ∑ i ∈ range (dnx B), ∑ h ∈ range (dnx B), cost B i h * in2 (CV Ψ B i) (CV Ψ B h) + ∑ b ∈ range 2, tr (dng b) (FD 0 b) fun k l => gam Ψ (ef 0 b k) (ef 0 b l)
  rw [NN_tr S T, sum_congr rfl fun B hB => Zx_tr T (mem_range.1 hB), sum_add_distrib, Zp_tr S T, sum_comm (s := range 2) (t := range 2), sum_range_succ (fun s => ∑ b ∈ range 2, tr (dng b) (FD s b) fun k l => gam Ψ (ef s b k) (ef s b l)) 1, sum_range_one]
  simp only [sum_add_distrib, ← mul_sum, show FD 1 = DD from funext₃ fun _ _ _ => if_neg one_ne_zero]; linarith
end Y
end
end

-- Module Iv
def Iv.Facts : Prop :=
  (∀ «B» : ℕ, «B» < (4 : ℕ) → (∀ «a» : ℕ, «a» < (Numerics.«nz» «B») → (((|(Numerics.«mg» «B» «a»)|) ≤ (31 : ℝ)) ∧ ((∀ «i» : ℕ, «i» < (Numerics.«dnx» «B») → ((|(((Nat.cast (Numerics.«dWs») : ℝ)) * (Numerics.«XW» «B» «i» «a»))|) ≤ (31 : ℝ))) ∧ (∀ «c» : ℕ, «c» < («a» + (1 : ℕ)) → ((|(Numerics.«ZR» «B» «a» «c»)|) ≤ (31 : ℝ))))))) ∧
  (((0 : ℕ) < (Numerics.«dWs»)) ∧ (((0 : ℝ) < (Numerics.«dZs»)) ∧ (∀ «B» : ℕ, «B» < (4 : ℕ) → (Numerics.psd (Numerics.«nz» «B») fun «a» «c» : ℕ => ((Numerics.«val» (Numerics.«WW» «B» «a» «c»)) - (Numerics.«rho» * ((Numerics.«val» (Numerics.«P2» «B» (max «a» «c») (min «a» «c»))) + (if («a» = «c») then ((((Nat.cast (Numerics.«nz» «B») : ℝ)) * (((Nat.cast (Numerics.«nz» «B») : ℝ)) * ((2 : ℝ) * Numerics.«uR»))) * ((Numerics.«wr» «B» «a») ^ (2 : ℕ))) else (0 : ℝ))))))))) ∧
  True
section
noncomputable section
set_option maxHeartbeats 300000
namespace Y
open QM Numerics QM.Fock
open Finset hiding val
variable {B i a c n : ℕ}
theorem sWK : Slow WK := slow_KF Wkt_nn
def Wt (B a A c : ℕ) := LG B a fun f g => LG A c fun h k => E4 WK f h g k
theorem Wt_comm (B a A c) : Wt B a A c = Wt A c B a := by
  obtain ⟨S, d, h⟩ := (LG_rep B a).fin; obtain ⟨U, e, g⟩ := (LG_rep A c).fin
  --> S : Finset RP;  d : RP → ℝ;  h : ∀ (F : Fn → Fn → ℝ), LG B a F = ∑ t ∈ S, d t * F (↑t).1 (↑t).2
  --> U : Finset RP;  e : RP → ℝ;  g : ∀ (F : Fn → Fn → ℝ), LG A c F = ∑ t ∈ U, e t * F (↑t).1 (↑t).2
  simp only [Wt, h, g, mul_sum]; rw [sum_comm]; sums; rw [E4_l, E4_r]; /-> x✝³ : RP;  x✝² : x✝³ ∈ U;  x✝¹ : RP;  x✝ : x✝¹ ∈ S  ⊢ d x✝¹ * (e x✝³ * E4 WK (↑x✝³).1 (↑x✝¹).1 (↑x✝³).2 (↑x✝¹).2) = e x✝³ * (d x✝¹ * E4 WK (↑x✝³).1 (↑x✝¹).1 (↑x✝³).2 (↑x✝¹).2) -/ ring
def WL (B a : ℕ) (h k : Fn) := LG B a fun f g => E4 WK f h g k
theorem Wt_eq (B a A c) : Wt B a A c = LG A c (WL B a) := by
  rw [Wt_comm, Wt]; congr 1; funext f g; rw [WL]; congr 1; funext h k; /-> f g h k : Fn  ⊢ E4 WK f h g k = E4 WK h f k g -/ rw [E4_l, E4_r]
theorem Wsw {f g h k : Fn} (hf : Rapid f) (hg : Rapid g) (hh : Rapid h) (hk : Rapid k) : E4 WK f g h k = E4 WK h k f g := E4_swap Wkt_nn hf hg hh hk
theorem WL_swap (T : Two.Facts) (hB : B < 4) (ha : a < nz B) {h k : Fn} (hh : Rapid h) (hk : Rapid k) : WL B a h k = sg (B / 2) * WL B a k h := by
  unfold WL LG; split_ifs with p
  --> p : a < dnp (B % 2)
  --> ⊢ (fun f g => E4 WK f h g k) (Worb (dap (B % 2) a)) (Worb (daq (B % 2) a)) + sg (B / 2) * (fun f g => E4 WK f h g k) (Worb (daq (B % 2) a)) (Worb (dap (B % 2) a)) = sg (B / 2) * ((fun f g => E4 WK f k g h) (Worb (dap (B % 2) a)) (Worb (daq (B % 2) a)) + sg (B / 2) * (fun f g => E4 WK f k g h) (Worb (daq (B % 2) a)) (Worb (dap (B % 2) a)))
  · beta_reduce; rw [Wsw (WrO _) hh (WrO _) hk, Wsw (WrO _) hh (WrO _) hk, sg]; /-> ⊢ E4 WK (Worb (daq (B % 2) a)) k (Worb (dap (B % 2) a)) h + (if B / 2 % 2 = 0 then 1 else -1) * E4 WK (Worb (dap (B % 2) a)) k (Worb (daq (B % 2) a)) h = (if B / 2 % 2 = 0 then 1 else -1) * (E4 WK (Worb (dap (B % 2) a)) k (Worb (daq (B % 2) a)) h + (if B / 2 % 2 = 0 then 1 else -1) * E4 WK (Worb (daq (B % 2) a)) k (Worb (dap (B % 2) a)) h) -/ split_ifs <;> ring
  --> p : ¬a < dnp (B % 2)
  --> ⊢ (ts B (a - dnp (B % 2)) fun b k_1 c l => (fun f g => E4 WK f h g k) (prim b k_1) (prim c l)) = sg (B / 2) * ts B (a - dnp (B % 2)) fun b k_1 c l => (fun f g => E4 WK f k g h) (prim b k_1) (prim c l)
  · rw [ts_swap T hB (by unfold nz at ha; omega)]; congr 2; funext _ _ _ _; /-> ⊢ (fun f g => E4 WK f h g k) (prim x✝¹ x✝) (prim x✝³ x✝²) = (fun f g => E4 WK f k g h) (prim x✝³ x✝²) (prim x✝¹ x✝) -/ exact Wsw (rapid_prim ..) hh (rapid_prim ..) hk
theorem Wt_zero (O : One.Facts) (T : Two.Facts) {A} (hB : B < 4) (hA : A < 4) (ha : a < nz B) (hc : c < nz A) (ne : A ≠ B) : Wt B a A c = 0 := by
  have z {B a} (hB : B < 4) (ha : a < nz B) (F : Fn → Fn → ℝ) (h : ∀ p q f g, Par p f → Par q g → (p + q) % 2 = B % 2 → F f g = 0) : LG B a F = 0 := by
    unfold LG; split_ifs with p
    --> p : a < dnp (B % 2)
    --> ⊢ F (Worb (dap (B % 2) a)) (Worb (daq (B % 2) a)) + sg (B / 2) * F (Worb (daq (B % 2) a)) (Worb (dap (B % 2) a)) = 0
    · have := ((T.1 _ (m2 B)).2.2 a p).2.2
      --> this : pp2 (dap (B % 2) a) (daq (B % 2) a) = B % 2
      rw [h _ _ _ _ (paro O T _) (paro O T _) this, h _ _ _ _ (paro O T _) (paro O T _) (by rw [add_comm]; exact this)]; /-> ⊢ 0 + sg (B / 2) * 0 = 0 -/ simp
    --> p : ¬a < dnp (B % 2)  ⊢ (ts B (a - dnp (B % 2)) fun b k c l => F (prim b k) (prim c l)) = 0
    · rw [ts_congr T hB (by unfold nz at ha; omega) (G := fun _ _ _ _ => 0) fun b hb k hk l hl => h _ _ _ _ (parg O hb hk) (parg O (m2 _) hl) (by omega)]; /-> ⊢ (ts B (a - dnp (B % 2)) fun x x_1 x_2 x_3 => 0) = 0 -/ simp [ts]
  by_cases p : A % 2 = B % 2
  swap
  --> p : ¬A % 2 = B % 2
  · exact z hB ha _ fun _ _ _ _ f g e => z hA hc _ fun _ _ _ _ h k d => E4_par f h g k (by omega)
  --> p : A % 2 = B % 2
  have s : sg (A / 2) * sg (B / 2) = -1 := by unfold sg; /-> ⊢ ((if A / 2 % 2 = 0 then 1 else -1) * if B / 2 % 2 = 0 then 1 else -1) = -1 -/ split_ifs <;> first | omega | norm_num
  rw [Wt_eq, LG]; split_ifs with q
  --> q : c < dnp (A % 2)
  --> ⊢ WL B a (Worb (dap (A % 2) c)) (Worb (daq (A % 2) c)) + sg (A / 2) * WL B a (Worb (daq (A % 2) c)) (Worb (dap (A % 2) c)) = 0
  · rw [WL_swap T hB ha (WrO (daq _ _)) (WrO _), ← mul_assoc, s]; /-> ⊢ … + -1 * WL B a (Worb (dap (A % 2) c)) (Worb (daq (A % 2) c)) = 0 -/ ring
  --> q : ¬c < dnp (A % 2)  ⊢ (ts A (c - dnp (A % 2)) fun b k c l => WL B a (prim b k) (prim c l)) = 0
  · have := ts_swap T hA (i := c - dnp (A % 2)) (by unfold nz at hc; omega) fun b k c l => WL B a (prim b k) (prim c l)
    --> this : (ts A (c - dnp (A % 2)) fun b k c l => WL B a (prim b k) (prim c l)) = sg (A / 2) * ts A (c - dnp (A % 2)) fun b k c l => WL B a (prim c l) (prim b k)
    conv_rhs at this => enter [2, 3, b, k, c, l]; rw [WL_swap T hB ha (rapid_prim ..) (rapid_prim ..)]
    --> this : … = sg (A / 2) * ts A (c - dnp (A % 2)) fun b k c l => sg (B / 2) * WL B a (prim b k) (prim c l)
    rw [ts_mul, ← mul_assoc, s] at this; /-> this : … = -1 * ts A (c - dnp (A % 2)) fun b k c l => WL B a (prim b k) (prim c l) -/ linarith
theorem lin_err {c x y : ℕ → ℝ} {e : ℝ} (he : 0 ≤ e) (h : ∀ i < n, |x i - y i| ≤ e) :
    |∑ i ∈ range n, c i * x i - ∑ i ∈ range n, c i * y i| ≤ e * (1 + ∑ i ∈ range n, |c i|) := by
  rw [← sum_sub_distrib]; refine (abs_sum_le_sum_abs _ _).trans ((sum_le_sum (g := fun i => |c i| * e) fun i hi => ?_).trans ?_)
  --> i : ℕ;  hi : i ∈ range n  ⊢ |c i * x i - c i * y i| ≤ |c i| * e
  · rw [← mul_sub, abs_mul]; gcongr; /-> ⊢ |x i - y i| ≤ e -/ exact h i (mem_range.1 hi)
  --> ⊢ ∑ i ∈ range n, |c i| * e ≤ e * (1 + ∑ i ∈ range n, |c i|)
  · rw [← sum_mul]; /-> ⊢ (∑ i ∈ range n, |c i|) * e ≤ e * (1 + ∑ i ∈ range n, |c i|) -/ linarith
theorem hw_nn (b k c l) : 0 ≤ hw b k c l := by unfold hw; /-> ⊢ 0 ≤ if 2 * l + c < 2 * k + b then 1 else if 2 * l + c = 2 * k + b then 1 / 2 else 0 -/ split_ifs <;> norm_num
theorem wa1 (B a) : 1 ≤ wa B a := by
  unfold wa; split_ifs
  --> h✝ : a < dnp (B % 2)  ⊢ 1 ≤ Ww (dap (B % 2) a) * Ww (daq (B % 2) a)
  · exact one_le_mul_of_one_le_of_one_le (Ww1 _) (Ww1 _)
  --> h✝¹ : ¬a < dnp (B % 2);  h✝ : a < nz B
  --> ⊢ 1 ≤ 1 + ∑ b ∈ range 2, ∑ k ∈ range (dng b), ∑ j ∈ range (ddeg B (a - dnp (B % 2)) b k), |gv B (a - dnp (B % 2)) b k j| * hw b k ((b + B) % 2) (gnb B (a - dnp (B % 2)) b k j)
  · exact le_add_of_nonneg_right (sum_nonneg fun _ _ => sum_nonneg fun _ _ => sum_nonneg fun _ _ => mul_nonneg (abs_nonneg _) (hw_nn ..))
  --> h✝¹ : ¬a < dnp (B % 2);  h✝ : ¬a < nz B  ⊢ 1 ≤ 1
  · rfl
theorem ts_err (hi : i < dnx B) {F G : ℕ → ℕ → ℕ → ℕ → ℝ} {e : ℝ} (he : 0 ≤ e) (h : ∀ b < 2, ∀ c < 2, ∀ k l, |F b k c l - hw b k c l * G b k c l| ≤ hw b k c l * e) :
    |ts B i F - ts B i fun b k c l => hw b k c l * G b k c l| ≤ e * wa B (dnp (B % 2) + i) := by
  rw [wa, if_neg (by omega), if_pos (by unfold nz; omega), Nat.add_sub_cancel_left, mul_add]; refine le_add_of_nonneg_of_le (by simpa using he) ?_
  --> ⊢ … ≤ e * ∑ b ∈ range 2, ∑ k ∈ range (dng b), ∑ j ∈ range (ddeg B i b k), |gv B i b k j| * hw b k ((b + B) % 2) (gnb B i b k j)
  simp only [ts, ← sum_sub_distrib, mul_sum]
  --> ⊢ |∑ x ∈ range 2, ∑ x_1 ∈ range (dng x), ∑ x_2 ∈ range (ddeg B i x x_1), (gv B i x x_1 x_2 * F x x_1 ((x + B) % 2) (gnb B i x x_1 x_2) - gv B i x x_1 x_2 * (hw x x_1 ((x + B) % 2) (gnb B i x x_1 x_2) * G x x_1 ((x + B) % 2) (gnb B i x x_1 x_2)))| ≤ ∑ x ∈ range 2, ∑ x_1 ∈ range (dng x), ∑ i_1 ∈ range (ddeg B i x x_1), e * (|gv B i x x_1 i_1| * hw x x_1 ((x + B) % 2) (gnb B i x x_1 i_1))
  refine (abs_sum_le_sum_abs _ _).trans (sum_le_sum fun b hb => ?_)
  --> b : ℕ;  hb : b ∈ range 2
  --> ⊢ |∑ x ∈ range (dng b), ∑ x_1 ∈ range (ddeg B i b x), (gv B i b x x_1 * F b x ((b + B) % 2) (gnb B i b x x_1) - gv B i b x x_1 * (hw b x ((b + B) % 2) (gnb B i b x x_1) * G b x ((b + B) % 2) (gnb B i b x x_1)))| ≤ ∑ x ∈ range (dng b), ∑ i_1 ∈ range (ddeg B i b x), e * (|gv B i b x i_1| * hw b x ((b + B) % 2) (gnb B i b x i_1))
  iterate 2 refine (abs_sum_le_sum_abs _ _).trans (sum_le_sum fun _ _ => ?_)
  --> x✝² : x✝³ ∈ range (dng b);  x✝ : x✝¹ ∈ range (ddeg B i b x✝³)
  --> ⊢ |gv B i b x✝³ x✝¹ * F b x✝³ ((b + B) % 2) (gnb B i b x✝³ x✝¹) - gv B i b x✝³ x✝¹ * (hw b x✝³ ((b + B) % 2) (gnb B i b x✝³ x✝¹) * G b x✝³ ((b + B) % 2) (gnb B i b x✝³ x✝¹))| ≤ e * (|gv B i b x✝³ x✝¹| * hw b x✝³ ((b + B) % 2) (gnb B i b x✝³ x✝¹))
  rw [← mul_sub, abs_mul, mul_comm e, mul_assoc]; gcongr; /-> ⊢ |… - … * …| ≤ … * e -/ exact h _ (mem_range.1 hb) _ (m2 _) _ _
theorem ts_half (T : Two.Facts) (hB : B < 4) (hi : i < dnx B) (F : ℕ → ℕ → ℕ → ℕ → ℝ) :
    ts B i F = ts B i (fun b k c l => hw b k c l * F b k c l) + sg (B / 2) * ts B i fun b k c l => hw b k c l * F c l b k := by
  rw [← ts_swap T hB hi fun b k c l => hw c l b k * F b k c l, ← ts_add]; congr 1; funext b k c l
  --> b k c l : ℕ  ⊢ F b k c l = hw b k c l * F b k c l + hw c l b k * F b k c l
  unfold hw; /-> ⊢ F b k c l = (if 2 * l + c < 2 * k + b then 1 else if 2 * l + c = 2 * k + b then 1 / 2 else 0) * F b k c l + (if 2 * k + b < 2 * l + c then 1 else if 2 * k + b = 2 * l + c then 1 / 2 else 0) * F b k c l -/ split_ifs <;> first | omega | ring
def HW (B i : ℕ) (f g : Fn) := ts B i fun b k c l => hw b k c l * E4 WK (prim b k) f (prim c l) g
theorem WL_half (T : Two.Facts) (hB : B < 4) (hi : i < dnx B) {f g : Fn} (hf : Rapid f) (hg : Rapid g) :
    WL B (dnp (B % 2) + i) f g = HW B i f g + sg (B / 2) * HW B i g f := by
  rw [WL, LG, if_neg (by omega), Nat.add_sub_cancel_left, ts_half T hB hi]; unfold HW; congr 3; funext _ _ _ _
  --> ⊢ hw x✝³ x✝² x✝¹ x✝ * E4 WK (prim x✝¹ x✝) f (prim x✝³ x✝²) g = hw x✝³ x✝² x✝¹ x✝ * E4 WK (prim x✝³ x✝²) g (prim x✝¹ x✝) f
  rw [Wsw (rapid_prim ..) hf (rapid_prim ..) hg]
theorem eps_nn (W : WE.Facts) : 0 ≤ dWeps := le_trans (by positivity) W.1.2.2.1
theorem XD_err (W : WE.Facts) (hi : i < dnx B) {d e} (hd : d < 2) (he : e < 2) (m n) :
    |XD B i (2 * m + d) (2 * n + e) - HW B i (prim d m) (prim e n)| ≤ dWeps * wa B (dnp (B % 2) + i) := by
  refine ts_err hi (F := fun b k c l => hv b k c l _ _) (eps_nn W) fun b hb c hc k l => ?_
  --> b : ℕ;  hb : b < 2;  c : ℕ;  hc : c < 2;  k l : ℕ
  --> ⊢ |hv b k c l (2 * m + d) (2 * n + e) - hw b k c l * E4 WK (prim b k) (prim d m) (prim c l) (prim e n)| ≤ hw b k c l * dWeps
  have p {b} (hb : b < 2) (k) : WP (2 * k + b) = prim b k := by unfold WP Wo; /-> ⊢ prim (0 + (2 * k + b) % 2) ((2 * k + b) / 2) = prim b k -/ congr 1 <;> omega
  have := (Weri_ap W (2 * k + b) (2 * m + d) (2 * l + c) (2 * n + e)).1
  --> this : |val (Weri (2 * k + b) (2 * m + d) (2 * l + c) (2 * n + e)) - E4 WK (WP (2 * k + b)) (WP (2 * m + d)) (WP (2 * l + c)) (WP (2 * n + e))| ≤ dWeps * 1
  rw [p hb, p hc, p hd, p he, abs_le] at this
  --> this : -(dWeps * 1) ≤ … - E4 WK (prim b k) (prim d m) (prim c l) (prim e n) ∧ val (Weri (2 * k + b) (2 * m + d) (2 * l + c) (2 * n + e)) - E4 WK (prim b k) (prim d m) (prim c l) (prim e n) ≤ dWeps * 1
  rw [hv, hw, abs_le]; split_ifs <;> constructor <;> linarith [this.1, this.2]
theorem two_err {x y u v e : ℝ} (s) (h : |x - u| ≤ e) (g : |y - v| ≤ e) : |x + sg s * y - (u + sg s * v)| ≤ 2 * e := by
  rw [abs_le] at *; unfold sg; /-> h : -e ≤ x - u ∧ x - u ≤ e;  g : -e ≤ y - v ∧ y - v ≤ e  ⊢ -(2 * e) ≤ x + (if s % 2 = 0 then 1 else -1) * y - (u + (if s % 2 = 0 then 1 else -1) * v) ∧ x + (if s % 2 = 0 then 1 else -1) * y - (u + (if s % 2 = 0 then 1 else -1) * v) ≤ 2 * e -/ split_ifs <;> constructor <;> linarith [h.1, h.2, g.1, g.2]
theorem XC_err (W : WE.Facts) (hi : i < dnx B) {p q} (h : pp2 p q = B % 2) :
    |XC B i p q - HW B i (Worb p) (Worb q)| ≤ dWeps * wa B (dnp (B % 2) + i) * Ww q * Ww p := by
  have e0 := mul_nonneg (eps_nn W) (zero_le_one.trans (wa1 B (dnp (B % 2) + i)))
  --> e0 : 0 ≤ dWeps * wa B (dnp (B % 2) + i)
  have : HW B i (Worb p) (Worb q) = bl (dWn (dWpar p % 2)) (dWn (dWpar q % 2)) (fun m n => HW B i (prim (dWpar p % 2) m) (prim (dWpar q % 2) n)) (WC p) (WC q) := by
    simp only [HW, bl, ← ts_mul, ← ts_sum]; congr 1; funext b k c l
    --> b k c l : ℕ
    --> ⊢ hw b k c l * E4 WK (prim b k) (Worb p) (prim c l) (Worb q) = ∑ p_1 ∈ range (dWn (dWpar p % 2)), WC p p_1 * ∑ p_2 ∈ range (dWn (dWpar q % 2)), WC q p_2 * (hw b k c l * E4 WK (prim b k) (prim (dWpar p % 2) p_1) (prim c l) (prim (dWpar q % 2) p_2))
    have r := rapid_prim
    --> r : ∀ (b k : ℕ), Rapid (prim b k)
    rw [Wsw (r ..) (WrO _) (r ..) (WrO _), Worb_eq p, E4_cb sWK (r ..) (WrO _) (r ..) (r _), mul_sum]; refine sum_congr rfl fun m _ => ?_
    --> m : ℕ;  x✝ : m ∈ range (dWn (dWpar p % 2))
    --> ⊢ hw b k c l * (WC p m * E4 WK (prim c l) (Worb q) (prim b k) (prim (dWpar p % 2) m)) = WC p m * ∑ p_1 ∈ range (dWn (dWpar q % 2)), WC q p_1 * (hw b k c l * E4 WK (prim b k) (prim (dWpar p % 2) m) (prim c l) (prim (dWpar q % 2) p_1))
    rw [Wsw (r ..) (WrO _) (r ..) (r ..), Worb_eq q, E4_cb sWK (r ..) (r ..) (r ..) (r _)]; simp only [mul_sum]; /-> ⊢ ∑ i ∈ range (dWn (dWpar q % 2)), hw b k c l * (WC p m * (WC q i * E4 WK (prim b k) (prim (dWpar p % 2) m) (prim c l) (prim (dWpar q % 2) i))) = ∑ i ∈ range (dWn (dWpar q % 2)), WC p m * (WC q i * (hw b k c l * E4 WK (prim b k) (prim (dWpar p % 2) m) (prim c l) (prim (dWpar q % 2) i))) -/ sring
  rw [this]; unfold pp2 at h
  --> h : (dWpar p + dWpar q) % 2 = B % 2
  --> ⊢ |XC B i p q - bl (dWn (dWpar p % 2)) (dWn (dWpar q % 2)) (fun m n => HW B i (prim (dWpar p % 2) m) (prim (dWpar q % 2) n)) (WC p) (WC q)| ≤ …
  refine lin_err (mul_nonneg e0 (zero_le_one.trans (Ww1 q))) fun m hm => lin_err e0 fun n hn => ?_
  --> m : ℕ;  hm : m < dWn (dWpar p % 2);  n : ℕ;  hn : n < dWn (dWpar q % 2)
  --> ⊢ |XA B i ((dWpar q + B) % 2) m n - … m n| ≤ dWeps * wa B (dnp (B % 2) + i)
  have e : (dWpar p % 2 + B) % 2 = dWpar q % 2 := by omega
  rw [show (dWpar q + B) % 2 = dWpar p % 2 by omega, XA, e, if_pos ⟨hi, hm, hn⟩]; /-> ⊢ |∑ b ∈ range 2, ∑ k ∈ range (dng b), ∑ j ∈ range (ddeg B i b k), dgv B i b (dof B i b k + j) * hv b k ((b + B) % 2) (gnb B i b k j) (2 * m + dWpar p % 2) (2 * n + dWpar q % 2) - …| ≤ dWeps * wa B (dnp (B % 2) + i) -/ exact XD_err W hi (m2 _) (m2 _) m n
theorem XW_err (W : WE.Facts) (T : Two.Facts) (hB : B < 4) (hi : i < dnx B) (hc : c ≤ dnp (B % 2) + i) :
    |XW B i c - Wt B (dnp (B % 2) + i) B c / 2| ≤ 2 * dWeps * (wa B (dnp (B % 2) + i) * wa B c) := by
  have l : dnp (B % 2) + i < nz B := by unfold nz; /-> ⊢ dnp (B % 2) + i < dnp (B % 2) + dnx B -/ omega
  rw [Wt_eq, LG, XW, if_pos (hc.trans_lt l)]; split_ifs with p
  --> p : c < dnp (B % 2)
  --> ⊢ |XC B i (dap (B % 2) c) (daq (B % 2) c) + sg (B / 2) * XC B i (daq (B % 2) c) (dap (B % 2) c) - (WL B (dnp (B % 2) + i) (Worb (dap (B % 2) c)) (Worb (daq (B % 2) c)) + sg (B / 2) * WL B (dnp (B % 2) + i) (Worb (daq (B % 2) c)) (Worb (dap (B % 2) c))) / 2| ≤ …
  · have e := ((T.1 _ (m2 B)).2.2 c p).2.2
    --> e : pp2 (dap (B % 2) c) (daq (B % 2) c) = B % 2
    rw [← WL_swap T hB l (WrO _) (WrO _), add_self_div_two, WL_half T hB hi (WrO _) (WrO _), wa.eq_1 B c, if_pos p]
    --> ⊢ |… - (HW B i (Worb (dap (B % 2) c)) (Worb (daq (B % 2) c)) + sg (B / 2) * HW B i (Worb (daq (B % 2) c)) (Worb (dap (B % 2) c)))| ≤ 2 * dWeps * (wa B (dnp (B % 2) + i) * (Ww (dap (B % 2) c) * Ww (daq (B % 2) c)))
    exact (two_err _ (XC_err W hi e) ((XC_err W hi (by rwa [pp2, add_comm])).trans_eq (by ring))).trans_eq (by ring)
  --> p : ¬c < dnp (B % 2)
  --> ⊢ |XF B i (c - dnp (B % 2)) - (ts B (c - dnp (B % 2)) fun b k c l => WL B (dnp (B % 2) + i) (prim b k) (prim c l)) / 2| ≤ …
  obtain ⟨j, rfl⟩ := Nat.exists_eq_add_of_le (not_lt.1 p)
  --> j : ℕ;  hc : dnp (B % 2) + j ≤ dnp (B % 2) + i;  p : ¬dnp (B % 2) + j < dnp (B % 2)
  --> ⊢ |XF B i (dnp (B % 2) + j - dnp (B % 2)) - (ts B (dnp (B % 2) + j - dnp (B % 2)) …) / 2| ≤ 2 * dWeps * (wa B (dnp (B % 2) + i) * wa B (dnp (B % 2) + j))
  have hj : j < dnx B := by omega
  have e0 := mul_nonneg (eps_nn W) (zero_le_one.trans (wa1 B (dnp (B % 2) + i)))
  --> e0 : 0 ≤ dWeps * wa B (dnp (B % 2) + i)
  rw [Nat.add_sub_cancel_left, XF, if_pos (by omega), ts_half T hB hj, ← ts_mul]
  --> ⊢ |∑ b ∈ range 2, ∑ k ∈ range (dng b), ∑ j_1 ∈ range (ddeg B j b k), dgv B j b (dof B j b k + j_1) * XE B i b k ((b + B) % 2) (gnb B j b k j_1) - ((ts B j fun b k c l => hw b k c l * …) + ts B j fun b k c l => sg (B / 2) * (hw b k c l * WL B (dnp (B % 2) + i) (prim c l) (prim b k))) / 2| ≤ …
  simp only [mul_left_comm (sg _), ← WL_swap T hB l (rapid_prim ..) (rapid_prim ..), add_self_div_two]
  --> ⊢ |… - ts B j …| ≤ …
  refine (ts_err hj (F := XE B i) (mul_nonneg two_pos.le e0) fun b hb c hc k m => ?_).trans_eq (by ring)
  --> b : ℕ;  hb : b < 2;  hc : c < 2;  k m : ℕ
  --> ⊢ |XE B i b k c m - hw b k c m * WL B (dnp (B % 2) + i) (prim b k) (prim c m)| ≤ hw b k c m * (2 * (dWeps * wa B (dnp (B % 2) + i)))
  rw [XE]; split_ifs with z
  --> z : 2 * k + b < 2 * m + c
  --> ⊢ |0 - hw b k c m * WL B (dnp (B % 2) + i) (prim b k) (prim c m)| ≤ hw b k c m * (2 * (dWeps * wa B (dnp (B % 2) + i)))
  · rw [hw, if_neg (by omega), if_neg (by omega)]; /-> ⊢ |0 - 0 * WL B (dnp (B % 2) + i) (prim b k) (prim c m)| ≤ 0 * (2 * (dWeps * wa B (dnp (B % 2) + i))) -/ simp
  --> z : ¬2 * k + b < 2 * m + c
  --> ⊢ |hw b k c m * (XD B i (2 * k + b) (2 * m + c) + sg (B / 2) * XD B i (2 * m + c) (2 * k + b)) - …| ≤ …
  rw [← mul_sub, abs_mul, abs_of_nonneg (hw_nn ..), WL_half T hB hi (rapid_prim ..) (rapid_prim ..)]
  --> ⊢ hw b k c m * |XD B i (2 * k + b) (2 * m + c) + … - (HW B i (prim b k) (prim c m) + sg (B / 2) * HW B i (prim c m) (prim b k))| ≤ …
  exact mul_le_mul_of_nonneg_left (two_err _ (XD_err W hi hb hc _ _) (XD_err W hi hc hb _ _)) (hw_nn ..)
theorem uR_eq : uR = uu := rfl
theorem W0_err (O : One.Facts) (W : WE.Facts) (T : Two.Facts) (I : Iv.Facts) (hB : B < 4) (ha : a < nz B) (hc : c ≤ a) :
    |val (W0 B a c) - dWs * (Wt B a B c / 2)| ≤ (dWs * (2 * dWeps) + uu) * (wa B a * wa B c) := by
  have w := mul_le_mul_of_nonneg_left (one_le_mul_of_one_le_of_one_le (wa1 B a) (wa1 B c)) uu_pos.le
  --> w : uu * 1 ≤ uu * (wa B a * wa B c)
  have s {x y e : ℝ} (h : |x - y| ≤ e) : |dWs * x - dWs * y| ≤ dWs * e := by rw [← mul_sub, abs_mul, Nat.abs_cast]; /-> ⊢ ↑dWs * |x - y| ≤ ↑dWs * e -/ gcongr
  rw [W0]; split_ifs with p
  --> p : a < dnp (B % 2)
  --> ⊢ |val (fscale (fadd (WEE (dap (B % 2) a) (dap (B % 2) c) (daq (B % 2) a) (daq (B % 2) c)) (WEE (dap (B % 2) a) (daq (B % 2) c) (daq (B % 2) a) (dap (B % 2) c)) (B / 2)) dWs) - ↑dWs * (Wt B a B c / 2)| ≤ …
  · have q := hc.trans_lt p
    --> q : c < dnp (B % 2)
    obtain ⟨a1, a2, -⟩ := (T.1 _ (m2 B)).2.2 a p; obtain ⟨c1, c2, -⟩ := (T.1 _ (m2 B)).2.2 c q
    --> a1 : dap (B % 2) a < WM;  a2 : daq (B % 2) a < WM;  c1 : dap (B % 2) c < WM;  c2 : daq (B % 2) c < WM
    have E := @WEE_ap W (by simp [WC, Weta]) (paro O T)
    --> E : ∀ {r s q p : ℕ}, r < WM → s < WM → q < WM → p < WM → |val (WEE r s q p) - E4 WK (Worb r) (Worb s) (Worb q) (Worb p)| ≤ dWeps * (Ww r * Ww s * (Ww q * Ww p))
    rw [val_fscale, val_fadd, ← sg_eq, Wt_eq, LG, if_pos q, ← WL_swap T hB ha (WrO _) (WrO _), add_self_div_two, WL, LG, if_pos p,
      Wsw (WrO (daq _ a)) (WrO _) (WrO _) (WrO _)]
    --> ⊢ |↑dWs * (val … + sg (B / 2) * val …) - ↑dWs * (E4 WK (Worb (dap (B % 2) a)) (Worb (dap (B % 2) c)) (Worb (daq (B % 2) a)) (Worb (daq (B % 2) c)) + sg (B / 2) * E4 WK (Worb (dap (B % 2) a)) (Worb (daq (B % 2) c)) (Worb (daq (B % 2) a)) (Worb (dap (B % 2) c)))| ≤ …
    refine (s (two_err _ (E a1 c1 a2 c2) ((E a1 c2 a2 c1).trans_eq (by ring)))).trans ?_
    --> ⊢ ↑dWs * (2 * (dWeps * (Ww (dap (B % 2) a) * Ww (dap (B % 2) c) * (Ww (daq (B % 2) a) * Ww (daq (B % 2) c))))) ≤ …
    rw [wa, wa, if_pos p, if_pos q] at w ⊢; /-> w : uu * 1 ≤ uu * (Ww (dap (B % 2) a) * Ww (daq (B % 2) a) * (Ww (dap (B % 2) c) * Ww (daq (B % 2) c)))  ⊢ … ≤ (↑dWs * (2 * dWeps) + uu) * (Ww (dap (B % 2) a) * Ww (daq (B % 2) a) * (Ww (dap (B % 2) c) * Ww (daq (B % 2) c))) -/ linarith [uu_pos]
  --> p : ¬a < dnp (B % 2)  ⊢ |val (rnd (↑dWs * XW B (a - dnp (B % 2)) c) 0) - ↑dWs * (Wt B a B c / 2)| ≤ …
  obtain ⟨i, rfl⟩ := Nat.exists_eq_add_of_le (not_lt.1 p)
  --> i : ℕ;  ha : dnp (B % 2) + i < nz B;  hc : c ≤ dnp (B % 2) + i
  --> w : uu * 1 ≤ uu * (wa B (dnp (B % 2) + i) * wa B c);  p : ¬dnp (B % 2) + i < dnp (B % 2)
  --> ⊢ |val (rnd (↑dWs * XW B (dnp (B % 2) + i - dnp (B % 2)) c) 0) - ↑dWs * (Wt B (dnp (B % 2) + i) B c / 2)| ≤ (↑dWs * (2 * dWeps) + uu) * (wa B (dnp (B % 2) + i) * wa B c)
  have hi : i < dnx B := by unfold nz at ha; /-> ha : dnp (B % 2) + i < dnp (B % 2) + dnx B -/ omega
  rw [Nat.add_sub_cancel_left]
  --> ⊢ |val (rnd (↑dWs * XW B i c) 0) - …| ≤ …
  refine ((abs_sub_le _ _ _).trans (add_le_add (val_rnd ((I.1 B hB c (by omega)).2.1 i hi) 0) (s (XW_err W T hB hi hc)))).trans ?_
  --> ⊢ (↑0 + 1) * uu + ↑dWs * (2 * dWeps * (wa B (dnp (B % 2) + i) * wa B c)) ≤ …
  push_cast; /-> ⊢ (0 + 1) * uu + … ≤ … -/ linarith
theorem block (O : One.Facts) (W : WE.Facts) (T : Two.Facts) (I : Iv.Facts) (hB : B < 4) (hp : ∀ c, 0 ≤ quad (nz B) (fun a c => Wt B a B c) c) (y : ℕ → ℝ) :
    ∃ c, quad (nz B) (Zx B) y ≤ 2 * ∑ a ∈ range (nz B), c a * y a - 2048 * quad (nz B) (fun a c => Wt B a B c) c := by
  have u := uu_pos; have e0 := eps_nn W; have ws : (0 : ℝ) < dWs := by exact_mod_cast I.2.1.1
  --> u : 0 < uu;  e0 : 0 ≤ dWeps
  have zs := I.2.1.2.1
  --> zs : 0 < dZs
  let V a c := val (WW B a c); let Z a c := val (ZN B a c)
  have h1 (x) : dWs * (quad (nz B) (fun a c => Wt B a B c) x / 2) + uu * ∑ a ∈ range (nz B), x a ^ 2 ≤ quad (nz B) V x := by
    have := quad_err (n := nz B) (A := fun a c => dWs * (Wt B a B c / 2)) (B := fun a c => val (W0 B (max a c) (min a c))) (w := wa B) (ε := dWs * (2 * dWeps) + uu)
      (by positivity) (fun a ha c hc => by
        --> a : ℕ;  ha : a < nz B;  c : ℕ;  hc : c < nz B
        --> ⊢ |val (W0 B (max a c) (min a c)) - ↑dWs * (Wt B a B c / 2)| ≤ (↑dWs * (2 * dWeps) + uu) * (wa B a * wa B c)
        rcases le_total c a with h | h
        --> h : c ≤ a
        · rw [max_eq_left h, min_eq_right h]; /-> ⊢ |val (W0 B a c) - ↑dWs * (Wt B a B c / 2)| ≤ (↑dWs * (2 * dWeps) + uu) * (wa B a * wa B c) -/ exact W0_err O W T I hB ha h
        --> h : a ≤ c
        · rw [max_eq_right h, min_eq_left h, Wt_comm, mul_comm (wa B a)]; exact W0_err O W T I hB hc h) x
    --> this : quad (nz B) (fun a c => ↑dWs * (Wt B a B c / 2)) x ≤ quad (nz B) (fun a c => val (W0 B (max a c) (min a c))) x + ∑ i ∈ range (nz B), ↑(nz B) * (↑dWs * (2 * dWeps) + uu) * wa B i ^ 2 * x i ^ 2
    rw [quad_mul, quad_div] at this
    --> this : ↑dWs * (quad (nz B) (fun a => Wt B a B) x / 2) ≤ …
    rw [quad_congr (A := V) (B := fun a c => val (W0 B (max a c) (min a c)) + if a = c then val (rnd (mg B a) 0) else 0) fun a ha c hc => by
      --> a : ℕ;  ha : a < nz B;  c : ℕ;  hc : c < nz B
      --> ⊢ V a c = val (W0 B (max a c) (min a c)) + if a = c then val (rnd (mg B a) 0) else 0
      simp only [V]; rw [WW, if_pos ⟨ha, hc⟩, val_fadd]; split_ifs <;> simp [sgn, val_zero], quad_add, quad_diagonal]
    --> ⊢ … ≤ quad (nz B) (fun a c => val (W0 B (max a c) (min a c))) x + ∑ i ∈ range (nz B), val (rnd (mg B i) 0) * x i ^ 2
    refine (add_le_add this le_rfl).trans ?_
    --> ⊢ … + ∑ i ∈ range (nz B), ↑(nz B) * (↑dWs * (2 * dWeps) + uu) * wa B i ^ 2 * x i ^ 2 + uu * ∑ a ∈ range (nz B), x a ^ 2 ≤ quad (nz B) (fun a c => val (W0 B (max a c) (min a c))) x + …
    rw [add_assoc, mul_sum, ← sum_add_distrib]; refine add_le_add le_rfl (sum_le_sum fun a ha => ?_)
    --> a : ℕ;  ha : a ∈ range (nz B)
    --> ⊢ ↑(nz B) * (↑dWs * (2 * dWeps) + uu) * wa B a ^ 2 * x a ^ 2 + uu * x a ^ 2 ≤ val (rnd (mg B a) 0) * x a ^ 2
    have := (abs_le.1 (val_rnd (I.1 B hB a (mem_range.1 ha)).1 0)).1
    --> this : -((↑0 + 1) * uu) ≤ val (rnd (mg B a) 0) - mg B a
    have m0 : (0 : ℝ) ≤ mgx B a := Nat.cast_nonneg _
    have m := mg.eq_1 B a; rw [uR_eq] at m
    --> m : mg B a = ↑(nz B) * (↑dWs * (2 * dWeps) + uu) * wa B a ^ 2 + 2 * uu + ↑(mgx B a) / 100000
    rw [← add_mul]; refine mul_le_mul_of_nonneg_right ?_ (sq_nonneg _); push_cast at this; /-> this : -((0 + 1) * uu) ≤ val (rnd (mg B a) 0) - mg B a  ⊢ ↑(nz B) * (↑dWs * (2 * dWeps) + uu) * wa B a ^ 2 + uu ≤ val (rnd (mg B a) 0) -/ linarith
  have zsym (a c) : Z a c = Z c a := by simp only [Z, ZN, max_comm, min_comm]
  have h2 : dZs * quad (nz B) (Zx B) y ≤ quad (nz B) Z y := by
    have := quad_err (n := nz B) (A := fun a c => ZR B (max a c) (min a c)) (B := Z) (w := fun _ => 1) (ε := 67108864 * uu) (by positivity)
      (fun a ha c hc => (val_rnd ((I.1 B hB _ (by omega)).2.2 _ (by omega)) _).trans_eq (by norm_num)) y
    --> this : quad (nz B) (fun a c => ZR B (max a c) (min a c)) y ≤ quad (nz B) Z y + ∑ i ∈ range (nz B), ↑(nz B) * (67108864 * uu) * 1 ^ 2 * y i ^ 2
    rw [quad_congr (B := fun a c => dZs * ((Zx B a c + Zx B c a) / 2) + if a = c then nz B * (67108864 * uu) else 0) fun a ha c hc => by
      --> a : ℕ;  ha : a < nz B;  c : ℕ;  hc : c < nz B
      --> ⊢ ZR B (max a c) (min a c) = dZs * ((Zx B a c + Zx B c a) / 2) + if a = c then ↑(nz B) * (67108864 * uu) else 0
      rw [ZR, if_pos (by omega), uR_eq]; rcases le_total c a with h | h
      --> h : c ≤ a
      --> ⊢ (dZs * ((Zx B (max a c) (min a c) + Zx B (min a c) (max a c)) / 2) + if max a c = min a c then ↑(nz B) * (67108864 * uu) else 0) = …
      · rw [max_eq_left h, min_eq_right h]
      --> h : a ≤ c
      --> ⊢ (dZs * ((Zx B (max a c) (min a c) + Zx B (min a c) (max a c)) / 2) + if max a c = min a c then ↑(nz B) * (67108864 * uu) else 0) = …
      · simp only [max_eq_right h, min_eq_left h, eq_comm (a := c), add_comm (Zx B c a)], quad_add, quad_mul, quad_sym, quad_diagonal] at this
    --> this : dZs * quad (nz B) (Zx B) y + ∑ i ∈ range (nz B), ↑(nz B) * (67108864 * uu) * y i ^ 2 ≤ …
    simpa using this
  have p2 (a) (ha : a < nz B) (c) (h : c ≤ a) : |val (P2 B a c) - bl (nz B) (nz B) Z (V a) (V c)| ≤ nz B * (2 * uu) * (wr B a * wr B c) := by
    rw [P2, if_pos ⟨ha, h⟩, dot_spec (F := pd2 B a c) (WW B a) (P1 B c) fun _ _ _ => by rw [pd2]; rfl]
    --> ⊢ |∑ i ∈ range (nz B), val (fmul (WW B a i) (P1 B c i)) - bl (nz B) (nz B) Z (V a) (V c)| ≤ …
    refine (dot_err (e := fun k => |V a k| * (nz B * (2 * uu))) fun k hk => ?_).trans ?_
    --> k : ℕ;  hk : k < nz B
    --> ⊢ |val (WW B a k) * val (P1 B c k) - V a k * ∑ j ∈ range (nz B), V c j * Z k j| ≤ |V a k| * (↑(nz B) * (2 * uu))
    · rw [← mul_sub, abs_mul]; refine mul_le_mul_of_nonneg_left ?_ (abs_nonneg _)
      --> ⊢ |val (P1 B c k) - ∑ j ∈ range (nz B), V c j * Z k j| ≤ ↑(nz B) * (2 * uu)
      rw [P1, if_pos ⟨by omega, hk⟩, dot_spec (F := pd1 B c k) (WW B c) (ZN B k) fun _ _ _ => by rw [pd1]; rfl]
      --> ⊢ |∑ i ∈ range (nz B), val (fmul (WW B c i) (ZN B k i)) - ∑ j ∈ range (nz B), V c j * Z k j| ≤ ↑(nz B) * (2 * uu)
      exact (dot_err (e := fun _ => 0) (by simp [V, Z])).trans (by simp)
    --> ⊢ ∑ i ∈ range (nz B), |V a i| * (↑(nz B) * (2 * uu)) + ↑(nz B) * (2 * uu) ≤ …
    have w (a) : 1 ≤ wr B a := le_add_of_nonneg_right (by positivity)
    refine le_trans ?_ (mul_le_mul_of_nonneg_left (le_mul_of_one_le_right (zero_le_one.trans (w a)) (w c)) (by positivity))
    --> ⊢ ∑ i ∈ range (nz B), |V a i| * (↑(nz B) * (2 * uu)) + ↑(nz B) * (2 * uu) ≤ ↑(nz B) * (2 * uu) * wr B a
    rw [← sum_mul, wr]; simp only [V]; /-> ⊢ (∑ x ∈ range (nz B), |val (WW B a x)|) * (↑(nz B) * (2 * uu)) + ↑(nz B) * (2 * uu) ≤ ↑(nz B) * (2 * uu) * (1 + ∑ x ∈ range (nz B), |val (WW B a x)|) -/ linarith
  obtain ⟨x, hx⟩ := solve_pd (W := V) u (fun x => le_trans (le_add_of_nonneg_left (by have := hp x; positivity)) (h1 x)) y
  --> x : ℕ → ℝ;  hx : ∀ j < nz B, y j = mv (nz B) x V j
  have h3 := quad_err (n := nz B) (A := fun a c => bl (nz B) (nz B) Z (V a) (V c)) (B := fun a c => val (P2 B (max a c) (min a c))) (w := wr B) (ε := nz B * (2 * uu))
    (by positivity) (fun a ha c hc => by
      --> a : ℕ;  ha : a < nz B;  c : ℕ;  hc : c < nz B
      --> ⊢ |val (P2 B (max a c) (min a c)) - bl (nz B) (nz B) Z (V a) (V c)| ≤ ↑(nz B) * (2 * uu) * (wr B a * wr B c)
      rcases le_total c a with h | h
      --> h : c ≤ a
      · rw [max_eq_left h, min_eq_right h]; /-> ⊢ |val (P2 B a c) - bl (nz B) (nz B) Z (V a) (V c)| ≤ ↑(nz B) * (2 * uu) * (wr B a * wr B c) -/ exact p2 a ha c h
      --> h : a ≤ c
      · rw [max_eq_right h, min_eq_left h, bl_swap, bl_congr fun i _ j _ => zsym j i, mul_comm (wr B a)]; exact p2 c hc a h) x
  --> h3 : quad (nz B) (fun a c => bl (nz B) (nz B) Z (V a) (V c)) x ≤ quad (nz B) (fun a c => val (P2 B (max a c) (min a c))) x + ∑ i ∈ range (nz B), ↑(nz B) * (↑(nz B) * (2 * uu)) * wr B i ^ 2 * x i ^ 2
  rw [quad_bl, ← bl_mv, ← quad_bl, ← quad_vec Z hx] at h3
  --> h3 : quad (nz B) Z y ≤ …
  have h4 : _ ≤ quad _ V x := quad_le (I.2.1.2.2 B hB) x
  --> h4 : quad (nz B) (fun i j => rho * (val (P2 B (max i j) (min i j)) + if i = j then ↑(nz B) * (↑(nz B) * (2 * uR)) * wr B i ^ 2 else 0)) x ≤ quad (nz B) V x
  rw [quad_mul, quad_add, quad_diagonal, uR_eq] at h4
  --> h4 : rho * (quad (nz B) (fun i j => val (P2 B (max i j) (min i j))) x + ∑ i ∈ range (nz B), ↑(nz B) * (↑(nz B) * (2 * uu)) * wr B i ^ 2 * x i ^ 2) ≤ quad (nz B) V x
  have h5 := (mul_le_mul_of_nonneg_left (h2.trans h3) (show 0 ≤ rho by unfold rho; positivity)).trans h4
  --> h5 : rho * (dZs * quad (nz B) (Zx B) y) ≤ quad (nz B) V x
  have : ∑ i ∈ range (nz B), x i * y i = quad (nz B) V x := by
    rw [quad_bl, bl_swap]; /-> ⊢ ∑ i ∈ range (nz B), x i * y i = bl (nz B) (nz B) (fun i j => V j i) x x -/ exact sum_congr rfl fun j hj => by rw [hx j (mem_range.1 hj), mv]
  refine ⟨fun a => dWs / 4096 * x a, ?_⟩
  --> ⊢ quad (nz B) (Zx B) y ≤ 2 * ∑ a ∈ range (nz B), (fun a => ↑dWs / 4096 * x a) a * y a - 2048 * quad (nz B) (fun a c => Wt B a B c) fun a => ↑dWs / 4096 * x a
  have q : quad (nz B) (fun a c => Wt B a B c) (fun a => dWs / 4096 * x a) = (dWs / 4096) ^ 2 * quad (nz B) (fun a c => Wt B a B c) x := by
    simp only [quad, mul_sum]; /-> ⊢ ∑ x_1 ∈ range (nz B), ∑ x_2 ∈ range (nz B), ↑dWs / 4096 * x x_1 * Wt B x_1 B x_2 * (↑dWs / 4096 * x x_2) = ∑ x_1 ∈ range (nz B), ∑ i ∈ range (nz B), (↑dWs / 4096) ^ 2 * (x x_1 * Wt B x_1 B i * x i) -/ sring
  rw [q]; simp only [mul_assoc (dWs / 4096 : ℝ), ← mul_sum, this]
  --> ⊢ quad (nz B) (Zx B) y ≤ 2 * (↑dWs / 4096 * quad (nz B) V x) - 2048 * ((↑dWs / 4096) ^ 2 * quad (nz B) (fun a c => Wt B a B c) x)
  have h6 := mul_le_mul_of_nonneg_left h5 ws.le
  --> h6 : ↑dWs * (rho * (dZs * quad (nz B) (Zx B) y)) ≤ ↑dWs * quad (nz B) V x
  rw [show dWs * (rho * (dZs * quad (nz B) (Zx B) y)) = 4096 * quad (nz B) (Zx B) y by unfold rho; field_simp] at h6
  --> h6 : 4096 * quad (nz B) (Zx B) y ≤ ↑dWs * quad (nz B) V x
  linarith [mul_le_mul_of_nonneg_left (h1 x) ws.le, show 0 ≤ dWs * (uu * ∑ a ∈ range (nz B), x a ^ 2) by positivity]
theorem two_body (O : One.Facts) (W : WE.Facts) (T : Two.Facts) (I : Iv.Facts) {ψ : Config 17 → ℝ} (hP : Pauli 9 ψ) (hψ : Test ψ)
    {K : Space → ℝ} (hK : K = fun x => 2048 * WK x) (pos : ∀ x, 0 < K x) (hw : Slow fun x => 1 / K x) :
    ∑ B ∈ range 4, tr (nz B) (Zx B) (GL2 (embed 9 ψ) B) ≤ ∑ i, ∑ j ∈ Iio i, ((∫ x, 1 / K (x i - x j) * ψ x ^ 2) + ∫ x, 1 / K (x j - x i) * ψ x ^ 2) := by
  have dg (F : ℕ → ℕ → ℕ → ℕ → ℝ) (h : ∀ B < 4, ∀ A < 4, ∀ a < nz B, ∀ c < nz A, A ≠ B → F B a A c = 0) :
      ∑ a ∈ (range 4).sigma (fun B => range (nz B)), ∑ c ∈ (range 4).sigma (fun B => range (nz B)), F a.1 a.2 c.1 c.2 =
      ∑ B ∈ range 4, ∑ a ∈ range (nz B), ∑ c ∈ range (nz B), F B a B c := by
    simp only [sum_sigma]; exact sum_congr rfl fun B hB => sum_congr rfl fun a ha => sum_eq_single_of_mem B hB fun A hA ne => sum_eq_zero fun c hc =>
      h _ (mem_range.1 hB) _ (mem_range.1 hA) _ (mem_range.1 ha) _ (mem_range.1 hc) ne
  refine le_of_eq_of_le ?_ (bazley2 hP hψ (hK ▸ sWK.const_mul _) pos hw ((range 4).sigma fun B => range (nz B)) (fun a => LG_rep a.1 a.2)
    (fun a c => if c.1 = a.1 then Zx a.1 a.2 c.2 else 0) fun y J h => ?_)
  --> ⊢ … = ∑ a ∈ (range 4).sigma fun B => range (nz B), ∑ b ∈ (range 4).sigma fun B => range (nz B), (if b.fst = a.fst then Zx a.fst a.snd b.snd else 0) * LG a.fst a.snd fun f g => LG b.fst b.snd (Gam (embed 9 ψ) f g)
  · exact ((dg (fun B a A c => (if A = B then Zx B a c else 0) * LG B a fun f g => LG A c (Gam (embed 9 ψ) f g)) (by simp +contextual)).trans (by simp [tr, GL2])).symm
  --> y : (_ : ℕ) × ℕ → ℝ;  J : ℝ
  --> h : ∀ (c : (_ : ℕ) × ℕ → ℝ), (2 * ∑ a ∈ (range 4).sigma fun B => range (nz B), c a * y a - ∑ a ∈ (range 4).sigma fun B => range (nz B), ∑ b ∈ (range 4).sigma fun B => range (nz B), c a * c b * LG a.fst a.snd fun f g => LG b.fst b.snd fun h k => E4 K f h g k) ≤ J
  --> ⊢ ∑ a ∈ (range 4).sigma fun B => range (nz B), ∑ b ∈ (range 4).sigma fun B => range (nz B), (if b.fst = a.fst then Zx a.fst a.snd b.snd else 0) * (y a * y b) ≤ J
  have e (B a A c) : (LG B a fun f g => LG A c fun h k => E4 K f h g k) = 2048 * Wt B a A c := by
    obtain ⟨S, d, h⟩ := (LG_rep B a).fin; obtain ⟨U, e, g⟩ := (LG_rep A c).fin
    --> S : Finset RP;  d : RP → ℝ;  h : ∀ (F : Fn → Fn → ℝ), LG B a F = ∑ t ∈ S, d t * F (↑t).1 (↑t).2
    --> U : Finset RP;  e : RP → ℝ;  g : ∀ (F : Fn → Fn → ℝ), LG A c F = ∑ t ∈ U, e t * F (↑t).1 (↑t).2
    simp only [Wt, h, g, mul_sum, hK, E4, G2, mul_left_comm _ (2048 : ℝ), integral_const_mul]
  have h' (c : ℕ → ℕ → ℝ) : ∑ B ∈ range 4, (2 * ∑ a ∈ range (nz B), c B a * y ⟨B, a⟩ - 2048 * quad (nz B) (fun a c => Wt B a B c) (c B)) ≤ J := by
    have := h fun a => c a.1 a.2
    --> this : (2 * ∑ a ∈ (range 4).sigma fun B => range (nz B), c a.fst a.snd * y a - ∑ a ∈ (range 4).sigma fun B => range (nz B), ∑ b ∈ (range 4).sigma fun B => range (nz B), c a.fst a.snd * c b.fst b.snd * LG a.fst a.snd fun f g => LG b.fst b.snd fun h k => E4 K f h g k) ≤ J
    simp only [e] at this
    --> this : … - ∑ x ∈ …, ∑ x_1 ∈ …, c x.fst x.snd * c x_1.fst x_1.snd * (2048 * Wt x.fst x.snd x_1.fst x_1.snd) ≤ J
    rw [dg (fun B a A b => c B a * c A b * (2048 * Wt B a A b)) fun _ x _ z _ v _ w n => by simp [Wt_zero O T x z v w n], sum_sigma] at this
    --> this : 2 * ∑ a ∈ range 4, ∑ s ∈ range (nz a), c ⟨a, s⟩.fst ⟨a, s⟩.snd * y ⟨a, s⟩ - ∑ B ∈ range 4, ∑ a ∈ range (nz B), ∑ c_1 ∈ range (nz B), c B a * c B c_1 * (2048 * Wt B a B c_1) ≤ J
    refine le_of_eq_of_le ?_ this
    --> ⊢ … = 2 * ∑ a ∈ range 4, ∑ s ∈ range (nz a), c ⟨a, s⟩.fst ⟨a, s⟩.snd * y ⟨a, s⟩ - ∑ B ∈ range 4, ∑ a ∈ range (nz B), ∑ c_1 ∈ range (nz B), c B a * c B c_1 * (2048 * Wt B a B c_1)
    rw [sum_sub_distrib, mul_sum]; congr 1; simp only [quad, mul_sum]; /-> ⊢ ∑ x ∈ range 4, ∑ x_1 ∈ range (nz x), ∑ i ∈ range (nz x), 2048 * (c x x_1 * Wt x x_1 x i * c x i) = … -/ sring
  have hp (B) (hB : B < 4) (c) : 0 ≤ quad (nz B) (fun a c => Wt B a B c) c := by
    have k (t : ℝ) : 2 * t * ∑ a ∈ range (nz B), c a * y ⟨B, a⟩ - 2048 * t ^ 2 * quad (nz B) (fun a c => Wt B a B c) c ≤ J := by
      refine le_of_eq_of_le ?_ (h' fun A a => if A = B then t * c a else 0)
      --> ⊢ … = ∑ B_1 ∈ range 4, (2 * ∑ a ∈ range (nz B_1), (if B_1 = B then t * c a else 0) * y ⟨B_1, a⟩ - 2048 * quad (nz B_1) (fun a c => Wt B_1 a B_1 c) fun a => if B_1 = B then t * c a else 0)
      rw [sum_eq_single_of_mem B (mem_range.2 hB) (by simp +contextual [quad])]; simp only [if_true, quad, mul_sum]; /-> ⊢ ∑ i ∈ range (nz B), 2 * t * (c i * y ⟨B, i⟩) - ∑ x ∈ range (nz B), ∑ i ∈ range (nz B), 2048 * t ^ 2 * (c x * Wt B x B i * c i) = ∑ i ∈ range (nz B), 2 * (t * c i * y ⟨B, i⟩) - ∑ x ∈ range (nz B), ∑ i ∈ range (nz B), 2048 * (t * c x * Wt B x B i * (t * c i)) -/ congr 1 <;> sring
    by_contra! neg
    --> neg : quad (nz B) (fun a c => Wt B a B c) c < 0  ⊢ False
    generalize quad _ _ c = q at k neg
    --> q : ℝ;  k : ∀ (t : ℝ), 2 * t * ∑ a ∈ range (nz B), c a * y ⟨B, a⟩ - 2048 * t ^ 2 * q ≤ J;  neg : q < 0
    have a := k √((|J| + 1) / -q); have b := k (-√((|J| + 1) / -q))
    --> a : 2 * √((|J| + 1) / -q) * ∑ a ∈ range (nz B), c a * y ⟨B, a⟩ - 2048 * √((|J| + 1) / -q) ^ 2 * q ≤ J
    --> b : 2 * -√((|J| + 1) / -q) * ∑ a ∈ range (nz B), c a * y ⟨B, a⟩ - 2048 * (-√((|J| + 1) / -q)) ^ 2 * q ≤ J
    have : √((|J| + 1) / -q) ^ 2 * -q = |J| + 1 := by rw [Real.sq_sqrt (div_nonneg (by positivity) (by linarith)), div_mul_cancel₀ _ (by linarith)]
    linarith [le_abs_self J, abs_nonneg J]
  choose! c hc using fun B hB => block O W T I hB (hp B hB) fun a => y ⟨B, a⟩
  --> c : ℕ → ℕ → ℝ
  --> hc : ∀ B < 4, (quad (nz B) (Zx B) fun a => y ⟨B, a⟩) ≤ 2 * ∑ a ∈ range (nz B), c B a * y ⟨B, a⟩ - 2048 * quad (nz B) (fun a c => Wt B a B c) (c B)
  refine le_trans (le_of_eq_of_le ?_ (sum_le_sum fun B hB => hc B (mem_range.1 hB))) (h' c)
  --> ⊢ … = ∑ i ∈ range 4, quad (nz i) (Zx i) fun a => y ⟨i, a⟩
  refine (dg (fun B a A c => (if A = B then Zx B a c else 0) * (y ⟨B, a⟩ * y ⟨A, c⟩)) (by simp +contextual)).trans (by simp [quad_tr, tr])
end Y
end
end

-- Module Sys
section
noncomputable section
set_option maxHeartbeats 300000
namespace Y
open QM Numerics Real
open Finset hiding val
def sys := screened (fun r => Real.exp (-0.13 * r) / r) 17 9 nuclei
def vtrue : Space → ℝ := fun x => -∑ a ∈ range 4, ZZ a * yuk ‖x - pt (XX a)‖
theorem nuc_eq : nuclei = [(ZZ 0, pt (XX 0)), (ZZ 1, pt (XX 1)), (ZZ 2, pt (XX 2)), (ZZ 3, pt (XX 3))] := rfl
theorem pot_eq (x) : sys.potential x = Enn + ∑ i, vtrue (x i) + ∑ i, ∑ j ∈ Iio i, yuk ‖x i - x j‖ := by
  change (screened yuk 17 9 nuclei).potential x = _
  --> ⊢ (screened yuk 17 9 nuclei).potential x = Enn + ∑ i, vtrue (x i) + ∑ i, ∑ j < i, yuk ‖x i - x j‖
  have : screenedRepulsion yuk nuclei = Enn := by
    simp only [Enn, ← dist_pt, sqrt_sq (norm_nonneg _)]; simp [nuc_eq, screenedRepulsion, sum_range_succ]; ring
  simp only [screened, this, add_assoc, ← sum_add_distrib]; congr 1; refine sum_congr rfl fun i _ => ?_
  --> i : Fin 17;  x✝ : i ∈ univ
  --> ⊢ ∑ j < i, yuk ‖x i - x j‖ - (List.map (fun n => n.1 * yuk ‖x i - n.2‖) nuclei).sum = vtrue (x i) + ∑ j < i, yuk ‖x i - x j‖
  simp [nuc_eq, vtrue, sum_range_succ]; /-> ⊢ ∑ j < i, yuk ‖x i - x j‖ - (ZZ 0 * yuk ‖x i - pt (XX 0)‖ + (ZZ 1 * yuk ‖x i - pt (XX 1)‖ + (ZZ 2 * yuk ‖x i - pt (XX 2)‖ + ZZ 3 * yuk ‖x i - pt (XX 3)‖))) = -(ZZ 3 * yuk ‖x i - pt (XX 3)‖) + (-(ZZ 2 * yuk ‖x i - pt (XX 2)‖) + (-(ZZ 1 * yuk ‖x i - pt (XX 1)‖) + -(ZZ 0 * yuk ‖x i - pt (XX 0)‖))) + ∑ j < i, yuk ‖x i - x j‖ -/ ring
theorem yuk_le (x : Space) : |yuk ‖x‖| ≤ |1 / ‖x‖| := by
  rw [yuk, abs_div, abs_div, abs_exp, abs_one]; gcongr; /-> ⊢ rexp (-0.13 * ‖x‖) ≤ 1 -/ exact exp_le_one_iff.2 (by linarith [norm_nonneg x])
@[fun_prop] theorem myuk : Measurable yuk := by unfold yuk; fun_prop
theorem wtrue : Weight vtrue := (Weight.sum _ fun a _ => (Weight.mono (g := fun x => |1 / ‖x - pt (XX a)‖|) (by fun_prop)
  (Measurable.aestronglyMeasurable (by fun_prop)) fun x => yuk_le (x - pt (XX a))).const_mul _).neg
theorem reg : Regular sys := by
  refine Mild.regular ?_ (fun _ => one_pos) (sector_pauli 9)
  --> ⊢ Mild sys.potential
  rw [funext pot_eq]
  --> ⊢ Mild fun x => Enn + ∑ i, vtrue (x i) + ∑ i, ∑ j < i, yuk ‖x i - x j‖
  refine ((Mild.const _).add (.sum _ fun i => (Mild.sum _ fun a => Mild.const_mul ?_ _).neg)).add (.sum _ fun i => .sum _ fun j => ?_)
  --> i : Fin 17;  a : ℕ  ⊢ Mild fun x => yuk ‖x i - pt (XX a)‖
  · exact Mild.mono (Mild.div_norm (Energy.nucleus i (pt (XX a))) 1) (Measurable.aestronglyMeasurable (by fun_prop)) fun x => yuk_le _
  --> i j : Fin 17  ⊢ Mild fun x => yuk ‖x i - x j‖
  · exact Mild.mono (Mild.div_norm (Energy.pair i j) 1) (Measurable.aestronglyMeasurable (by fun_prop)) fun x => yuk_le _
theorem ae_off : ∀ᵐ x : Space, ∀ a, 0 < ‖x - pt (XX a)‖ := ae_all_iff.2 fun a => (volume.ae_ne (pt (XX a))).mono fun _ h => norm_pos_iff.2 (sub_ne_zero.2 h)
theorem pair_const (c : ℝ) : ∑ i : Fin 17, ∑ _j ∈ Iio i, c = 136 * c := by
  simp only [sum_const, Fin.card_Iio, ← sum_smul]; rw [show ∑ i : Fin 17, (i : ℕ) = 136 by decide]; /-> ⊢ 136 • c = 136 * c -/ simp
variable {ψ V U : Config 17 → ℝ} {a b : ℝ}
def Mean (ψ V : Config 17 → ℝ) (a : ℝ) : Prop := Integrable (fun x => V x * ψ x ^ 2) ∧ ∫ x, V x * ψ x ^ 2 = a
theorem Mean.of (t : Trial ψ) (h : Weight V) : Mean ψ V (∫ x, V x * ψ x ^ 2) := ⟨by fun_prop, rfl⟩
theorem Mean.const (t : Trial ψ) (c : ℝ) : Mean ψ (fun _ => c) (c * ∫ x, ψ x ^ 2) := ⟨by fun_prop, integral_const_mul ..⟩
theorem Mean.add (h : Mean ψ V a) (g : Mean ψ U b) : Mean ψ (fun x => V x + U x) (a + b) := by
  simp only [Mean, add_mul]; /-> ⊢ Integrable (fun x => V x * ψ x ^ 2 + U x * ψ x ^ 2) volume ∧ ∫ (x : Config 17), V x * ψ x ^ 2 + U x * ψ x ^ 2 = a + b -/ exact ⟨h.1.add g.1, by rw [integral_add h.1 g.1, h.2, g.2]⟩
theorem Mean.mul (c : ℝ) (h : Mean ψ V a) : Mean ψ (fun x => c * V x) (c * a) := by
  simp only [Mean, mul_assoc]; /-> ⊢ Integrable (fun x => c * (V x * ψ x ^ 2)) volume ∧ ∫ (x : Config 17), c * (V x * ψ x ^ 2) = c * a -/ exact ⟨h.1.const_mul c, by rw [integral_const_mul, h.2]⟩
theorem Mean.sum {ι : Type} (s : Finset ι) {V : ι → Config 17 → ℝ} {a : ι → ℝ} (h : ∀ i, Mean ψ (V i) (a i)) : Mean ψ (fun x => ∑ i ∈ s, V i x) (∑ i ∈ s, a i) := by
  simp only [Mean, sum_mul]; /-> ⊢ Integrable (fun x => ∑ i ∈ s, V i x * ψ x ^ 2) volume ∧ ∫ (x : Config 17), ∑ i ∈ s, V i x * ψ x ^ 2 = ∑ i ∈ s, a i -/ exact ⟨integrable_finsetSum _ fun i _ => (h i).1, (integral_finsetSum _ fun i _ => (h i).1).trans (sum_congr rfl fun i _ => (h i).2)⟩
theorem Mean.le (h : Mean ψ V a) (g : Mean ψ U b) (l : ∀ᵐ x, V x ≤ U x) : a ≤ b := by
  rw [← h.2, ← g.2]; /-> ⊢ ∫ (x : Config 17), V x * ψ x ^ 2 ≤ ∫ (x : Config 17), U x * ψ x ^ 2 -/ exact integral_mono_ae h.1 g.1 (l.mono fun x h => mul_le_mul_of_nonneg_right h (sq_nonneg _))
end Y
end
end

-- Module Low
def Low.Facts : Prop :=
  (((0 : ℝ) < (Numerics.«dkF»)) ∧ (((0 : ℕ) < (Numerics.«rn» (12 : ℕ))) ∧ ((Numerics.psd (Numerics.«dnmo») fun «m» «n» : ℕ => ((if («m» = «n») then (Numerics.«rc» (12 : ℕ) (0 : ℕ)) else (0 : ℝ)) - (∑ «i» ∈ Finset.range (Numerics.«dnJ»), ((Numerics.«dLm» «m» «i») * (∑ «j» ∈ … (the rest restates the numerics in Lean)
section
noncomputable section
set_option maxHeartbeats 300000
namespace Y
open QM Numerics QM.Fock Real QM.HermiteGaussian
open Finset hiding val
theorem Ha_nn (j) : 0 ≤ Ha j := ra_nn ..
theorem Ja_nn (j) : 0 ≤ Ja j := mul_nonneg two_pos.le (ra_nn ..)
def HV (lo n : ℕ) : Space → ℝ := fun x => ∑ j ∈ range n, Hc (lo + j) * gs (Ha (lo + j)) (HHX (lo + j)) x
@[fun_prop] theorem Hslow (lo n) : Slow (HV lo n) := Slow.sum _ fun _ _ => (slow_gs' (Ha_nn _) _).const_mul _
theorem Hpot_eq (lo n b k e c l d) : Hpot lo n b k e c l d = wp (HV lo n) (dprim b k e) (dprim c l d) :=
  pot_gen (c := fun j => Hc (lo + j)) (X := fun j => HHX (lo + j)) (T := fun s j => HTT s (lo + j)) (fun j => Ha_nn (lo + j)) (fun _ _ => rfl) n b k e c l d

def JV (lo n : ℕ) : Space → ℝ := fun x => ∑ j ∈ range n, Jc (lo + j) * gs (Ja (lo + j)) (JX (lo + j)) x
@[fun_prop] theorem Jslow (lo n) : Slow (JV lo n) := Slow.sum _ fun _ _ => (slow_gs' (Ja_nn _) _).const_mul _
theorem Jpot_eq (lo n b k e c l d) : Jpot lo n b k e c l d = wp (JV lo n) (dprim b k e) (dprim c l d) :=
  pot_gen (c := fun j => Jc (lo + j)) (X := fun j => JX (lo + j)) (T := fun s j => JTT s (lo + j)) (fun j => Ja_nn (lo + j)) (fun _ _ => rfl) n b k e c l d

variable {f g u : Space → ℝ} {ψ : Config 17 → ℝ}
def gz (j : ℕ) : Space → ℝ := gs (ra 12 0) (dzz j)
theorem sgz (j) : Slow (gz j) := slow_gs' (ra_nn ..) _
def Xm (m : ℕ) : Space → ℝ := cb dnJ (dLm m) gz
theorem sXm (m) : Slow (Xm m) := by unfold Xm cb; /-> ⊢ Slow fun x => ∑ i ∈ range dnJ, dLm m i * gz i x -/ exact Slow.sum _ fun j _ => (sgz j).const_mul _
theorem gauss_bd {n} (c a r : ℕ → ℝ) (ha : ∀ i, 0 ≤ a i) : |∑ i ∈ range n, c i * exp (-a i * r i ^ 2)| ≤ ∑ i ∈ range n, |c i| :=
  (abs_sum_le_sum_abs _ _).trans (sum_le_sum fun i _ => by
    --> ⊢ |c i * rexp (-a i * r i ^ 2)| ≤ |c i|
    rw [abs_mul, abs_exp]; /-> ⊢ |c i| * rexp (-a i * r i ^ 2) ≤ |c i| -/ exact mul_le_of_le_one_right (abs_nonneg _) (exp_le_one_iff.2 (by nlinarith [ha i, sq_nonneg (r i)])))
theorem Xm_bd (m x) : |Xm m x| ≤ ∑ j ∈ range dnJ, |dLm m j| := gauss_bd _ (fun _ => ra 12 0) (fun j => ‖x - pt (dzz j)‖) fun _ => ra_nn ..
def chi (p : ℕ) : Space → ℝ := cb dnmo (fun _ => 1) fun m => cb WM (Am m p) fun q x => Xm m x * Worb q x
theorem rX (m q) : Rapid fun x => Xm m x * Worb q x := (WrO q).slow_mul (sXm m)
theorem rchi (p) : Rapid (chi p) := rapid_cb fun m => rapid_cb (rX m)
theorem chi_ip (p) (hu : Rapid u) : ip (chi p) u = ∑ j ∈ range dnJ, ∑ c ∈ range 2, ∑ l ∈ range (dWn c), UU p j c l * wp (gz j) (prim c l) u := by
  have e (m q) : ip (fun x => Xm m x * Worb q x) u = ∑ j ∈ range dnJ, dLm m j * wp (gz j) (Worb q) u := by
    simp only [wp]; rw [← ip_cb (fun j => (WrO q).slow_mul (sgz j)) hu]; congr 1; ext x; /-> x : Space  ⊢ Xm m x * Worb q x = cb dnJ (dLm m) (fun j x => gz j x * Worb q x) x -/ simp only [Xm, cb, sum_mul, mul_assoc]
  have o (j q) : wp (gz j) (Worb q) u = ∑ c ∈ range 2, ∑ l ∈ range (dWn c), Cb c q l * wp (gz j) (prim c l) u := by
    rw [sum_eq_single_of_mem (dWpar q % 2) (mem_range.2 (m2 _)) (fun b _ h => by simp [Cb, h.symm]), wp_comm, wp, Worb_eq, ip_cb' (rapid_prim _) (hu.slow_mul (sgz j))]
    --> ⊢ ∑ i ∈ range (dWn (dWpar q % 2)), WC q i * ip (fun x => gz j x * u x) (prim (dWpar q % 2) i) = ∑ l ∈ range (dWn (dWpar q % 2)), Cb (dWpar q % 2) q l * wp (gz j) (prim (dWpar q % 2) l) u
    exact sum_congr rfl fun l hl => by rw [Cb, if_pos ⟨rfl, mem_range.1 hl⟩, wp_comm]; /-> l : ℕ;  hl : l ∈ range (dWn (dWpar q % 2))  ⊢ WC q l * ip (fun x => gz j x * u x) (prim (dWpar q % 2) l) = WC q l * wp (gz j) u (prim (dWpar q % 2) l) -/ rfl
  rw [chi, ip_cb (fun m => rapid_cb (rX m)) hu]; simp only [ip_cb (rX _) hu, e, one_mul]
  --> ⊢ ∑ x ∈ range dnmo, ∑ x_1 ∈ range WM, Am x p x_1 * ∑ j ∈ range dnJ, dLm x j * wp (gz j) (Worb x_1) u = …
  trans ∑ j ∈ range dnJ, ∑ q ∈ range WM, UA0 p j q * wp (gz j) (Worb q) u
  --> ⊢ … = ∑ j ∈ range dnJ, ∑ q ∈ range WM, UA0 p j q * wp (gz j) (Worb q) u
  · simp only [UA0, mul_sum, sum_mul, sum_comm (s := range WM) (t := range dnJ), sum_comm (s := range dnmo) (t := range dnJ), sum_comm (s := range dnmo) (t := range WM)]; /-> ⊢ ∑ x ∈ range dnJ, ∑ y ∈ range WM, ∑ x_1 ∈ range dnmo, Am x_1 p y * (dLm x_1 x * wp (gz x) (Worb y) u) = ∑ x ∈ range dnJ, ∑ q ∈ range WM, ∑ i ∈ range dnmo, dLm i x * Am i p q * wp (gz x) (Worb q) u -/ sring
  --> ⊢ ∑ j ∈ range dnJ, ∑ q ∈ range WM, UA0 p j q * wp (gz j) (Worb q) u = …
  refine sum_congr rfl fun j _ => ?_
  --> j : ℕ;  x✝ : j ∈ range dnJ
  --> ⊢ ∑ q ∈ range WM, UA0 p j q * wp (gz j) (Worb q) u = ∑ c ∈ range 2, ∑ l ∈ range (dWn c), UU p j c l * wp (gz j) (prim c l) u
  simp only [o, mul_sum (range 2)]; rw [sum_comm]; /-> ⊢ ∑ y ∈ range 2, ∑ x ∈ range WM, UA0 p j x * ∑ l ∈ range (dWn y), Cb y x l * wp (gz j) (prim y l) u = … -/ exact sum_congr rfl fun c _ => (mv_dot (Cb c) _).symm
theorem chi_le (O : One.Facts) (T : Two.Facts) (L : Low.Facts) (hu : Rapid u) : ∑ p ∈ range WM, ip (chi p) u * ip (Worb p) u ≤ dkF * ip u u +
    ∑ b ∈ range 2, quad (dng b) (fun k l => ∑ p ∈ range WM, Cb b p k * NF0 b l p) fun k => ip (prim b k) u := by
  let t p := cb (dng (dWpar p % 2)) (dTq p) (prim (dWpar p % 2))
  have rt (p) : Rapid (t p) := rapid_cb (rapid_prim _)
  have ti (p) {g} (hg : Rapid g) : ∑ b ∈ range 2, ∑ k ∈ range (dng b), Tq p b k * ip (prim b k) g = ip (t p) g := by
    rw [sum_eq_single_of_mem (dWpar p % 2) (mem_range.2 (m2 _)) (fun b _ h => by simp [Tq, h.symm]), ip_cb (rapid_prim _) hg]; /-> ⊢ ∑ k ∈ range (dng (dWpar p % 2)), Tq p (dWpar p % 2) k * ip (prim (dWpar p % 2) k) g = ∑ i ∈ range (dng (dWpar p % 2)), dTq p i * ip (prim (dWpar p % 2) i) g -/ simp only [Tq, if_true]
  let y p := ip (Worb p) u
  have q := quad_le L.2.1 y
  --> q : quad WM (fun i j => ∑ j_1 ∈ range dnJ, ∑ c ∈ range 2, ∑ l ∈ range (dWn c), UU i j_1 c l * JU j j_1 c l + ∑ b ∈ range 2, ∑ k ∈ range (dng b), Tq i b k * HU j b k) y ≤ quad WM (fun i j => 4 * dkF * Rb i j) y
  rw [quad_congr (B := fun p q => ip (chi p) (chi q) + (ip (t p) (t q) - 2 * ip (t p) (chi q))) fun p _ q _ => by
    --> p : ℕ;  x✝¹ : p < WM;  q : ℕ;  x✝ : q < WM
    --> ⊢ ∑ j ∈ range dnJ, ∑ c ∈ range 2, ∑ l ∈ range (dWn c), UU p j c l * JU q j c l + ∑ b ∈ range 2, ∑ k ∈ range (dng b), Tq p b k * HU q b k = ip (chi p) (chi q) + (ip (t p) (t q) - 2 * ip (t p) (chi q))
    congr 1
    --> ⊢ ∑ j ∈ range dnJ, ∑ c ∈ range 2, ∑ l ∈ range (dWn c), UU p j c l * JU q j c l = ip (chi p) (chi q)
    · rw [chi_ip p (rchi q)]; refine sum_congr rfl fun i _ => sum_congr rfl fun b _ => sum_congr rfl fun k hk => congrArg _ ?_
      --> i : ℕ;  x✝¹ : i ∈ range dnJ;  b : ℕ;  x✝ : b ∈ range 2;  k : ℕ;  hk : k ∈ range (dWn b)
      --> ⊢ JU q i b k = wp (gz i) (prim b k) (chi q)
      rw [wp, ip_comm, chi_ip q ((rapid_prim ..).slow_mul (sgz i))]; refine sum_congr rfl fun j hj => sum_congr rfl fun c _ => sum_congr rfl fun l hl => congrArg _ ?_
      --> j : ℕ;  hj : j ∈ range dnJ;  c : ℕ;  x✝ : c ∈ range 2;  l : ℕ;  hl : l ∈ range (dWn c)
      --> ⊢ JJ i b k j c l = wp (gz j) (prim c l) fun x => gz i x * prim b k x
      rw [mem_range] at hj hk hl; rw [JJ, if_pos ⟨hk, hl⟩, Jpot_eq]; simp only [wp, ip]; congr 1; ext x
      --> hk : k < dWn b;  hj : j < dnJ;  hl : l < dWn c;  x : Space
      --> ⊢ JV (dnJ * i + j) 1 x * dprim b k 3 x * dprim c l 3 x = gz j x * prim c l x * (gz i x * prim b k x)
      have : JV (dnJ * i + j) 1 x = gz i x * gz j x := by
        simp only [JV, sum_range_one, add_zero]
        --> ⊢ Jc (dnJ * i + j) * gs (Ja (dnJ * i + j)) (JX (dnJ * i + j)) x = gz i x * gz j x
        simp only [gz, gs, Jc, Ja, JX, kz, ← exp_add, EuclideanSpace.real_norm_sq_eq, sum_range, mul_sum, ← sum_add_distrib, PiLp.sub_apply, pt_apply,
          Nat.mul_add_div (show 0 < dnJ by omega), Nat.div_eq_of_lt hj, Nat.mul_add_mod, Nat.mod_eq_of_lt hj, add_zero]
        --> ⊢ rexp (∑ x_1, (-(ra 12 0 / 2) * (dzz i ↑x_1 - dzz j ↑x_1) ^ 2 + -(2 * ra 12 0) * (x.ofLp x_1 - (dzz i ↑x_1 + dzz j ↑x_1) / 2) ^ 2)) = rexp (∑ x_1, (-ra 12 0 * (x.ofLp x_1 - dzz i ↑x_1) ^ 2 + -ra 12 0 * (x.ofLp x_1 - dzz j ↑x_1) ^ 2))
        congr 1; /-> ⊢ ∑ x_1, … = ∑ x_1, … -/ sring
      simp only [this, prim]; /-> ⊢ gz i x * gz j x * dprim b k 3 x * dprim c l 3 x = gz j x * dprim c l 3 x * (gz i x * dprim b k 3 x) -/ ring
    --> ⊢ ∑ b ∈ range 2, ∑ k ∈ range (dng b), Tq p b k * HU q b k = ip (t p) (t q) - 2 * ip (t p) (chi q)
    · rw [← ti p (rt q), ← ti p (rchi q)]; simp only [mul_sum, ← sum_sub_distrib]; refine sum_congr rfl fun b hb => sum_congr rfl fun k hk => ?_
      --> b : ℕ;  hb : b ∈ range 2;  k : ℕ;  hk : k ∈ range (dng b)
      --> ⊢ Tq p b k * HU q b k = Tq p b k * ip (prim b k) (t q) - 2 * (Tq p b k * ip (prim b k) (chi q))
      rw [mem_range] at hb hk; have l := (O.2.2.2.1 b hb).1
      --> hb : b < 2;  hk : k < dng b;  l : dng b ≤ dnb b
      have a : ∑ l ∈ range (dng b), Tq q b l * MM b 0 k l = ip (prim b k) (t q) := by
        unfold Tq; split_ifs with h
        --> h : dWpar q % 2 = b  ⊢ ∑ x ∈ range (dng b), dTq q x * MM b 0 k x = ip (prim b k) (t q)
        · rw [ip_cb' (rapid_prim _) (rapid_prim ..), h]; /-> ⊢ ∑ x ∈ range (dng b), dTq q x * MM b 0 k x = ∑ i ∈ range (dng b), dTq q i * ip (prim b k) (prim b i) -/ exact sum_congr rfl fun m hm => by rw [(MM_eq (hk.trans_le l) ((mem_range.1 hm).trans_le l)).1]
        --> h : ¬dWpar q % 2 = b  ⊢ ∑ x ∈ range (dng b), 0 * MM b 0 k x = ip (prim b k) (t q)
        · rw [ip_par (parg O hb hk) (par_cb fun _ h => parg O (m2 _) h) (by omega)]; /-> ⊢ ∑ x ∈ range (dng b), 0 * MM b 0 k x = 0 -/ simp
      have c : ∑ j ∈ range dnJ, ∑ c ∈ range 2, ∑ l ∈ range (dWn c), UU q j c l * JH b k j c l = ip (prim b k) (chi q) := by
        rw [ip_comm, chi_ip q (rapid_prim ..)]; refine sum_congr rfl fun j _ => sum_congr rfl fun c _ => sum_congr rfl fun l hl => ?_
        --> j : ℕ;  x✝¹ : j ∈ range dnJ;  c : ℕ;  x✝ : c ∈ range 2;  l : ℕ;  hl : l ∈ range (dWn c)
        --> ⊢ UU q j c l * JH b k j c l = UU q j c l * wp (gz j) (prim c l) (prim b k)
        rw [JH, if_pos ⟨hk, mem_range.1 hl⟩, Hpot_eq]; congr 2; ext x; simp only [HV, sum_range_one, Hc, one_mul]; /-> x : Space  ⊢ gs (Ha (j + 0)) (HHX (j + 0)) x = gz j x -/ rfl
      rw [HU, a, c]; ring, quad_add, quad_sub, quad_mul, quad_mul] at q
  --> q : quad WM (fun p q => ip (chi p) (chi q)) y + (quad WM (fun p q => ip (t p) (t q)) y - 2 * quad WM (fun p q => ip (t p) (chi q)) y) ≤ 4 * dkF * quad WM Rb y
  simp only [quad_bl, ← ip_cbcb rchi rchi, ← ip_cbcb rt rt, ← ip_cbcb rt rchi] at q
  --> q : ip (cb WM y chi) (cb WM y chi) + (ip (cb WM y t) (cb WM y t) - 2 * ip (cb WM y t) (cb WM y chi)) ≤ 4 * dkF * bl WM WM Rb y y
  have r1 := rapid_cb (n := WM) (c := y) rchi; have r2 := rapid_cb (n := WM) (c := y) rt; have k := L.1.1
  --> r1 : Rapid (cb WM y chi);  r2 : Rapid (cb WM y t);  k : 0 < dkF
  have h := two_ip (r1.sub r2) hu (t := 2 * dkF) (by positivity)
  --> h : 2 * ip (fun x => cb WM y chi x - cb WM y t x) u ≤ (ip (fun x => cb WM y chi x - cb WM y t x) fun x => cb WM y chi x - cb WM y t x) / (2 * dkF) + 2 * dkF * ip u u
  rw [ip_sub r1 r2 hu, ip_sub r1 r2 (r1.sub r2), ip_sub' r1 r2 r1, ip_sub' r1 r2 r2, ip_comm (cb _ y chi) (cb _ y t), ← sub_le_iff_le_add] at h
  --> h : 2 * (ip (cb WM y chi) u - ip (cb WM y t) u) - 2 * dkF * ip u u ≤ (ip (cb WM y chi) (cb WM y chi) - ip (cb WM y t) (cb WM y chi) - (ip (cb WM y t) (cb WM y chi) - ip (cb WM y t) (cb WM y t))) / (2 * dkF)
  replace h := h.trans (c := 2 * bl WM WM Rb y y) (by rw [div_le_iff₀ (by positivity)]; /-> ⊢ ip (cb WM y chi) (cb WM y chi) - ip (cb WM y t) (cb WM y chi) - (ip (cb WM y t) (cb WM y chi) - ip (cb WM y t) (cb WM y t)) ≤ 2 * bl WM WM Rb y y * (2 * dkF) -/ linarith)
  --> h : 2 * (ip (cb WM y chi) u - ip (cb WM y t) u) - 2 * dkF * ip u u ≤ 2 * bl WM WM Rb y y
  rw [ip_cb rchi hu, ip_cb rt hu] at h
  --> h : 2 * (∑ i ∈ range WM, y i * ip (chi i) u - ∑ i ∈ range WM, y i * ip (t i) u) - 2 * dkF * ip u u ≤ 2 * bl WM WM Rb y y
  suffices (∑ b ∈ range 2, quad (dng b) (fun k l => ∑ p ∈ range WM, Cb b p k * NF0 b l p) fun k => ip (prim b k) u) = ∑ p ∈ range WM, y p * ip (t p) u + bl WM WM Rb y y by
    --> this : (∑ b ∈ range 2, quad (dng b) (fun k l => ∑ p ∈ range WM, Cb b p k * NF0 b l p) fun k => ip (prim b k) u) = ∑ p ∈ range WM, y p * ip (t p) u + bl WM WM Rb y y
    rw [this, sum_congr rfl fun p _ => mul_comm (ip (chi p) u) (y p)]; /-> ⊢ ∑ p ∈ range WM, y p * ip (chi p) u ≤ dkF * ip u u + (∑ p ∈ range WM, y p * ip (t p) u + bl WM WM Rb y y) -/ linarith
  have cy (b) (hb : b < 2) (p) : ∑ k ∈ range (dng b), Cb b p k * ip (prim b k) u = if dWpar p % 2 = b then y p else 0 := by
    rw [← ip_cb (rapid_prim b) hu, Cb_eq T hb]; split_ifs; rfl; /-> h✝ : ¬dWpar p % 2 = b  ⊢ ip (cb 0 0 (prim 0)) u = 0 -/ simp [ip, cb]
  simp only [quad_sum, quad_outer]; rw [sum_comm, bl, ← sum_add_distrib]; refine sum_congr rfl fun p _ => ?_
  --> p : ℕ;  x✝ : p ∈ range WM
  --> ⊢ ∑ x ∈ range 2, (∑ i ∈ range (dng x), Cb x p i * ip (prim x i) u) * ∑ i ∈ range (dng x), NF0 x i p * ip (prim x i) u = y p * ip (t p) u + y p * ∑ j ∈ range WM, y j * Rb p j
  rw [sum_eq_single_of_mem (dWpar p % 2) (mem_range.2 (m2 _)) (fun b hb h => by rw [cy b (mem_range.1 hb), if_neg h.symm, zero_mul]), cy _ (m2 _), if_pos rfl, ← mul_add, ip_cb (rapid_prim _) hu]
  --> ⊢ y p * ∑ i ∈ range (dng (dWpar p % 2)), NF0 (dWpar p % 2) i p * ip (prim (dWpar p % 2) i) u = y p * (∑ i ∈ range (dng (dWpar p % 2)), dTq p i * ip (prim (dWpar p % 2) i) u + ∑ j ∈ range WM, y j * Rb p j)
  simp only [NF0, add_mul, sum_add_distrib, Tq, if_true, sum_mul]; congr 2; rw [sum_comm]; refine sum_congr rfl fun q _ => ?_
  --> q : ℕ;  x✝ : q ∈ range WM
  --> ⊢ ∑ x ∈ range (dng (dWpar p % 2)), Cb (dWpar p % 2) q x * dRb p q * ip (prim (dWpar p % 2) x) u = y q * Rb p q
  simp only [mul_right_comm _ (dRb p q), ← sum_mul, cy _ (m2 _), Rb, eq_comm (a := dWpar q % 2)]; /-> ⊢ (if dWpar p % 2 = dWpar q % 2 then y q else 0) * dRb p q = y q * if dWpar p % 2 = dWpar q % 2 then dRb p q else 0 -/ split_ifs <;> simp
theorem fisher (O : One.Facts) (S : Sdp.Facts) (T : Two.Facts) (hP : Pauli 9 ψ) (hψ : Test ψ) {m} (hm : m < dnmo) (x0 : ℝ) :
    0 ≤ (∫ x, (∑ i, Xm m (x i) - x0) ^ 2 * ψ x ^ 2) + 2 * tr WM (Am m) (fun p q => gam (embed 9 ψ) (fun x => Xm m x * Worb q x) (Worb p)) +
      S4 fun p q r s => Am m p q * Am m r s * (SpinOrbitals.δ q s * gam (embed 9 ψ) (Worb p) (Worb r) + Gam (embed 9 ψ) (Worb p) (Worb s) (Worb q) (Worb r)) := by
  have me := (sXm m).measurable; have bd := Xm_bd m; have r := hψ.rapid
  --> me : Measurable (Xm m);  bd : ∀ (x : Space), |Xm m x| ≤ ∑ j ∈ range dnJ, |dLm m j|;  r : Rapid ψ
  let N s := number s (Xm m)
  have e1 : inner ℝ (N 0 (embed 9 ψ) + N 1 (embed 9 ψ) - x0 • embed 9 ψ) (N 0 (embed 9 ψ) + N 1 (embed 9 ψ) - x0 • embed 9 ψ) = ∫ x, (∑ i, Xm m (x i) - x0) ^ 2 * ψ x ^ 2 := by
    obtain ⟨v, hv⟩ : ∃ v : ℕ → Config 17 → ℝ, ∀ s x, ∑ i with spin 9 i = s, Xm m (x i) = v s x := ⟨_, fun _ _ => rfl⟩
    have sv (s) : Slow (v s) := by rw [← funext (hv s)]; /-> ⊢ Slow fun x => ∑ i with spin 9 i = s, Xm m (x i) -/ exact Slow.sum _ fun i _ => (sXm m).comp (by fun_prop)
    have ne (s) {φ : Config 17 → ℝ} (h : Rapid φ) : N s (embed 9 φ) = embed 9 fun x => v s x * φ x := by simp only [← hv]; /-> ⊢ (N s) (embed 9 φ) = embed 9 fun x => (∑ i with spin 9 i = s, Xm m (x i)) * φ x -/ exact number_embed s h me bd
    have ni (s Φ Φ') : inner ℝ (N s Φ) Φ' = inner ℝ Φ (N s Φ') := inner_number s Φ Φ' me bd
    have s0 := sv 0; have s1 := sv 1
    --> s0 : Slow (v 0);  s1 : Slow (v 1)
    simp only [inner_sub_left, inner_add_left, real_inner_smul_left, ni]
    --> ⊢ inner ℝ (embed 9 ψ) ((N 0) …) + inner ℝ (embed 9 ψ) ((N 1) …) - x0 * inner ℝ (embed 9 ψ) ((N 0) (embed 9 ψ) + (N 1) (embed 9 ψ) - x0 • embed 9 ψ) = …
    simp (disch := fun_prop) only [map_add, map_sub, map_smul, inner_add_right, inner_sub_right, real_inner_smul_right, ne, inner_embed hP r]
    simp (disch := fun_prop) only [← integral_const_mul, ← integral_add, ← integral_sub]
    --> ⊢ ∫ (a : Config 17), ψ a * (v 0 a * (v 0 a * ψ a)) + ψ a * (v 0 a * (v 1 a * ψ a)) - x0 * (ψ a * (v 0 a * ψ a)) + (ψ a * (v 1 a * (v 0 a * ψ a)) + ψ a * (v 1 a * (v 1 a * ψ a)) - x0 * (ψ a * (v 1 a * ψ a))) - x0 * (ψ a * (v 0 a * ψ a) + ψ a * (v 1 a * ψ a) - x0 * (ψ a * ψ a)) = …
    congr 1; ext x; rw [sum_by_spin 9]; simp only [hv, sum_range_succ, sum_range_zero]; /-> x : Config 17  ⊢ ψ x * (v 0 x * (v 0 x * ψ x)) + ψ x * (v 0 x * (v 1 x * ψ x)) - x0 * (ψ x * (v 0 x * ψ x)) + (ψ x * (v 1 x * (v 0 x * ψ x)) + ψ x * (v 1 x * (v 1 x * ψ x)) - x0 * (ψ x * (v 1 x * ψ x))) - x0 * (ψ x * (v 0 x * ψ x) + ψ x * (v 1 x * ψ x) - x0 * (ψ x * ψ x)) = (0 + v 0 x + v 1 x - x0) ^ 2 * ψ x ^ 2 -/ ring
  rw [← e1]; clear e1; generalize embed 9 ψ = Ψ
  --> Ψ : Fock
  --> ⊢ 0 ≤ (inner ℝ ((N 0) Ψ + (N 1) Ψ - x0 • Ψ) ((N 0) Ψ + (N 1) Ψ - x0 • Ψ) + 2 * tr WM (Am m) fun p q => gam Ψ (fun x => Xm m x * Worb q x) (Worb p)) + S4 fun p q r s => Am m p q * Am m r s * (SpinOrbitals.δ q s * gam Ψ (Worb p) (Worb r) + Gam Ψ (Worb p) (Worb s) (Worb q) (Worb r))
  let E (f g : Fn) (Φ : Fock) := create 0 g (destroy 0 f Φ) + create 1 g (destroy 1 f Φ)
  have h := amgm (N 0 Ψ + N 1 Ψ - x0 • Ψ) (∑ p ∈ range WM, ∑ q ∈ range WM, Am m p q • E (Worb p) (Worb q) Ψ)
  --> h : 0 ≤ inner ℝ ((N 0) Ψ + (N 1) Ψ - x0 • Ψ) ((N 0) Ψ + (N 1) Ψ - x0 • Ψ) + 2 * inner ℝ ((N 0) Ψ + (N 1) Ψ - x0 • Ψ) (∑ p ∈ range WM, ∑ q ∈ range WM, Am m p q • E (Worb p) (Worb q) Ψ) + inner ℝ (∑ p ∈ range WM, ∑ q ∈ range WM, Am m p q • E (Worb p) (Worb q) Ψ) (∑ p ∈ range WM, ∑ q ∈ range WM, Am m p q • E (Worb p) (Worb q) Ψ)
  refine h.trans (add_le_add (add_le_add le_rfl (le_of_eq (congrArg _ ?_))) ?_)
  --> ⊢ inner ℝ ((N 0) Ψ + (N 1) Ψ - x0 • Ψ) (∑ p ∈ range WM, ∑ q ∈ range WM, Am m p q • E (Worb p) (Worb q) Ψ) = …
  · have anti (F : ℕ → ℕ → ℝ) : 2 * tr WM (Am m) F = tr WM (Am m) fun p q => F p q - F q p := by
      simp only [tr, mul_sub, sum_sub_distrib]; rw [sum_comm (f := fun p q => Am m p q * F q p), two_mul, sub_eq_add_neg]; congr 1
      --> ⊢ ∑ i ∈ range WM, ∑ j ∈ range WM, Am m i j * F i j = -∑ y ∈ range WM, ∑ x ∈ range WM, Am m x y * F y x
      simp only [← sum_neg_distrib]; /-> ⊢ ∑ i ∈ range WM, ∑ j ∈ range WM, Am m i j * F i j = ∑ x ∈ range WM, ∑ x_1 ∈ range WM, -(Am m x_1 x * F x x_1) -/ exact sum_congr rfl fun p hp => sum_congr rfl fun q hq => by rw [(S.2.2.2.1 m hm).2 p (mem_range.1 hp) q (mem_range.1 hq), neg_mul]
    simp only [inner_sum, real_inner_smul_right]; refine mul_left_cancel₀ two_ne_zero ((anti _).trans (Eq.trans ?_ (anti _).symm))
    --> ⊢ (tr WM (Am m) fun p q => inner ℝ ((N 0) Ψ + (N 1) Ψ - x0 • Ψ) (E (Worb p) (Worb q) Ψ) - inner ℝ ((N 0) Ψ + (N 1) Ψ - x0 • Ψ) (E (Worb q) (Worb p) Ψ)) = tr WM (Am m) fun p q => … - gam Ψ (fun x => Xm m x * Worb p x) (Worb q)
    congr 1; funext p q
    --> p q : ℕ
    --> ⊢ inner ℝ ((N 0) Ψ + (N 1) Ψ - x0 • Ψ) (E (Worb p) (Worb q) Ψ) - inner ℝ ((N 0) Ψ + (N 1) Ψ - x0 • Ψ) (E (Worb q) (Worb p) Ψ) = gam Ψ (fun x => Xm m x * Worb q x) (Worb p) - gam Ψ (fun x => Xm m x * Worb p x) (Worb q)
    have c (s t p q) : inner ℝ (N s Ψ) (create t (Worb q) (destroy t (Worb p) Ψ)) = inner ℝ (N s (destroy t (Worb q) Ψ)) (destroy t (Worb p) Ψ) +
        if t = s then inner ℝ (destroy t (fun x => Xm m x * Worb q x) Ψ) (destroy t (Worb p) Ψ) else 0 := by
      rw [← inner_destroy, number_destroy s t Ψ (WrO q) me bd, inner_sub_left]; /-> ⊢ inner ℝ ((destroy t (Worb q)) ((N s) Ψ)) ((destroy t (Worb p)) Ψ) = inner ℝ ((destroy t (Worb q)) ((number s (Xm m)) Ψ)) ((destroy t (Worb p)) Ψ) - inner ℝ (if t = s then (destroy t fun y => Xm m y * Worb q y) Ψ else 0) ((destroy t (Worb p)) Ψ) + … -/ split_ifs <;> simp [N]
    have d (s t) : inner ℝ (N s (destroy t (Worb q) Ψ)) (destroy t (Worb p) Ψ) = inner ℝ (N s (destroy t (Worb p) Ψ)) (destroy t (Worb q) Ψ) :=
      (inner_number s _ _ me bd).trans (real_inner_comm ..)
    have z (t) : inner ℝ Ψ (create t (Worb q) (destroy t (Worb p) Ψ)) = inner ℝ Ψ (create t (Worb p) (destroy t (Worb q) Ψ)) := by
      rw [← inner_destroy, ← inner_destroy, real_inner_comm]
    simp only [E, inner_sub_left, inner_add_left, inner_add_right, real_inner_smul_left, c, gam, sum_range_succ, sum_range_zero, if_true, one_ne_zero, zero_ne_one, if_false, d, z]; ring
  --> ⊢ inner ℝ (∑ p ∈ range WM, ∑ q ∈ range WM, Am m p q • E (Worb p) (Worb q) Ψ) (∑ p ∈ range WM, ∑ q ∈ range WM, Am m p q • E (Worb p) (Worb q) Ψ) ≤ …
  have ee (p q r s) : inner ℝ (E (Worb p) (Worb q) Ψ) (E (Worb r) (Worb s) Ψ) = OV q s * gam Ψ (Worb p) (Worb r) + Gam Ψ (Worb p) (Worb s) (Worb q) (Worb r) := by
    simp only [Gam, in2, Y2_swap (f := Worb q) (g := Worb r)]
    --> ⊢ … = OV q s * gam Ψ (Worb p) (Worb r) + ∑ x ∈ range 2, ∑ x_1 ∈ range 2, inner ℝ (Y2 Ψ (Worb p) (Worb s) x x_1) (-Y2 Ψ (Worb r) (Worb q) x_1 x)
    simp only [E, inner_add_left, inner_add_right, in_cc (WrO _) (WrO _), OV_eq O T, gam, Y2, sum_range_succ, sum_range_zero, if_true, one_ne_zero, zero_ne_one, if_false, inner_neg_right]; ring
  have ps : psd WM fun q s => SpinOrbitals.δ q s - OV q s := fun x => by
    --> x : ℕ → ℝ
    simpa [SpinOrbitals.δ] using psd_reindex T.2.2.2.1.2 (range WM) (2 * ·) (by simp) x
  have p := sum_nonneg (s := range 2) fun t _ => Fock.sum_inner_nonneg ps fun q => destroy t (cb WM (Am m · q) Worb) Ψ
  --> p : 0 ≤ ∑ i ∈ range 2, ∑ i_1 ∈ range WM, ∑ j ∈ range WM, (SpinOrbitals.δ i_1 j - OV i_1 j) * inner ℝ ((destroy i (cb WM (fun x => Am m x i_1) Worb)) Ψ) ((destroy i (cb WM (fun x => Am m x j) Worb)) Ψ)
  simp only [sum_comm (s := range 2) (t := range WM), ← mul_sum] at p
  --> p : 0 ≤ ∑ x ∈ range WM, ∑ x_1 ∈ range WM, (SpinOrbitals.δ x x_1 - OV x x_1) * ∑ i ∈ range 2, inner ℝ ((destroy i (cb WM (fun x_2 => Am m x_2 x) Worb)) Ψ) ((destroy i (cb WM (fun x => Am m x x_1) Worb)) Ψ)
  change 0 ≤ tr WM _ fun q s => gam Ψ _ _ at p
  --> p : 0 ≤ tr WM (fun i j => SpinOrbitals.δ i j - OV i j) fun q s => gam Ψ (cb WM (fun x => Am m x q) Worb) (cb WM (fun x => Am m x s) Worb)
  simp only [gam_cbcb WrO, tr, bl, mul_sum] at p
  --> p : 0 ≤ ∑ x ∈ range WM, ∑ x_1 ∈ range WM, ∑ x_2 ∈ range WM, ∑ i ∈ range WM, (SpinOrbitals.δ x x_1 - OV x x_1) * (Am m x_2 x * (Am m i x_1 * gam Ψ (Worb x_2) (Worb i)))
  change 0 ≤ S4 _ at p; rw [S4_a, S4, sum_comm] at p; change 0 ≤ S4 _ at p; rw [S4_b] at p
  --> p : 0 ≤ S4 fun p q r s => (SpinOrbitals.δ q s - OV q s) * (Am m p q * (Am m r s * gam Ψ (Worb p) (Worb r)))
  simp only [sum_inner, real_inner_smul_left]; simp only [inner_sum, real_inner_smul_right, ee]
  --> ⊢ ∑ x ∈ range WM, ∑ x_1 ∈ range WM, Am m x x_1 * ∑ x_2 ∈ range WM, ∑ x_3 ∈ range WM, Am m x_2 x_3 * (OV x_1 x_3 * gam Ψ (Worb x) (Worb x_2) + Gam Ψ (Worb x) (Worb x_3) (Worb x_1) (Worb x_2)) ≤ …
  refine sub_nonneg.1 (p.trans_eq ?_); simp only [S4, mul_sum, ← sum_sub_distrib]; sring
theorem gg {p q : ℝ} (hp : 0 < p) (hq : 0 ≤ q) (P C : Space) :
    ∫ x, exp (-p * ‖x - P‖ ^ 2) * exp (-q * ‖x - C‖ ^ 2) = √(π / (p + q)) ^ 3 * exp (-(p * q / (p + q)) * ‖P - C‖ ^ 2) := by
  have := hermiteGauss_gaussian (l := 0) (P := P) (C := C) hp hq
  --> this : ∫ (x : Space), rexp (-q * ‖x - C‖ ^ 2) * hermiteGauss p 0 (P - x) = √(π / (p + q)) ^ 3 * hermiteGauss (p * q / (p + q)) 0 (P - C)
  simp only [hermiteGauss_zero] at this; rw [← this]; congr 1; ext x; /-> this : ∫ (x : Space), rexp (-q * ‖x - C‖ ^ 2) * rexp (-p * ‖P - x‖ ^ 2) = √(π / (p + q)) ^ 3 * rexp (-(p * q / (p + q)) * ‖P - C‖ ^ 2);  x : Space  ⊢ rexp (-p * ‖x - P‖ ^ 2) * rexp (-q * ‖x - C‖ ^ 2) = rexp (-q * ‖x - C‖ ^ 2) * rexp (-p * ‖P - x‖ ^ 2) -/ rw [norm_sub_rev x P, mul_comm]
def sig : Space → ℝ := cb 8 (fun z => dqc (cz z)) fun z => gs (qa (cz z)) (XX (z / 2))
def vref : Space → ℝ := fun x => ∑ z ∈ range 8, RV (16 + cz z) (z / 2) x
@[fun_prop] theorem svref : Slow vref := Slow.sum _ fun _ _ => slow_RV ..
theorem rcl (z) : Rapid (gs (qa (cz z)) (XX (z / 2))) := (Trial.gaussian (Proper.id.sub_const _) (qa_pos _)).rapid
theorem sig_int (hg : Slow g) : ∫ x, sig x * g x = ∑ z ∈ range 8, dqc (cz z) * ∫ x, gs (qa (cz z)) (XX (z / 2)) x * g x := by
  simp only [sig, cb, sum_mul, mul_assoc]; rw [integral_finsetSum _ fun z _ => ((rcl z).mul_slow hg).integrable.const_mul _]; /-> ⊢ ∑ i ∈ range 8, ∫ (a : Space), dqc (cz i) * (gs (qa (cz i)) (XX (i / 2)) a * g a) = … -/ simp only [integral_const_mul]
theorem cl_Rf (z s) (C : Space) : ∫ x, gs (qa (cz z)) (XX (z / 2)) x * Rf s ‖x - C‖ = ∑ i ∈ range (rn s),
    rc s i * (√(π / (qa (cz z) + ra s i)) ^ 3 * exp (-(qa (cz z) * ra s i / (qa (cz z) + ra s i)) * ‖pt (XX (z / 2)) - C‖ ^ 2)) := by
  simp only [Rf, mul_sum, mul_left_comm _ (rc s _)]
  --> ⊢ ∫ (x : Space), ∑ x_1 ∈ range (rn s), rc s x_1 * (gs (qa (cz z)) (XX (z / 2)) x * rexp (-ra s x_1 * ‖x - C‖ ^ 2)) = …
  rw [integral_finsetSum _ fun i _ => ((rcl z).mul_slow (Tempered.gaussian (A := fun x => x - C) (by fun_prop) (ra_nn s i)).slow).integrable.const_mul _]
  --> ⊢ ∑ i ∈ range (rn s), ∫ (a : Space), rc s i * (gs (qa (cz z)) (XX (z / 2)) a * rexp (-ra s i * ‖a - C‖ ^ 2)) = …
  simp only [integral_const_mul, gs, gg (qa_pos _) (ra_nn ..)]
theorem onsager (R : Rad.Facts) (L : Low.Facts) : ∃ x0 : ℕ → ℝ, ∀ x : Config 17, ∑ i, vref (x i) - 17 * K0 / 2 - qq / 2 +
    (∑ m ∈ range dnmo, (∑ i, Xm m (x i) - x0 m) ^ 2) / 2 ≤ ∑ i, ∑ j ∈ Iio i, Rf 12 ‖x i - x j‖ := by
  have rs : Rapid sig := rapid_cb rcl
  have c0 := L.1.2.2.2
  --> c0 : 0 < rc 12 0
  have p0 : PosKernel fun x y : Space => rc 12 0 * exp (-ra 12 0 * ‖x - y‖ ^ 2) - ∑ m ∈ range dnmo, Xm m x * Xm m y := by
    refine ⟨fun x y => by rw [norm_sub_rev]; simp only [mul_comm], fun n c x => ?_⟩
    --> n : ℕ;  c : Fin n → ℝ;  x : Fin n → Space
    --> ⊢ 0 ≤ ∑ i, ∑ j, c i * (rc 12 0 * rexp (-ra 12 0 * ‖x i - x j‖ ^ 2) - ∑ m ∈ range dnmo, Xm m (x i) * Xm m (x j)) * c j
    have := sum_sq_le_of_projection (b := fun m => ∑ i, c i * Xm m (x i)) (y := ∑ i, ∑ j, c i * exp (-ra 12 0 * ‖x i - x j‖ ^ 2) * c j) (fun d => by
      --> d : ℕ → ℝ
      --> ⊢ 2 * ∑ i ∈ range dnmo, d i * ∑ i_1, c i_1 * Xm i (x i_1) - quad dnmo (fun i j => ∑ i_1 ∈ range dnJ, dLm i i_1 * ∑ j_1 ∈ range dnJ, dLm j j_1 * rexp (-ra 12 0 * kz i_1 j_1)) d ≤ ∑ i, ∑ j, c i * rexp (-ra 12 0 * ‖x i - x j‖ ^ 2) * c j
      have h := (posKernel_gaussian (ra_nn 12 0)).sum_nonneg (univ.disjSum (range dnJ)) (Sum.elim c fun j => -mv dnmo d dLm j) (Sum.elim x fun j => pt (dzz j))
      --> h : 0 ≤ ∑ i ∈ univ.disjSum (range dnJ), ∑ j ∈ univ.disjSum (range dnJ), Sum.elim c (fun j => -mv dnmo d dLm j) i * rexp (-ra 12 0 * ‖Sum.elim x (fun j => pt (dzz j)) i - Sum.elim x (fun j => pt (dzz j)) j‖ ^ 2) * Sum.elim c (fun j => -mv dnmo d dLm j) j
      change _ - quad _ (fun m n => bl dnJ dnJ (fun i j => exp (-ra 12 0 * kz i j)) (dLm m) (dLm n)) d ≤ _
      --> ⊢ … - quad dnmo (fun m n => bl dnJ dnJ (fun i j => rexp (-ra 12 0 * kz i j)) (dLm m) (dLm n)) d ≤ …
      have e : ∑ m ∈ range dnmo, d m * ∑ i, c i * Xm m (x i) = ∑ i, ∑ j ∈ range dnJ, c i * gz j (x i) * mv dnmo d dLm j := by
        simp only [Xm, cb, mv, mul_sum, sum_comm (s := range dnmo) (t := univ), sum_comm (s := range dnmo) (t := range dnJ)]; /-> ⊢ ∑ x_1, ∑ y ∈ range dnJ, ∑ x_2 ∈ range dnmo, d x_2 * (c x_1 * (dLm x_2 y * gz y (x x_1))) = ∑ x_1, ∑ j ∈ range dnJ, ∑ i ∈ range dnmo, c x_1 * gz j (x x_1) * (d i * dLm i j) -/ sring
      have e' : ∑ j ∈ range dnJ, ∑ i, mv dnmo d dLm j * exp (-ra 12 0 * ‖pt (dzz j) - x i‖ ^ 2) * c i = ∑ i, ∑ j ∈ range dnJ, c i * gz j (x i) * mv dnmo d dLm j := by
        rw [sum_comm]; sums; rw [norm_sub_rev, gz, gs]; /-> x✝³ : Fin n;  x✝² : x✝³ ∈ univ;  x✝ : x✝¹ ∈ range dnJ  ⊢ mv dnmo d dLm x✝¹ * rexp (-ra 12 0 * ‖x x✝³ - pt (dzz x✝¹)‖ ^ 2) * c x✝³ = c x✝³ * rexp (-ra 12 0 * ‖x x✝³ - pt (dzz x✝¹)‖ ^ 2) * mv dnmo d dLm x✝¹ -/ ring
      rw [quad_bl, ← bl_mv, ← quad_bl, e]
      --> ⊢ 2 * ∑ i, ∑ j ∈ range dnJ, c i * gz j (x i) * mv dnmo d dLm j - quad dnJ … (mv dnmo d dLm) ≤ …
      generalize mv dnmo d dLm = w at *
      --> w : ℕ → ℝ
      --> h : 0 ≤ ∑ i ∈ univ.disjSum (range dnJ), ∑ j ∈ univ.disjSum (range dnJ), Sum.elim c (fun j => -w j) i * … * Sum.elim c (fun j => -w j) j
      --> e : ∑ m ∈ range dnmo, d m * ∑ i, c i * Xm m (x i) = ∑ i, ∑ j ∈ range dnJ, c i * gz j (x i) * w j
      --> e' : ∑ j ∈ range dnJ, ∑ i, w j * … * c i = ∑ i, ∑ j ∈ range dnJ, c i * gz j (x i) * w j
      --> ⊢ 2 * ∑ i, ∑ j ∈ range dnJ, c i * gz j (x i) * w j - quad dnJ … w ≤ …
      simp only [sum_disjSum, Sum.elim_inl, Sum.elim_inr, sum_add_distrib, dist_pt, mul_neg, neg_mul, neg_neg, sum_neg_distrib, quad, gz, gs, kz] at h e' ⊢; linarith) L.1.2.2.1
    --> this : ∑ i ∈ range dnmo, (∑ i_1, c i_1 * Xm i (x i_1)) ^ 2 / rc 12 0 ≤ ∑ i, ∑ j, c i * rexp (-ra 12 0 * ‖x i - x j‖ ^ 2) * c j
    rw [← sum_div, div_le_iff₀ c0] at this
    --> this : ∑ i ∈ range dnmo, (∑ i_1, c i_1 * Xm i (x i_1)) ^ 2 ≤ (∑ i, …) * rc 12 0
    refine (sub_nonneg.2 this).trans_eq ?_
    --> ⊢ (∑ i, ∑ j, c i * rexp (-ra 12 0 * ‖x i - x j‖ ^ 2) * c j) * rc 12 0 - ∑ i ∈ range dnmo, (∑ i_1, c i_1 * Xm i (x i_1)) ^ 2 = …
    simp only [sq (∑ _, _), sum_mul_sum]; simp only [sum_comm (s := range dnmo) (t := univ), sum_mul univ, ← sum_sub_distrib]; sums
    --> x✝³ : Fin n;  x✝² : x✝³ ∈ univ;  x✝¹ : Fin n;  x✝ : x✝¹ ∈ univ
    --> ⊢ c x✝³ * rexp (-ra 12 0 * ‖x x✝³ - x x✝¹‖ ^ 2) * c x✝¹ * rc 12 0 - ∑ x_1 ∈ range dnmo, c x✝³ * Xm x_1 (x x✝³) * (c x✝¹ * Xm x_1 (x x✝¹)) = c x✝³ * (rc 12 0 * rexp (-ra 12 0 * ‖x x✝³ - x x✝¹‖ ^ 2) - ∑ m ∈ range dnmo, Xm m (x x✝³) * Xm m (x x✝¹)) * c x✝¹
    simp only [mul_sub, sub_mul, mul_sum, sum_mul]; /-> ⊢ … = c x✝³ * (rc 12 0 * …) * c x✝¹ - ∑ i ∈ range dnmo, c x✝³ * (Xm i (x x✝³) * Xm i (x x✝¹)) * c x✝¹ -/ congr 1 <;> sring
  let K (x y : Space) := Rf 12 ‖x - y‖ - ∑ m ∈ range dnmo, Xm m x * Xm m y
  have pK : PosKernel K := by
    convert p0.add (PosKernel.sum fun i (hi : i ∈ (range (rn 12)).erase 0) => (posKernel_gaussian (ra_nn 12 i)).const_mul (R.1.2.2 i (mem_range.1 (mem_of_mem_erase hi)))) using 1
    --> ⊢ K = fun x y => rc 12 0 * rexp (-ra 12 0 * ‖x - y‖ ^ 2) - ∑ m ∈ range dnmo, Xm m x * Xm m y + ∑ a ∈ (range (rn 12)).erase 0, rc 12 a * rexp (-ra 12 a * ‖x - y‖ ^ 2)
    funext x y; simp only [K, Rf]; rw [← add_sum_erase _ _ (mem_range.2 L.1.2.1)]; /-> x y : Space  ⊢ … + ∑ x_1 ∈ (range (rn 12)).erase 0, rc 12 x_1 * rexp (-ra 12 x_1 * ‖x - y‖ ^ 2) - ∑ m ∈ range dnmo, Xm m x * Xm m y = rc 12 0 * rexp (-ra 12 0 * ‖x - y‖ ^ 2) - ∑ m ∈ range dnmo, Xm m x * Xm m y + … -/ ring
  have mK : Measurable fun p : Space × Space => K p.1 p.2 := (Continuous.measurable (by fun_prop)).sub
    (Finset.measurable_sum _ fun m _ => ((sXm m).measurable.comp measurable_fst).mul ((sXm m).measurable.comp measurable_snd))
  refine ⟨fun m => ∫ y, sig y * Xm m y, fun x => ?_⟩
  --> x : Config 17
  --> ⊢ … + (∑ m ∈ range dnmo, (∑ i, Xm m (x i) - (fun m => ∫ (y : Space), sig y * Xm m y) m) ^ 2) / 2 ≤ ∑ i, ∑ j < i, Rf 12 ‖x i - x j‖
  have h := pK.onsager_density mK (fun x y => (abs_sub _ _).trans (add_le_add (gauss_bd _ _ (fun _ => ‖x - y‖) (ra_nn 12))
    ((abs_sum_le_sum_abs _ _).trans (sum_le_sum fun m _ => (abs_mul _ _).trans_le (mul_le_mul (Xm_bd m x) (Xm_bd m y) (abs_nonneg _) (by positivity)))))) rs.integrable x
  --> h : ∑ i, (∫ (y : Space), K (x i) y * sig y ∂volume - K (x i) (x i) / 2) - (∫ (y : Space), sig y * ∫ (z : Space), K y z * sig z ∂volume ∂volume) / 2 ≤ ∑ i, ∑ j < i, K (x i) (x j)
  have lin {g : Space → ℝ} (hg : Slow g) (c : ℕ → ℝ) : ∫ y, sig y * (g y - ∑ m ∈ range dnmo, c m * Xm m y) = (∫ y, sig y * g y) - ∑ m ∈ range dnmo, (∫ y, sig y * Xm m y) * c m := by
    have i (m) := (rs.mul_slow (sXm m)).integrable.mul_const (c m)
    --> i : ∀ (m : ℕ), Integrable (fun x => sig x * Xm m x * c m) volume
    simp only [mul_sub, mul_sum, mul_comm (c _), ← mul_assoc]
    --> ⊢ ∫ (y : Space), sig y * g y - ∑ x ∈ range dnmo, sig y * Xm x y * c x = …
    rw [integral_sub (rs.mul_slow hg).integrable (integrable_finsetSum _ fun m _ => i m), integral_finsetSum _ fun m _ => i m]; /-> ⊢ (∫ (a : Space), sig a * g a) - ∑ i ∈ range dnmo, ∫ (a : Space), sig a * Xm i a * c i = … -/ simp only [integral_mul_const]
  have nl (z) : ¬16 + cz z < 16 ∧ ¬16 + cz z < 12 := by omega
  have rn' (z) : rn (16 + cz z) = rn 12 := by rw [rn, if_neg (nl z).2, if_neg (nl z).1]; /-> ⊢ drn 12 = rn 12 -/ rfl
  have e1 (x) : ∫ y, K x y * sig y = vref x - ∑ m ∈ range dnmo, (∫ y, sig y * Xm m y) * Xm m x := by
    simp only [mul_comm _ (sig _), K, norm_sub_rev x]; rw [lin (by fun_prop), sig_int (by fun_prop)]; congr 1
    --> ⊢ ∑ z ∈ range 8, dqc (cz z) * ∫ (x_1 : Space), gs (qa (cz z)) (XX (z / 2)) x_1 * Rf 12 ‖x_1 - x‖ = vref x
    refine sum_congr rfl fun z _ => ?_; rw [cl_Rf, RV, Rf, rn', mul_sum, norm_sub_rev]; sums
    --> h : ∑ i, (∫ (y : Space), K (x✝³ i) y * sig y ∂volume - K (x✝³ i) (x✝³ i) / 2) - … ≤ ∑ i, ∑ j < i, K (x✝³ i) (x✝³ j)
    --> z : ℕ;  x✝² : z ∈ range 8;  x✝¹ : ℕ;  x✝ : x✝¹ ∈ range (rn 12)
    --> ⊢ dqc (cz z) * (rc 12 x✝¹ * (√(π / (qa (cz z) + ra 12 x✝¹)) ^ 3 * rexp (-(qa (cz z) * ra 12 x✝¹ / (qa (cz z) + ra 12 x✝¹)) * ‖x - pt (XX (z / 2))‖ ^ 2))) = rc (16 + cz z) x✝¹ * rexp (-ra (16 + cz z) x✝¹ * ‖x - pt (XX (z / 2))‖ ^ 2)
    simp only [rc, ra, (nl z).1, if_false, Nat.add_sub_cancel_left, show 12 < 16 by omega, if_true]; /-> ⊢ dqc (cz z) * (drc 12 x✝¹ * (√(π / (qa (cz z) + |dra 12 x✝¹|)) ^ 3 * rexp (-(qa (cz z) * |dra 12 x✝¹| / (qa (cz z) + |dra 12 x✝¹|)) * ‖x - pt (XX (z / 2))‖ ^ 2))) = dqc (cz z) * drc 12 x✝¹ * √(π / (qa (cz z) + |dra 12 x✝¹|)) ^ 3 * rexp (-(qa (cz z) * |dra 12 x✝¹| / (qa (cz z) + |dra 12 x✝¹|)) * ‖x - pt (XX (z / 2))‖ ^ 2) -/ ring
  have e2 : ∫ y, sig y * vref y = qq := by
    rw [sig_int svref]; refine sum_congr rfl fun y _ => congrArg _ ?_
    --> y : ℕ;  x✝ : y ∈ range 8
    --> ⊢ ∫ (x : Space), gs (qa (cz y)) (XX (y / 2)) x * vref x = ∑ z ∈ range 8, ∑ i ∈ range (rn 12), rc (16 + cz z) i * (√(π / (qa (cz y) + ra (16 + cz z) i)) ^ 3 * rexp (-(qa (cz y) * ra (16 + cz z) i / (qa (cz y) + ra (16 + cz z) i)) * ∑ k ∈ range 3, (XX (y / 2) k - XX (z / 2) k) ^ 2))
    simp only [vref, mul_sum (range 8)]; rw [integral_finsetSum _ fun z _ => ((rcl y).mul_slow (slow_RV ..)).integrable]; /-> ⊢ ∑ i ∈ range 8, ∫ (a : Space), gs (qa (cz y)) (XX (y / 2)) a * RV (16 + cz i) (i / 2) a = … -/ simp only [RV, cl_Rf, rn', dist_pt]
  simp only [e1] at h; rw [lin svref, e2] at h
  --> h : ∑ x_1, (vref (x x_1) - ∑ m ∈ range dnmo, (∫ (y : Space), sig y * Xm m y) * Xm m (x x_1) - K (x x_1) (x x_1) / 2) - (qq - ∑ m ∈ range dnmo, (∫ (y : Space), sig y * Xm m y) * ∫ (y : Space), sig y * Xm m y) / 2 ≤ ∑ i, ∑ j < i, K (x i) (x j)
  have sq' (n) (f : Fin n → ℝ) : (∑ i, f i) ^ 2 = ∑ i, f i * f i + 2 * ∑ i, ∑ j ∈ Iio i, f i * f j := by
    have (i j : Fin n) : f i * f j = (if i = j then f i * f j else 0) + (if j < i then f i * f j else 0) + if i < j then f j * f i else 0 := by split_ifs <;> first | omega | ring
    rw [sq, sum_mul_sum, sum_congr rfl fun i _ => sum_congr rfl fun j _ => this i j]; simp only [sum_add_distrib]
    --> ⊢ (((∑ x, ∑ x_1, if x = x_1 then f x * f x_1 else 0) + ∑ x, ∑ x_1, if x_1 < x then f x * f x_1 else 0) + ∑ x, ∑ x_1, if x < x_1 then f x_1 * f x else 0) = …
    rw [sum_comm (f := fun i j => if i < j then f j * f i else 0)]; simp only [sum_ite_eq, mem_univ, if_true]; simp only [← sum_filter, filter_gt_eq_Iio]; /-> ⊢ ∑ x, f x * f x + ∑ x, ∑ x_1 < x, f x * f x_1 + ∑ x, ∑ x_1 < x, f x * f x_1 = ∑ x, f x * f x + 2 * ∑ x, ∑ x_1 < x, f x * f x_1 -/ ring
  have k0 : Rf 12 0 = K0 := by simp [Rf, K0]
  simp only [K, sub_self, norm_zero, k0, sum_sub_distrib, ← sum_div, sum_const, card_univ, Fintype.card_fin, nsmul_eq_mul, sum_comm (t := range dnmo) (s := Iio _), sum_comm (t := range dnmo) (s := univ)] at h
  --> h : ∑ x_1, vref (x x_1) - ∑ y ∈ range dnmo, ∑ x_1, (∫ (y_1 : Space), sig y_1 * Xm y y_1) * Xm y (x x_1) - (↑17 * K0 - ∑ y ∈ range dnmo, ∑ x_1, Xm y (x x_1) * Xm y (x x_1)) / 2 - … ≤ ∑ x_1, ∑ x_2 < x_1, Rf 12 ‖x x_1 - x x_2‖ - ∑ y ∈ range dnmo, ∑ x_1, ∑ x_2 < x_1, Xm y (x x_1) * Xm y (x x_2)
  have (m : ℕ) : (∑ i, Xm m (x i) - ∫ y, sig y * Xm m y) ^ 2 = (∑ i, Xm m (x i)) ^ 2 - 2 * ∑ i, (∫ y, sig y * Xm m y) * Xm m (x i) + (∫ y, sig y * Xm m y) * ∫ y, sig y * Xm m y := by rw [← mul_sum]; /-> ⊢ … = (∑ i, Xm m (x i)) ^ 2 - 2 * ((∫ (y : Space), sig y * Xm m y) * ∑ i, Xm m (x i)) + … -/ ring
  simp only [this, sq', sum_add_distrib, sum_sub_distrib, ← mul_sum _ _ (2 : ℝ)]; push_cast at h; /-> h : … - (17 * K0 - …) / 2 - … ≤ …  ⊢ … + (∑ x_1 ∈ range dnmo, ∑ i, Xm x_1 (x i) * Xm x_1 (x i) + 2 * ∑ i ∈ range dnmo, ∑ i_1, ∑ j < i_1, Xm i (x i_1) * Xm i (x j) - 2 * ∑ i ∈ range dnmo, ∑ i_1, (∫ (y : Space), sig y * Xm i y) * Xm i (x i_1) + ∑ x ∈ range dnmo, (∫ (y : Space), sig y * Xm x y) * ∫ (y : Space), sig y * Xm x y) / 2 ≤ ∑ i, ∑ j < i, Rf 12 ‖x i - x j‖ -/ linarith
theorem lift1 (hP : Pauli 9 ψ) (hψ : Test ψ) (n1 : ∫ x, ψ x ^ 2 = 1) {v : Space → ℝ} (hv : Weight v) {L} (hL : Rep L) {e : ℝ}
    (h : ∀ u, Test u → L (fun f g => ip f u * ip g u) ≤ form₁ v u u + e * ip u u) :
    L (gam (embed 9 ψ)) - 17 * e ≤ ∑ i, ((∫ x, gradSqOf i ψ x) / 2 + ∫ x, v (x i) * ψ x ^ 2) := by
  classical
  obtain ⟨S, c, hc⟩ := hL.fin
  --> S : Finset RP;  c : RP → ℝ;  hc : ∀ (F : Fn → Fn → ℝ), L F = ∑ t ∈ S, c t * F (↑t).1 (↑t).2
  have k (s) := lift_spin (up := 9) (t := S.disjSum S) (f := Sum.elim (·.1.1) (·.1.2)) (e := -e)
    (M := Sum.elim (fun a => Sum.elim (fun _ => 0) fun b => if a = b then -c a else 0) fun _ _ => 0) s (by omega) hψ hv
    (by rintro (a | a) _; exacts [a.2.1, a.2.2]) fun u hu => by
      --> s : ℕ;  u : Space → ℝ;  hu : Test u
      --> ⊢ -e * ∫ (y : Space), u y ^ 2 ≤ form₁ v u u + ∑ a ∈ S.disjSum S, ∑ b ∈ S.disjSum S, Sum.elim (fun a => Sum.elim (fun x => 0) fun b => if a = b then -c a else 0) (fun x x_1 => 0) a b * ((∫ (y : Space), Sum.elim (fun x => (↑x).1) (fun x => (↑x).2) a y * u y) * ∫ (y : Space), Sum.elim (fun x => (↑x).1) (fun x => (↑x).2) b y * u y)
      have := h u hu; simp only [hc, ip] at this
      --> this : ∑ t ∈ S, c t * ((∫ (x : Space), (↑t).1 x * u x) * ∫ (x : Space), (↑t).2 x * u x) ≤ form₁ v u u + e * ∫ (x : Space), u x * u x
      simp +contextual [sum_disjSum, sq]; /-> ⊢ ∑ x ∈ S, c x * ((∫ (y : Space), (↑x).1 y * u y) * ∫ (y : Space), (↑x).2 y * u y) ≤ (e * ∫ (y : Space), u y * u y) + form₁ v u u -/ linarith
  have := add_spins (k 0) (k 1)
  have i (s) (t : RP) := inner_destroy₁ s hP hψ.rapid t.2.1 t.2.2
  --> i : ∀ (s : ℕ) (t : RP), inner ℝ ((destroy s (↑t).1) (embed 9 ψ)) ((destroy s (↑t).2) (embed 9 ψ)) = spinRdm₁ 9 ψ s (↑t).1 (↑t).2
  refine le_of_eq_of_le ?_ this
  simp +contextual [sum_disjSum, n1, spinCount, hc, gam, sum_range_succ, i, mul_add, sum_add_distrib]; /-> ⊢ ∑ x ∈ S, c x * spinRdm₁ 9 ψ 0 (↑x).1 (↑x).2 + ∑ x ∈ S, c x * spinRdm₁ 9 ψ 1 (↑x).1 (↑x).2 - 17 * e = -(9 * e) + ∑ x ∈ S, c x * spinRdm₁ 9 ψ 0 (↑x).1 (↑x).2 + (-(8 * e) + ∑ x ∈ S, c x * spinRdm₁ 9 ψ 1 (↑x).1 (↑x).2) -/ ring
theorem Q1_le (R : Rad.Facts) (hu : Test u) : Q1 u ≤ form₁ (fun x => vtrue x + vref x) u u + (kap + dB 0 + dB 1 + 2 * dB 2) * ip u u := by
  have r := hu.rapid; have w := wtrue.add svref.weight
  --> r : Rapid u;  w : Weight fun x => vtrue x + vref x
  have hd (a) := mul_le_mul_of_nonneg_left (hardy hu (pt (XX a))) R.1.1.le
  --> hd : ∀ (a : ℕ), deH * ∫ (x : Space), 1 / ‖x - pt (XX a)‖ ^ 2 * u x ^ 2 ≤ deH * (4 * ∫ (x : Space), gradSq u x)
  have k : Kin u u = (∫ x, gradSq u x) / 2 := by rw [Kin, form₁_self (.const 0) hu.trial]; /-> ⊢ (∫ (x : Space), gradSq u x) / 2 + ∫ (x : Space), 0 * u x ^ 2 = (∫ (x : Space), gradSq u x) / 2 -/ simp
  have : wp (VV 0) u u - wp (LV 96 96) u u - deH * ∑ a ∈ range 4, ∫ x, 1 / ‖x - pt (XX a)‖ ^ 2 * u x ^ 2 ≤
      wp (fun x => vtrue x + vref x) u u + (kap + dB 0 + dB 1 + 2 * dB 2) * ip u u := by
    have i := wp_int w r r
    --> i : Integrable (fun x => (vtrue x + vref x) * u x * u x) volume
    have i2 : Integrable fun x => ∑ a ∈ range 4, 1 / ‖x - pt (XX a)‖ ^ 2 * u x ^ 2 := integrable_finsetSum _ fun _ _ => by fun_prop
    have i3 := wp_int (slow_VV 0).weight r r; have i4 := wp_int (Lslow 96 96).weight r r
    --> i3 : Integrable (fun x => VV 0 x * u x * u x) volume
    --> i4 : Integrable (fun x => LV 96 96 x * u x * u x) volume
    rw [← integral_finsetSum _ fun _ _ => by fun_prop]; simp only [wp, ip, ← integral_const_mul]
    --> ⊢ ((∫ (x : Space), VV 0 x * u x * u x) - ∫ (x : Space), LV 96 96 x * u x * u x) - ∫ (a : Space), deH * ∑ i ∈ range 4, 1 / ‖a - pt (XX i)‖ ^ 2 * u a ^ 2 ≤ (∫ (x : Space), (vtrue x + vref x) * u x * u x) + ∫ (a : Space), (kap + dB 0 + dB 1 + 2 * dB 2) * (u a * u a)
    rw [← integral_sub i3 i4, ← integral_sub (i3.sub' i4) (i2.const_mul _), ← integral_add i (by fun_prop)]
    --> ⊢ ∫ (a : Space), VV 0 a * u a * u a - LV 96 96 a * u a * u a - deH * ∑ a_1 ∈ range 4, 1 / ‖a - pt (XX a_1)‖ ^ 2 * u a ^ 2 ≤ ∫ (a : Space), (vtrue a + vref a) * u a * u a + …
    refine integral_mono_ae ((i3.sub i4).sub (i2.const_mul _)) (i.add (by fun_prop)) ?_
    --> ⊢ (fun a => …) ≤ᵐ[volume] fun a => …
    filter_upwards [ae_off] with x hx
    --> x : Space;  hx : ∀ (a : ℕ), 0 < ‖x - pt (XX a)‖
    --> ⊢ VV 0 x * u x * u x - LV 96 96 x * u x * u x - deH * ∑ a ∈ range 4, 1 / ‖x - pt (XX a)‖ ^ 2 * u x ^ 2 ≤ (vtrue x + vref x) * u x * u x + (kap + dB 0 + dB 1 + 2 * dB 2) * (u x * u x)
    have p (a s) (hs : s < 3) := pw_low R hs (hx a)
    --> p : ∀ (a s : ℕ), s < 3 → Rf s ‖x - pt (XX a)‖ - Rf (4 + s) ‖x - pt (XX a)‖ - deH / ‖x - pt (XX a)‖ ^ 2 - dB s ≤ -ZZ s * yuk ‖x - pt (XX a)‖ + Rf (16 + 2 * s) ‖x - pt (XX a)‖ + Rf (16 + (2 * s + 1)) ‖x - pt (XX a)‖
    have : VV 0 x - LV 96 96 x - deH * ∑ a ∈ range 4, 1 / ‖x - pt (XX a)‖ ^ 2 ≤ vtrue x + vref x + (kap + dB 0 + dB 1 + 2 * dB 2) := by
      have a := p 0 0 (by omega); have b := p 1 1 (by omega); have c := p 2 2 (by omega); have d := p 3 2 (by omega)
      --> a : Rf 0 ‖x - pt (XX 0)‖ - Rf (4 + 0) ‖x - pt (XX 0)‖ - deH / ‖x - pt (XX 0)‖ ^ 2 - dB 0 ≤ -ZZ 0 * yuk ‖x - pt (XX 0)‖ + Rf (16 + 2 * 0) ‖x - pt (XX 0)‖ + Rf (16 + (2 * 0 + 1)) ‖x - pt (XX 0)‖
      --> b : Rf 1 ‖x - pt (XX 1)‖ - Rf (4 + 1) ‖x - pt (XX 1)‖ - deH / ‖x - pt (XX 1)‖ ^ 2 - dB 1 ≤ -ZZ 1 * yuk ‖x - pt (XX 1)‖ + Rf (16 + 2 * 1) ‖x - pt (XX 1)‖ + Rf (16 + (2 * 1 + 1)) ‖x - pt (XX 1)‖
      --> c : Rf 2 ‖x - pt (XX 2)‖ - Rf (4 + 2) ‖x - pt (XX 2)‖ - deH / ‖x - pt (XX 2)‖ ^ 2 - dB 2 ≤ -ZZ 2 * yuk ‖x - pt (XX 2)‖ + Rf (16 + 2 * 2) ‖x - pt (XX 2)‖ + Rf (16 + (2 * 2 + 1)) ‖x - pt (XX 2)‖
      --> d : Rf 2 ‖x - pt (XX 3)‖ - Rf (4 + 2) ‖x - pt (XX 3)‖ - deH / ‖x - pt (XX 3)‖ ^ 2 - dB 2 ≤ -ZZ 2 * yuk ‖x - pt (XX 3)‖ + Rf (16 + 2 * 2) ‖x - pt (XX 3)‖ + Rf (16 + (2 * 2 + 1)) ‖x - pt (XX 3)‖
      simp [VV, plo, pcn, pka, LV0, LV1, vtrue, vref, sum_range_succ, RV, cz, ZZ, div_eq_mul_inv] at a b c d ⊢; linarith
    rw [← sum_mul]; /-> ⊢ … - deH * ((∑ i ∈ range 4, 1 / ‖x - pt (XX i)‖ ^ 2) * u x ^ 2) ≤ … -/ linarith [mul_le_mul_of_nonneg_right this (sq_nonneg (u x))]
  rw [form₁_split w hu.trial hu.trial, Q1, Hf, show pth 0 = 1 - 32 * deH from rfl, k]
  --> ⊢ (1 - 32 * deH) * ((∫ (x : Space), gradSq u x) / 2) + wp (VV 0) u u - wp (LV 96 96) u u ≤ (∫ (x : Space), gradSq u x) / 2 + wp (fun x => vtrue x + vref x) u u + …
  simp only [sum_range_succ, sum_range_zero] at this; /-> this : wp (VV 0) u u - wp (LV 96 96) u u - deH * ((((0 + ∫ (x : Space), 1 / ‖x - pt (XX 0)‖ ^ 2 * u x ^ 2) + ∫ (x : Space), 1 / ‖x - pt (XX 1)‖ ^ 2 * u x ^ 2) + ∫ (x : Space), 1 / ‖x - pt (XX 2)‖ ^ 2 * u x ^ 2) + ∫ (x : Space), 1 / ‖x - pt (XX 3)‖ ^ 2 * u x ^ 2) ≤ … -/ linarith [hd 0, hd 1, hd 2, hd 3]
theorem lower (R : Rad.Facts) (O : One.Facts) (W : WE.Facts) (S : Sdp.Facts) (T : Two.Facts) (I : Iv.Facts) (L : Low.Facts) : Elow ≤ quantity := by
  refine reg.le_groundEnergy_iff_states.2 fun ψ st => ?_
  --> ψ : (Fin 17 → Space) → ℝ;  st : sys.IsState ψ  ⊢ Elow ≤ sys.energy ψ
  have hψ : Test ψ := ⟨st.1, st.2.1⟩; have hP : Pauli 9 ψ := st.2.2.1; have n1 := st.2.2.2
  --> n1 : ∫ (x : Fin 17 → Space), ψ x ^ 2 = 1
  have h1 := lift1 hP hψ n1 (wtrue.add svref.weight) (e := kap + dkF + dB 0 + dB 1 + 2 * dB 2)
    (L := fun F => ∑ b ∈ range 2, tr (dng b) (NN b) (fun k l => F (prim b k) (prim b l)) + ∑ p ∈ range WM, F (chi p) (Worb p))
    (.add (.sum _ fun _ => .sum _ fun _ => .sum _ fun _ => (Rep.one (rapid_prim ..) (rapid_prim ..)).mul _) (.sum _ fun _ => .one (rchi _) (WrO _))) fun u hu => by
      --> u : Space → ℝ;  hu : Test u
      --> ⊢ (∑ b ∈ range 2, tr (dng b) (NN b) fun k l => (fun f g => ip f u * ip g u) (prim b k) (prim b l)) + ∑ p ∈ range WM, (fun f g => ip f u * ip g u) (chi p) (Worb p) ≤ form₁ (fun x => vtrue x + vref x) u u + (kap + dkF + dB 0 + dB 1 + 2 * dB 2) * ip u u
      have a := one_body R O (N := NT) (fun b hb => quad_le (L.2.2.1 b hb)) hu.trial
      --> a : (∑ b ∈ range 2, quad (dng b) (NT b) fun k => ip (prim b k) u) ≤ Q1 u
      unfold NT at a; simp only [quad_add, sum_add_distrib] at a
      --> a : ((∑ x ∈ range 2, quad (dng x) (NN x) fun k => ip (prim x k) u) + ∑ x ∈ range 2, quad (dng x) (fun i j => ∑ p ∈ range WM, Cb x p i * NF0 x j p) fun k => ip (prim x k) u) ≤ Q1 u
      simp only [← quad_tr]; /-> ⊢ (∑ x ∈ range 2, quad (dng x) (NN x) fun i => ip (prim x i) u) + ∑ x ∈ range WM, ip (chi x) u * ip (Worb x) u ≤ … -/ linarith [Q1_le R hu, chi_le O T L hu.rapid]
  --> h1 : (∑ b ∈ range 2, tr (dng b) (NN b) fun k l => gam (embed 9 ψ) (prim b k) (prim b l)) + ∑ p ∈ range WM, gam (embed 9 ψ) (chi p) (Worb p) - 17 * (kap + dkF + dB 0 + dB 1 + 2 * dB 2) ≤ ∑ i, ((∫ (x : Config 17), gradSqOf i ψ x) / 2 + ∫ (x : Config 17), (vtrue (x i) + vref (x i)) * ψ x ^ 2)
  have pw (x : Space) : 0.0001 ≤ dW0 + Rf 13 ‖x‖ := by
    rcases (norm_nonneg x).eq_or_lt with h | h
    --> h : 0 = ‖x‖
    · rw [← h]; /-> ⊢ 1e-4 ≤ dW0 + Rf 13 0 -/ simpa [Rf] using R.2.2.2.2.1.1
    --> h : 0 < ‖x‖
    · exact (pw_W R h).1
  have pos (x : Space) : 0 < dW0 + Rf 13 ‖x‖ := by linarith [pw x]
  have sw : Slow fun x : Space => 1 / (dW0 + Rf 13 ‖x‖) := .of_bounded (measurable_const.div (Continuous.measurable (by fun_prop))) (1 / 0.0001) fun x => by
    --> x : Space  ⊢ |1 / (dW0 + Rf 13 ‖x‖)| ≤ 1 / 1e-4
    rw [abs_of_pos (one_div_pos.2 (pos x))]; /-> ⊢ 1 / (dW0 + Rf 13 ‖x‖) ≤ 1 / 1e-4 -/ exact one_div_le_one_div_of_le (by norm_num) (pw x)
  have h2 := two_body O W T I hP hψ (K := fun x => dW0 + Rf 13 ‖x‖) (by
    --> ⊢ (fun x => dW0 + Rf 13 ‖x‖) = fun x => 2048 * WK x
    ext x; simp [WK, KF, Wnt, sum_range_succ', Wkc, Wkt, Rf, mul_add, mul_sum]; rw [add_comm]; congr 1 <;> sring) pos sw
  --> h2 : ∑ B ∈ range 4, tr (nz B) (Zx B) (GL2 (embed 9 ψ) B) ≤ ∑ i, ∑ j < i, ((∫ (x : Config 17), 1 / (dW0 + Rf 13 ‖x i - x j‖) * ψ x ^ 2) + ∫ (x : Config 17), 1 / (dW0 + Rf 13 ‖x j - x i‖) * ψ x ^ 2)
  have h3 := many (Ψ := embed 9 ψ) O S T
  --> h3 : ((tr WM mone fun p q => gam (embed 9 ψ) (Worb p) (Worb q)) + S4 fun p q r s => Z4 p q r s * Gam (embed 9 ψ) (Worb p) (Worb q) (Worb r) (Worb s)) ≤ (∑ b ∈ range 2, tr (dng b) (NN b) fun k l => gam (embed 9 ψ) (prim b k) (prim b l)) + (∑ B ∈ range 4, tr (nz B) (Zx B) (GL2 (embed 9 ψ) B)) / 2
  obtain ⟨m, m1, m2⟩ := exists_spinOrbitals (n := 2 * WM) (f := fun p => Worb (p / 2)) (· % 2) (by omega) hP hψ.rapid n1 (fun _ _ => WrO _)
    (psd_congr T.2.2.2.1.2 fun p _ q _ => by rw [OV_eq O T]; /-> p : ℕ;  x✝¹ : p < 2 * WM;  q : ℕ;  x✝ : q < 2 * WM  ⊢ (if p = q then 1 else 0) - (if p % 2 = q % 2 then 1 else 0) * ip (Worb (p / 2)) (Worb (q / 2)) = SpinOrbitals.δ p q - SpinOrbitals.δ (p % 2) (q % 2) * ∫ (y : Space), Worb (p / 2) y * Worb (q / 2) y -/ rfl)
  --> m : SpinOrbitals (fun x => x % 2) (spinCount 17 9)
  --> m1 : ∀ p < 2 * WM, ∀ q < 2 * WM, p % 2 = q % 2 → m.γ p q = spinRdm₁ 9 ψ (p % 2) (Worb (p / 2)) (Worb (q / 2))
  --> m2 : ∀ p < 2 * WM, ∀ q < 2 * WM, ∀ r < 2 * WM, ∀ s < 2 * WM, p % 2 = r % 2 → q % 2 = s % 2 → m.Γ p q r s = spinRdm₂ 9 ψ (p % 2) (q % 2) (Worb (p / 2)) (Worb (q / 2)) (Worb (r / 2)) (Worb (s / 2))
  have g1 (p q : Fin WM) : g1f m p q = gam (embed 9 ψ) (Worb p) (Worb q) := sum_congr rfl fun s hs => by
    --> p q : Fin WM;  s : ℕ;  hs : s ∈ range 2
    --> ⊢ m.γ (2 * ↑p + s) (2 * ↑q + s) = inner ℝ ((destroy s (Worb ↑p)) (embed 9 ψ)) ((destroy s (Worb ↑q)) (embed 9 ψ))
    rw [mem_range] at hs; rw [m1 _ (by omega) _ (by omega) (by omega), inner_destroy₁ s hP hψ.rapid (WrO _) (WrO _)]
    --> hs : s < 2
    --> ⊢ spinRdm₁ 9 ψ ((2 * ↑p + s) % 2) (Worb ((2 * ↑p + s) / 2)) (Worb ((2 * ↑q + s) / 2)) = spinRdm₁ 9 ψ s (Worb ↑p) (Worb ↑q)
    simp only [show ∀ p, (2 * p + s) / 2 = p by omega, show ∀ p, (2 * p + s) % 2 = s by omega]
  have g2 (p q r u : Fin WM) : g2f m p q r u = Gam (embed 9 ψ) (Worb p) (Worb q) (Worb r) (Worb u) := by
    unfold g2f Gam in2; refine sum_congr rfl fun s hs => sum_congr rfl fun t ht => ?_
    --> s : ℕ;  hs : s ∈ range 2;  t : ℕ;  ht : t ∈ range 2
    --> ⊢ m.Γ (2 * ↑p + s) (2 * ↑q + t) (2 * ↑r + s) (2 * ↑u + t) = inner ℝ (Y2 (embed 9 ψ) (Worb ↑p) (Worb ↑q) s t) (Y2 (embed 9 ψ) (Worb ↑r) (Worb ↑u) s t)
    rw [mem_range] at hs ht; rw [m2 _ (by omega) _ (by omega) _ (by omega) _ (by omega) (by omega) (by omega), Y2, Y2, inner_destroy₂ s t hP hψ.rapid (WrO _) (WrO _) (WrO _) (WrO _)]
    --> hs : s < 2;  ht : t < 2
    --> ⊢ spinRdm₂ 9 ψ ((2 * ↑p + s) % 2) ((2 * ↑q + t) % 2) (Worb ((2 * ↑p + s) / 2)) (Worb ((2 * ↑q + t) / 2)) (Worb ((2 * ↑r + s) / 2)) (Worb ((2 * ↑u + t) / 2)) = spinRdm₂ 9 ψ s t (Worb ↑p) (Worb ↑q) (Worb ↑r) (Worb ↑u)
    simp only [show ∀ p, (2 * p + s) / 2 = p by omega, show ∀ p, (2 * p + s) % 2 = s by omega, show ∀ p, (2 * p + t) / 2 = p by omega, show ∀ p, (2 * p + t) % 2 = t by omega]
  have h4 := sdp S m
  --> h4 : (S4 fun p q r s => AA p q r s * (SpinOrbitals.δ q s * g1f m p r + g2f m p s q r)) ≤ czero + ∑ p ∈ range WM, ∑ q ∈ range WM, mone p q * g1f m p q + S4 fun p q r s => Z4 p q r s * g2f m p q r s
  obtain ⟨x0, on⟩ := onsager R L
  --> x0 : ℕ → ℝ
  --> on : ∀ (x : Config 17), ∑ i, vref (x i) - 17 * K0 / 2 - qq / 2 + (∑ m ∈ range dnmo, (∑ i, Xm m (x i) - x0 m) ^ 2) / 2 ≤ ∑ i, ∑ j < i, Rf 12 ‖x i - x j‖
  have h5 := sum_nonneg (s := range dnmo) fun m hm => fisher O S T hP hψ (mem_range.1 hm) (x0 m)
  --> h5 : 0 ≤ ∑ i ∈ range dnmo, (((∫ (x : Config 17), (∑ i_1, Xm i (x i_1) - x0 i) ^ 2 * ψ x ^ 2) + 2 * tr WM (Am i) fun p q => gam (embed 9 ψ) (fun x => Xm i x * Worb q x) (Worb p)) + S4 fun p q r s => Am i p q * Am i r s * (SpinOrbitals.δ q s * gam (embed 9 ψ) (Worb p) (Worb r) + Gam (embed 9 ψ) (Worb p) (Worb s) (Worb q) (Worb r)))
  have e5 : ∑ m ∈ range dnmo, tr WM (Am m) (fun p q => gam (embed 9 ψ) (fun x => Xm m x * Worb q x) (Worb p)) = ∑ p ∈ range WM, gam (embed 9 ψ) (chi p) (Worb p) := by
    have l {n c} {b : ℕ → Fn} (hb : ∀ i, Rapid (b i)) (g) : gam (embed 9 ψ) (cb n c b) g = ∑ i ∈ range n, c i * gam (embed 9 ψ) (b i) g := by
      simp only [gam, des_cb hb, sum_inner, real_inner_smul_left, mul_sum]; /-> ⊢ ∑ x ∈ range 2, ∑ x_1 ∈ range n, c x_1 * inner ℝ ((destroy x (b x_1)) (embed 9 ψ)) ((destroy x g) (embed 9 ψ)) = ∑ i ∈ range n, ∑ i_1 ∈ range 2, c i * inner ℝ ((destroy i_1 (b i)) (embed 9 ψ)) ((destroy i_1 g) (embed 9 ψ)) -/ exact sum_comm
    simp only [chi, l fun m => rapid_cb (rX m), l (rX _), one_mul, tr]; /-> ⊢ ∑ m ∈ range dnmo, ∑ x ∈ range WM, ∑ x_1 ∈ range WM, Am m x x_1 * gam (embed 9 ψ) (fun x => Xm m x * Worb x_1 x) (Worb x) = ∑ p ∈ range WM, ∑ x ∈ range dnmo, ∑ i ∈ range WM, Am x p i * gam (embed 9 ψ) (fun x_1 => Xm x x_1 * Worb i x_1) (Worb p) -/ exact sum_comm
  have e6 (F : ℕ → ℕ → ℕ → ℕ → ℝ) : ∑ m ∈ range dnmo, S4 (fun p q r s => Am m p q * Am m r s * F p q r s) = 2 * S4 fun p q r s => AA p q r s * F p q r s := by
    simp only [S4, AA, sum_comm (s := range dnmo) (t := range WM), mul_sum, sum_mul, sum_div]; /-> ⊢ ∑ x ∈ range WM, ∑ x_1 ∈ range WM, ∑ x_2 ∈ range WM, ∑ y ∈ range WM, ∑ x_3 ∈ range dnmo, Am x_3 x x_1 * Am x_3 x_2 y * F x x_1 x_2 y = ∑ x ∈ range WM, ∑ x_1 ∈ range WM, ∑ x_2 ∈ range WM, ∑ x_3 ∈ range WM, ∑ i ∈ range dnmo, 2 * (Am i x x_1 * Am i x_2 x_3 / 2 * F x x_1 x_2 x_3) -/ sring
  rw [sum_add_distrib, sum_add_distrib, ← mul_sum, e5, e6] at h5
  --> h5 : 0 ≤ (∑ x ∈ range dnmo, ∫ (x_1 : Config 17), (∑ i, Xm x (x_1 i) - x0 x) ^ 2 * ψ x_1 ^ 2) + 2 * ∑ p ∈ range WM, gam (embed 9 ψ) (chi p) (Worb p) + 2 * S4 fun p q r s => AA p q r s * …
  have h6 : Enn - 136 * ddl - 17 * K0 / 2 - qq / 2 + ∑ i, (∫ x, (vtrue (x i) + vref (x i)) * ψ x ^ 2) + 1 / 2 * (∑ m ∈ range dnmo, ∫ x, (∑ i, Xm m (x i) - x0 m) ^ 2 * ψ x ^ 2) +
      1 / 2 * ∑ i, ∑ j ∈ Iio i, ((∫ x, 1 / (dW0 + Rf 13 ‖x i - x j‖) * ψ x ^ 2) + ∫ x, 1 / (dW0 + Rf 13 ‖x j - x i‖) * ψ x ^ 2) ≤ ∫ x, sys.potential x * ψ x ^ 2 := by
    have t := hψ.trial
    --> t : Trial ψ
    have w2 (i j : Fin 17) := Mean.of t (sw.comp (A := fun x : Config 17 => x i - x j) (by fun_prop)).weight
    --> w2 : ∀ (i j : Fin 17), Mean ψ (fun x => 1 / (dW0 + Rf 13 ‖x i - x j‖)) (∫ (x : Config 17), 1 / (dW0 + Rf 13 ‖x i - x j‖) * ψ x ^ 2)
    have c := Mean.const t (Enn - 136 * ddl - 17 * K0 / 2 - qq / 2); rw [n1, mul_one] at c
    --> c : Mean ψ (fun x => Enn - 136 * ddl - 17 * K0 / 2 - qq / 2) (Enn - 136 * ddl - 17 * K0 / 2 - qq / 2)
    refine (((c.add (.sum _ fun i => .of t ((wtrue.add svref.weight).comp (Onto.apply i)))).add (.mul _ (.sum _ fun m => .of t
      (((Slow.sum _ fun i _ => (sXm m).comp (Tempered.apply i)).sub (.const _)).pow 2).weight))).add (.mul _ (.sum _ fun i => .sum _ fun j => (w2 i j).add (w2 j i)))).le (.of t reg.weight) ?_
    --> ⊢ ∀ᵐ (x : Config 17), … + ∑ i, (vtrue (x i) + vref (x i)) + 1 / 2 * ∑ i ∈ range dnmo, (∑ i_1, Xm i (x i_1) - x0 i) ^ 2 + 1 / 2 * ∑ i, ∑ i_1 < i, (1 / (dW0 + Rf 13 ‖x i - x i_1‖) + 1 / (dW0 + Rf 13 ‖x i_1 - x i‖)) ≤ sys.potential x
    filter_upwards [ae_distinct] with x hx
    --> x : Config 17;  hx : ∀ (i j : Fin 17), i ≠ j → x i ≠ x j
    have := sum_le_sum (s := univ) fun i _ => sum_le_sum (s := Iio i) fun j hj => (pw_W R (norm_pos_iff.2 (sub_ne_zero.2 (hx i j (mem_Iio.1 hj).ne')))).2
    --> this : ∑ i, ∑ i_1 < i, (Rf 12 ‖x i - x i_1‖ - ddl + 1 / (dW0 + Rf 13 ‖x i - x i_1‖)) ≤ ∑ i, ∑ i_1 < i, yuk ‖x i - x i_1‖
    have e : ∑ i, ∑ j ∈ Iio i, 1 / (dW0 + Rf 13 ‖x j - x i‖) = ∑ i, ∑ j ∈ Iio i, 1 / (dW0 + Rf 13 ‖x i - x j‖) := by sums; /-> x✝³ : Fin 17;  x✝² : x✝³ ∈ univ;  x✝¹ : Fin 17;  x✝ : x✝¹ ∈ Iio x✝³  ⊢ 1 / (dW0 + Rf 13 ‖x x✝¹ - x x✝³‖) = 1 / (dW0 + Rf 13 ‖x x✝³ - x x✝¹‖) -/ rw [norm_sub_rev]
    simp only [sum_add_distrib, sum_sub_distrib, pot_eq, pair_const] at this ⊢; /-> this : ∑ x_1, ∑ x_2 < x_1, Rf 12 ‖x x_1 - x x_2‖ - 136 * ddl + ∑ x_1, ∑ x_2 < x_1, 1 / (dW0 + Rf 13 ‖x x_1 - x x_2‖) ≤ ∑ i, ∑ i_1 < i, yuk ‖x i - x i_1‖  ⊢ … + (∑ x_1, vtrue (x x_1) + ∑ x_1, vref (x x_1)) + … + 1 / 2 * (∑ x_1, ∑ x_2 < x_1, 1 / (dW0 + Rf 13 ‖x x_1 - x x_2‖) + ∑ x_1, ∑ x_2 < x_1, 1 / (dW0 + Rf 13 ‖x x_2 - x x_1‖)) ≤ Enn + ∑ x_1, vtrue (x x_1) + ∑ i, ∑ j < i, yuk ‖x i - x j‖ -/ linarith [on x]
  rw [energy_eq reg.weight hψ.trial, Elow]
  --> ⊢ Enn - 136 * ddl - 17 * K0 / 2 - qq / 2 - 17 * (kap + dkF + dB 0 + dB 1 + 2 * dB 2) - czero ≤ ∑ i, (∫ (x : Config 17), gradSqOf i ψ x) / (2 * sys.mass i) + ∫ (x : Fin 17 → Space), sys.potential x * ψ x ^ 2
  simp only [show ∀ i, sys.mass i = 1 from fun _ => rfl, mul_one, sum_add_distrib (s := univ)] at h1 ⊢
  --> h1 : … ≤ ∑ x, (∫ (x_1 : Config 17), gradSqOf x ψ x_1) / 2 + ∑ x, ∫ (x_1 : Config 17), (vtrue (x_1 x) + vref (x_1 x)) * ψ x_1 ^ 2
  --> ⊢ … ≤ ∑ x, (∫ (x_1 : Config 17), gradSqOf x ψ x_1) / 2 + …
  rw [tr] at h3
  --> h3 : (∑ i ∈ range WM, ∑ j ∈ range WM, mone i j * gam (embed 9 ψ) (Worb i) (Worb j) + …) ≤ …
  simp only [S4, sum_range (n := WM), g1, g2] at h1 h3 h4 h5; linarith
end Y
end
end

-- Module UE
def UE.Facts : Prop :=
  (((∑ «t» ∈ Finset.range Numerics.«Unt», (|(Numerics.«Ukc» «t»)|)) ≤ (16 : ℝ)) ∧ ((∀ «t» : ℕ, «t» < Numerics.«Unt» → ((Numerics.«dUst» «t») < (1000000000000 : ℕ))) ∧ ((((∑ «t» ∈ Finset.range Numerics.«Unt», (((|(Numerics.«Ukc» «t»)|) * (((3.1 : ℝ) * ((Nat.cast … (the rest restates the numerics in Lean)
section
noncomputable section
set_option maxHeartbeats 300000
namespace Y
open QM Numerics Real
open Finset hiding val
abbrev UFacts := UE.Facts
theorem Ukt_nn (t) : 0 ≤ Ukt t := ra_nn ..
theorem Va_nn (t) : 0 ≤ Va t := ra_nn ..
def VU (lo n : ℕ) : Space → ℝ := fun x => ∑ j ∈ range n, Vc (lo + j) * gs (Va (lo + j)) (VX (lo + j)) x
@[fun_prop] theorem Vslow (lo n) : Slow (VU lo n) := Slow.sum _ fun _ _ => (slow_gs' (Va_nn _) _).const_mul _
theorem Vpot_eq (lo n b k e c l d) : Vpot lo n b k e c l d = wp (VU lo n) (dprim b k e) (dprim c l d) :=
  pot_gen (c := fun j => Vc (lo + j)) (X := fun j => VX (lo + j)) (T := fun s j => VTT s (lo + j)) (fun j => Va_nn (lo + j)) (fun _ _ => rfl) n b k e c l d

def UK : Fn := KF Unt Ukc Ukt
def UP (m : ℕ) : Fn := prim (Uo + m % 2) (m / 2)
theorem UP_eq (k b : ℕ) : UP (2 * k + b % 2) = prim (Uo + b % 2) k := by unfold UP; /-> ⊢ prim (Uo + (2 * k + b % 2) % 2) ((2 * k + b % 2) / 2) = prim (Uo + b % 2) k -/ congr 1 <;> omega
def Uorb (p : ℕ) : Fn := cb (dUn (dUpar p % 2)) (UC p) (prim (Uo + dUpar p % 2))
theorem UrP (m) : Rapid (UP m) := rapid_prim ..
theorem UrO (m) : Rapid (Uorb m) := rapid_cb (rapid_prim _)
theorem UT_eq (h a b t) : UT (Uqc h a b) t = rnd (T2 a b (Ukt t)) (dUst t) := by
  unfold UT Uqc
  --> ⊢ rnd (snorm (Uq1 (chk h (Uq1 h) (Uq2 h) a b)) * snorm (Uq2 (chk h (Uq1 h) (Uq2 h) a b)) * i2 (Uq1 (chk h (Uq1 h) (Uq2 h) a b)) (Uq2 (chk h (Uq1 h) (Uq2 h) a b)) (Ukt t)) (dUst t) = rnd (T2 a b (Ukt t)) (dUst t)
  rcases chk_spec (d1 := Uq1) (d2 := Uq2) (fun _ => rfl) (fun _ => rfl) h a b with ⟨x, y⟩ | ⟨x, y⟩ <;> rw [x, y, T2]
  --> x : Uq1 (chk h (Uq1 h) (Uq2 h) a b) = b;  y : Uq2 (chk h (Uq1 h) (Uq2 h) a b) = a
  --> ⊢ rnd (snorm b * snorm a * i2 b a (Ukt t)) (dUst t) = rnd (snorm a * snorm b * i2 a b (Ukt t)) (dUst t)
  rw [i2_comm, mul_comm (snorm b)]
theorem Ueri_ap (F : UFacts) (m n l k) : Ap dUeps 1 (val (Ueri m n l k)) (E4 UK (UP m) (UP n) (UP l) (UP k)) := by
  have d (x y z) := dot_spec (F := Ud0 x y z) (fun t => fmul (UT x t) (UT y t)) (fun t => fmul (UT z t) (Ukn t)) (fun _ _ _ => by rw [Ud0]; rfl)
  --> d : ∀ (x y z k : ℕ), val (Ud0 x y z k 0 0) = ∑ i ∈ range k, val (fmul (fmul (UT x i) (UT y i)) (fmul (UT z i) (Ukn i)))
  rw [Ueri, d]; simp only [Uqs, UT_eq, UP, UK, E4_prim Ukt_nn]
  --> ⊢ Ap dUeps 1 (∑ x ∈ range Unt, val (fmul (fmul (rnd (T2 (UPS m n 0) (UPS l k 0) (Ukt x)) (dUst x)) (rnd (T2 (UPS m n 1) (UPS l k 1) (Ukt x)) (dUst x))) (fmul (rnd (T2 (UPS m n 2) (UPS l k 2) (Ukt x)) (dUst x)) (Ukn x)))) (∑ i ∈ range Unt, Ukc i * ∏ j, T2 (pslot (Uo + m % 2) (m / 2) 3 (Uo + n % 2) (n / 2) 3 ↑j) (pslot (Uo + l % 2) (l / 2) 3 (Uo + k % 2) (k / 2) 3 ↑j) (Ukt i))
  exact er3_ap (T := fun j i => T2 (UPS m n j) (UPS l k j) (Ukt i)) (fun _ _ => i2_bd _ _ (Ukt_nn _)) F.1.1 F.1.2.1 F.1.2.2.1
section
variable (F : UFacts) (hC : ∀ p < UM, ∀ k < dUn (dUpar p % 2), |val (UCn p k) - UC p k| ≤ Ueta * uu)
include F hC
theorem Ustep {f g h : Fn} {w : ℝ} {A : ℕ → ℕ} {p : ℕ} (hp : p < UM) (hf : Rapid f) (hg : Rapid g) (hh : Rapid h) (hw : 1 ≤ w)
    (hA : ∀ i < dUn (dUpar p % 2), Ap dUeps w (val (A i)) (E4 UK f g h (UP (2 * i + dUpar p % 2)))) :
    Ap dUeps (w * Uw p) (∑ i ∈ range (dUn (dUpar p % 2)), val (fmul (A i) (UCn p i))) (E4 UK f g h (Uorb p)) := by
  rw [Uorb, E4_cb (K := UK) (slow_KF Ukt_nn) hf hg hh (rapid_prim _)]
  --> ⊢ Ap dUeps (w * Uw p) … (∑ i ∈ range (dUn (dUpar p % 2)), UC p i * E4 UK f g h (prim (Uo + dUpar p % 2) i))
  simp only [UP_eq] at hA
  --> hA : ∀ i < dUn (dUpar p % 2), Ap dUeps w (val (A i)) (E4 UK f g h (prim (Uo + dUpar p % 2) i))
  refine dot_ap F.1.2.2.2.1 (by norm_num [Ueta, uu]) hw ?_ hA (hC p hp)
  --> ⊢ ↑(dUn (dUpar p % 2)) * (2 * uu + 17 * (Ueta * uu)) ≤ dUeps
  have := F.1.2.2.2.2 (dUpar p % 2) (by omega); rw [uu]; /-> this : ↑(dUn (dUpar p % 2)) * (2 + 17 * Ueta) / 288230376151711744 ≤ dUeps  ⊢ ↑(dUn (dUpar p % 2)) * (2 * (1 / 288230376151711744) + 17 * (Ueta * (1 / 288230376151711744))) ≤ dUeps -/ linarith
omit F hC in
theorem Uw1 (p) : 1 ≤ Uw p := le_add_of_nonneg_right (by positivity)
theorem UB_ap {x s k} (hs : s < UM) (hk : k < dUn ((Up1 x + Up2 x + dUpar s) % 2)) : Ap dUeps (Uw s) (val (UB x s k))
    (E4 UK (UP (Up1 x)) (UP (Up2 x)) (Uorb s) (UP (2 * k + (Up1 x + Up2 x + dUpar s) % 2))) := by
  have d (l b) := dot_spec (F := Ud1 x l b s) (fun t => if 2 * t + b ≤ l then UA x l t else UA x (2 * t + b) (l / 2)) (UCn s) (fun _ _ _ => by rw [Ud1]; rfl)
  --> d : ∀ (l b k : ℕ), val (Ud1 x l b s k 0 0) = ∑ i ∈ range k, val (fmul (if 2 * i + b ≤ l then UA x l i else UA x (2 * i + b) (l / 2)) (UCn s i))
  rw [UB, if_pos hk, d, E4_r, ← one_mul (Uw s)]
  --> ⊢ Ap dUeps (1 * Uw s) (∑ i ∈ range (dUn (dUpar s % 2)), val (fmul (if 2 * i + dUpar s % 2 ≤ 2 * k + (Up1 x + Up2 x + dUpar s) % 2 then UA x … i else UA x (2 * i + dUpar s % 2) ((2 * k + (Up1 x + Up2 x + dUpar s) % 2) / 2)) (UCn s i))) (E4 UK (UP (Up1 x)) (UP (Up2 x)) (UP (2 * k + (Up1 x + Up2 x + dUpar s) % 2)) (Uorb s))
  refine Ustep F hC hs (UrP _) (UrP _) (UrP _) le_rfl fun i hi => ?_
  --> i : ℕ;  hi : i < dUn (dUpar s % 2)
  --> ⊢ Ap dUeps 1 (val …) (E4 UK (UP (Up1 x)) (UP (Up2 x)) … (UP (2 * i + dUpar s % 2)))
  split_ifs with c
  --> c : 2 * i + dUpar s % 2 ≤ 2 * k + (Up1 x + Up2 x + dUpar s) % 2  ⊢ Ap dUeps 1 (val (UA x … i)) …
  · rw [UA, if_pos ⟨by convert hk using 2 <;> omega, by convert hi using 2; omega, by omega⟩]
    --> ⊢ Ap dUeps 1 (val (Ueri (Up1 x) (Up2 x) … (2 * i + (Up1 x + Up2 x + …) % 2))) (E4 UK (UP (Up1 x)) (UP (Up2 x)) (UP (2 * k + (Up1 x + Up2 x + dUpar s) % 2)) (UP (2 * i + dUpar s % 2)))
    convert Ueri_ap F _ _ _ _ using 3; /-> ⊢ 2 * i + dUpar s % 2 = 2 * i + (Up1 x + Up2 x + (2 * k + (Up1 x + Up2 x + dUpar s) % 2)) % 2 -/ omega
  --> c : ¬2 * i + dUpar s % 2 ≤ 2 * k + (Up1 x + Up2 x + dUpar s) % 2
  --> ⊢ Ap dUeps 1 (val (UA x (2 * i + dUpar s % 2) …)) …
  · rw [UA, if_pos ⟨by convert hi using 2 <;> omega, by convert hk using 2 <;> omega, by omega⟩, E4_r]
    --> ⊢ Ap dUeps 1 (val (Ueri (Up1 x) (Up2 x) (2 * i + dUpar s % 2) (2 * … + (Up1 x + Up2 x + (2 * i + dUpar s % 2)) % 2))) (E4 UK (UP (Up1 x)) (UP (Up2 x)) (UP (2 * i + dUpar s % 2)) …)
    convert Ueri_ap F _ _ _ _ using 3; /-> ⊢ 2 * k + (Up1 x + Up2 x + dUpar s) % 2 = … + … -/ omega
theorem UC_ap {r s m k} (hr : r < UM) (hs : s ≤ r) (hm : m / 2 < dUn (m % 2)) (hk : k < dUn ((dUpar r + dUpar s + m) % 2)) :
    Ap dUeps (Uw s * Uw r) (val (UCC r s m k)) (E4 UK (Uorb r) (Uorb s) (UP m) (UP (2 * k + (dUpar r + dUpar s + m) % 2))) := by
  have d (x) := dot_spec (F := Ud2 x s r) (UB x s) (UCn r) (fun _ _ _ => by rw [Ud2]; rfl)
  --> d : ∀ (x k : ℕ), val (Ud2 x s r k 0 0) = ∑ i ∈ range k, val (fmul (UB x s i) (UCn r i))
  rw [UCC, if_pos ⟨hs, hm, hk⟩, d, E4_l, UK, E4_swap Ukt_nn (UrO _) (UrO _) (UrP _) (UrP _), Upc]
  --> ⊢ Ap dUeps (Uw s * Uw r) (∑ i ∈ range (dUn (dUpar r % 2)), val (fmul (UB (chk (dUph m …) (Up1 (dUph m (2 * k + (dUpar r + dUpar s + m) % 2))) (Up2 (dUph m (2 * k + (dUpar r + dUpar s + m) % 2))) m (2 * k + (dUpar r + dUpar s + m) % 2)) s i) (UCn r i))) (E4 (KF Unt Ukc Ukt) (UP m) (UP (2 * k + (dUpar r + dUpar s + m) % 2)) (Uorb s) (Uorb r))
  generalize dUph _ _ = h
  --> h : ℕ
  --> ⊢ Ap dUeps (Uw s * Uw r) (∑ i ∈ range (dUn (dUpar r % 2)), val (fmul (UB (chk h (Up1 h) (Up2 h) m …) s i) (UCn r i))) …
  have c := chk_spec (d1 := Up1) (d2 := Up2) (fun _ => rfl) (fun _ => rfl) h m (2 * k + (dUpar r + dUpar s + m) % 2)
  --> c : Up1 (chk h (Up1 h) (Up2 h) m (2 * k + (dUpar r + dUpar s + m) % 2)) = m ∧ Up2 (chk h (Up1 h) (Up2 h) m (2 * k + (dUpar r + dUpar s + m) % 2)) = 2 * k + (dUpar r + dUpar s + m) % 2 ∨ Up1 (chk h (Up1 h) (Up2 h) m (2 * k + (dUpar r + dUpar s + m) % 2)) = 2 * k + (dUpar r + dUpar s + m) % 2 ∧ Up2 (chk h (Up1 h) (Up2 h) m (2 * k + (dUpar r + dUpar s + m) % 2)) = m
  generalize chk _ _ _ _ _ = x at c
  --> x : ℕ
  --> c : Up1 x = m ∧ Up2 x = 2 * k + (dUpar r + dUpar s + m) % 2 ∨ Up1 x = 2 * k + (dUpar r + dUpar s + m) % 2 ∧ Up2 x = m
  --> ⊢ Ap dUeps (Uw s * Uw r) (∑ i ∈ range (dUn (dUpar r % 2)), val (fmul (UB x s i) (UCn r i))) …
  refine Ustep F hC hr (UrP _) (UrP _) (UrO _) (Uw1 _) fun i hi => ?_
  --> i : ℕ;  hi : i < dUn (dUpar r % 2)
  --> ⊢ Ap dUeps (Uw s) (val (UB x s i)) (E4 UK (UP m) … (Uorb s) (UP (2 * i + dUpar r % 2)))
  have := UB_ap F hC (x := x) (s := s) (k := i) (by omega)
  --> this : i < dUn ((Up1 x + Up2 x + dUpar s) % 2) → Ap dUeps (Uw s) (val (UB x s i)) (E4 UK (UP (Up1 x)) (UP (Up2 x)) (Uorb s) (UP (2 * i + (Up1 x + Up2 x + dUpar s) % 2)))
  rw [show (Up1 x + Up2 x + dUpar s) % 2 = dUpar r % 2 by omega] at this
  --> this : i < dUn (dUpar r % 2) → Ap dUeps (Uw s) (val (UB x s i)) (E4 UK (UP (Up1 x)) (UP (Up2 x)) (Uorb s) (UP (2 * i + dUpar r % 2)))
  rcases c with ⟨a, b⟩ | ⟨a, b⟩ <;> rw [a, b] at this
  --> this : i < dUn (dUpar r % 2) → Ap dUeps (Uw s) (val (UB x s i)) (E4 UK (UP m) (UP (2 * k + (dUpar r + dUpar s + m) % 2)) (Uorb s) (UP (2 * i + dUpar r % 2)))
  --> a : Up1 x = m;  b : Up2 x = 2 * k + (dUpar r + dUpar s + m) % 2
  · exact this hi
  --> this : i < dUn (dUpar r % 2) → Ap dUeps (Uw s) (val (UB x s i)) (E4 UK (UP (2 * k + (dUpar r + dUpar s + m) % 2)) (UP m) (Uorb s) (UP (2 * i + dUpar r % 2)))
  --> a : Up1 x = 2 * k + (dUpar r + dUpar s + m) % 2;  b : Up2 x = m
  · rw [E4_l]; /-> ⊢ Ap dUeps (Uw s) (val (UB x s i)) (E4 UK … (UP m) (Uorb s) (UP (2 * i + dUpar r % 2))) -/ exact this hi
theorem UE_ap (hP : ∀ p, Par (dUpar p) (Uorb p)) {r s q p} (hq : q < UM) (hs : s ≤ r) (hr : r ≤ q) (hp : p ≤ q) :
    Ap dUeps (Uw s * Uw r * Uw q * Uw p) (val (UE r s q p)) (E4 UK (Uorb r) (Uorb s) (Uorb q) (Uorb p)) := by
  have w2 := one_le_mul_of_one_le_of_one_le (Uw1 s) (Uw1 r)
  --> w2 : 1 ≤ Uw s * Uw r
  have w3 := one_le_mul_of_one_le_of_one_le w2 (Uw1 q)
  --> w3 : 1 ≤ Uw s * Uw r * Uw q
  have w4 := one_le_mul_of_one_le_of_one_le w3 (Uw1 p)
  --> w4 : 1 ≤ Uw s * Uw r * Uw q * Uw p
  rw [UE]; split_ifs with c
  --> c : s ≤ r ∧ r ≤ q ∧ p ≤ q ∧ (dUpar r + dUpar s + dUpar q + dUpar p) % 2 = 0
  --> ⊢ Ap dUeps (Uw s * Uw r * Uw q * Uw p) (val (Ud4 r s q p (dUn (dUpar p % 2)) 0 0)) …
  · rw [dot_spec (F := Ud4 r s q p) (UD r s q) (UCn p) (fun _ _ _ => by rw [Ud4]; rfl)]
    --> ⊢ Ap dUeps (Uw s * Uw r * Uw q * Uw p) (∑ i ∈ range (dUn (dUpar p % 2)), val (fmul (UD r s q i) (UCn p i))) …
    refine Ustep F hC (by omega) (UrO _) (UrO _) (UrO _) w3 fun i hi => ?_
    --> i : ℕ;  hi : i < dUn (dUpar p % 2)
    --> ⊢ Ap dUeps (Uw s * Uw r * Uw q) (val (UD r s q i)) (E4 UK (Uorb r) (Uorb s) (Uorb q) (UP (2 * i + dUpar p % 2)))
    have d (m) := dot_spec (F := Ud3 r s m q) (UCC r s m) (UCn q) (fun _ _ _ => by rw [Ud3]; rfl)
    --> d : ∀ (m k : ℕ), val (Ud3 r s m q k 0 0) = ∑ i ∈ range k, val (fmul (UCC r s m i) (UCn q i))
    rw [UD, show (dUpar r + dUpar s + dUpar q) % 2 = dUpar p % 2 by omega, if_pos ⟨hs, hr, hi⟩, d, E4_r]
    --> ⊢ Ap dUeps (Uw s * Uw r * Uw q) (∑ i_1 ∈ range (dUn (dUpar q % 2)), val (fmul (UCC r s (2 * i + dUpar p % 2) i_1) (UCn q i_1))) (E4 UK (Uorb r) (Uorb s) (UP (2 * i + dUpar p % 2)) (Uorb q))
    refine Ustep F hC hq (UrO _) (UrO _) (UrP _) w2 fun j hj => ?_
    --> j : ℕ;  hj : j < dUn (dUpar q % 2)
    --> ⊢ Ap dUeps (Uw s * Uw r) (val (UCC r s (2 * i + dUpar p % 2) j)) (E4 UK (Uorb r) (Uorb s) (UP (2 * i + dUpar p % 2)) (UP (2 * j + dUpar q % 2)))
    have := UC_ap F hC (m := 2 * i + dUpar p % 2) (k := j) (by omega) hs (by convert hi using 2 <;> omega)
    --> this : j < dUn ((dUpar r + dUpar s + (2 * i + dUpar p % 2)) % 2) → Ap dUeps (Uw s * Uw r) (val (UCC r s (2 * i + dUpar p % 2) j)) (E4 UK (Uorb r) (Uorb s) (UP (2 * i + dUpar p % 2)) (UP (2 * j + (dUpar r + dUpar s + (2 * i + dUpar p % 2)) % 2)))
    rw [show (dUpar r + dUpar s + (2 * i + dUpar p % 2)) % 2 = dUpar q % 2 by omega] at this
    --> this : j < dUn (dUpar q % 2) → Ap dUeps (Uw s * Uw r) … (E4 UK (Uorb r) (Uorb s) (UP (2 * i + dUpar p % 2)) (UP (2 * j + dUpar q % 2)))
    exact this hj
  --> c : ¬(s ≤ r ∧ r ≤ q ∧ p ≤ q ∧ (dUpar r + dUpar s + dUpar q + dUpar p) % 2 = 0)
  --> ⊢ Ap dUeps (Uw s * Uw r * Uw q * Uw p) (val 0) (E4 UK (Uorb r) (Uorb s) (Uorb q) (Uorb p))
  · rw [UK, E4_par (hP r) (hP s) (hP q) (hP p) (by omega), val_zero]
    --> ⊢ Ap dUeps (Uw s * Uw r * Uw q * Uw p) 0 0
    have : 0 ≤ dUeps := le_trans (by positivity) F.1.2.2.1
    refine ⟨?_, ?_, w4⟩ <;> simp only [sub_self, abs_zero] <;> nlinarith
theorem UEE_ap (hP : ∀ p, Par (dUpar p) (Uorb p)) {r s q p} (hr : r < UM) (hs : s < UM) (hq : q < UM) (hp : p < UM) :
    |val (UEE r s q p) - E4 UK (Uorb r) (Uorb s) (Uorb q) (Uorb p)| ≤ dUeps * (Uw r * Uw s * (Uw q * Uw p)) := by
  have e (a b) : Uorb (max a b) * Uorb (min a b) = Uorb a * Uorb b := fn_max_mul_fn_min ..
  rw [E4, ← e r, ← e q, ← fn_max_mul_fn_min Uw r, ← fn_max_mul_fn_min Uw q, ← E4, UEE]; split_ifs with c
  --> c : max r s ≤ max q p
  --> ⊢ |val (UE (max r s) (min r s) (max q p) (min q p)) - E4 UK (Uorb (max r s)) (Uorb (min r s)) (Uorb (max q p)) (Uorb (min q p))| ≤ dUeps * (Uw (max r s) * Uw (min r s) * (Uw (max q p) * Uw (min q p)))
  · exact (UE_ap F hC hP (by omega) (by omega) c (by omega)).1.trans_eq (by ring)
  --> c : ¬max r s ≤ max q p
  --> ⊢ |val (UE (max q p) (min q p) (max r s) (min r s)) - E4 UK (Uorb (max r s)) (Uorb (min r s)) (Uorb (max q p)) (Uorb (min q p))| ≤ dUeps * (Uw (max r s) * Uw (min r s) * (Uw (max q p) * Uw (min q p)))
  · rw [UK, E4_swap Ukt_nn (UrO _) (UrO _) (UrO _) (UrO _)]
    --> ⊢ |… - E4 (KF Unt Ukc Ukt) (Uorb (max q p)) (Uorb (min q p)) (Uorb (max r s)) (Uorb (min r s))| ≤ …
    exact (UE_ap F hC hP (by omega) (by omega) (by omega) (by omega)).1.trans_eq (by ring)
end

theorem parU (F : UE.Facts) (p) : Par (dUpar p) (Uorb p) := by
  rw [Par, ← sgn_mod]; /-> ⊢ ∀ (x : Space), Uorb p (rf x) = sgn (dUpar p % 2) * Uorb p x -/ exact par_cb fun k hk => par_prim (F.2.1.2 _ (by omega) k hk)
theorem Uip (b c d) : ip (cb (dUn b) c (prim (6 + b))) (cb (dUn b) d (prim (6 + b))) = bl (dUn b) (dUn b) (Uh0 0 b) c d := by
  rw [ip_cbcb (rapid_prim _) (rapid_prim _)]; /-> ⊢ bl (dUn b) (dUn b) (fun i j => ip (prim (6 + b) i) (prim (6 + b) j)) c d = bl (dUn b) (dUn b) (Uh0 0 b) c d -/ simp only [bl, sum_range, Uh0, Fin.is_lt, and_self, if_true, ov_eq, prim]
def ub (b q : ℕ) := cb (dUn b) (UCm b q) (prim (6 + b))
theorem rub (b q) : Rapid (ub b q) := rapid_cb (rapid_prim _)
theorem Uip' (b c d) : ip (cb UM c (ub b)) (cb UM d (ub b)) = bl UM UM (UO b) c d := by
  rw [ip_cbcb (rub b) (rub b)]; simp only [ub, Uip]; /-> ⊢ bl UM UM (fun i j => bl (dUn b) (dUn b) (Uh0 0 b) (UCm b i) (UCm b j)) c d = bl UM UM (UO b) c d -/ rfl
theorem Uorb_eq (p) : Uorb p = cb UM (GS p 3) (ub (dUpar p % 2)) := (cb_cb _).symm
theorem ortho (F : UE.Facts) (p) : p < UM → ∀ q ≤ p, ip (Uorb p) (Uorb q) = if p = q then 1 else 0 := by
  induction p using Nat.strong_induction_on with
  | _ p ih =>
  --> ih : ∀ m < p, m < UM → ∀ q ≤ m, ip (Uorb m) (Uorb q) = if m = q then 1 else 0
  intro hp q hq
  --> hp : p < UM;  q : ℕ;  hq : q ≤ p
  let f (c : ℕ → ℝ) := cb UM c (ub (dUpar p % 2))
  have rf (c) : Rapid (f c) := rapid_cb (rub _)
  have sc {g} (hg : Rapid g) : ip (Uorb p) g = ip (f (GS p 1)) g / √(GS p 2 0) := by
    rw [Uorb_eq, ip_cb (rub _) hg, ip_cb (rub _) hg, sum_div]; sums; rw [GS.eq_1 p 3]; norm_num; /-> x✝ : x✝¹ ∈ range UM  ⊢ GS p 1 x✝¹ / √(GS p 2 0) * ip (ub (dUpar p % 2) x✝¹) g = GS p 1 x✝¹ * ip (ub (dUpar p % 2) x✝¹) g / √(GS p 2 0) -/ ring
  rw [sc (UrO _)]; split_ifs with e
  --> e : p = q  ⊢ ip (f (GS p 1)) (Uorb q) / √(GS p 2 0) = 1
  · subst e; rw [ip_comm, sc (rf _), div_div, mul_self_sqrt (F.2.1.1 p hp).1.le, div_eq_one_iff_eq (F.2.1.1 p hp).1.ne', Uip', GS.eq_1 p 2]; /-> hq : p ≤ p  ⊢ bl UM UM (UO (dUpar p % 2)) (GS p 1) (GS p 1) = if 2 = 0 then if 0 < p then if dUpar 0 % 2 = dUpar p % 2 then ∑ l ∈ range UM, GS 0 3 l * UO (dUpar p % 2) l p else 0 else 0 else if 2 = 1 then (if 0 = p then 1 else 0) - ∑ q ∈ range p, GS p 0 q * GS q 3 0 else if 2 = 2 then if 0 = 0 then ∑ m ∈ range UM, GS p 1 m * ∑ l ∈ range UM, GS p 1 l * UO (dUpar p % 2) m l else 0 else GS p 1 0 / √(GS p 2 0) -/ rfl
  --> e : ¬p = q  ⊢ ip (f (GS p 1)) (Uorb q) / √(GS p 2 0) = 0
  have lt : q < p := by omega
  by_cases pq : dUpar q % 2 = dUpar p % 2
  swap; rw [← sc (UrO _)]; /-> pq : ¬dUpar q % 2 = dUpar p % 2  ⊢ ip (Uorb p) (Uorb q) = 0 -/ exact ip_par (parU F p) (parU F q) (Ne.symm pq)
  --> pq : dUpar q % 2 = dUpar p % 2
  have o (r) (h : dUpar r % 2 = dUpar p % 2) : f (GS r 3) = Uorb r := by rw [Uorb_eq, h]
  have : ip (f (GS p 1)) (Uorb q) = ip (f fun k => if k = p then 1 else 0) (Uorb q) - ∑ r ∈ range p, GS p 0 r * ip (f (GS r 3)) (Uorb q) := by
    simp only [f, ip_cb (rub _) (UrO q)]; rw [← mv_dot, ← sum_sub_distrib]; refine sum_congr rfl fun k hk => ?_
    --> k : ℕ;  hk : k ∈ range UM
    --> ⊢ GS p 1 k * ip (ub (dUpar p % 2) k) (Uorb q) = (if k = p then 1 else 0) * ip (ub (dUpar p % 2) k) (Uorb q) - mv p (GS p 0) (fun x => GS x 3) k * ip (ub (dUpar p % 2) k) (Uorb q)
    rw [GS.eq_1 p 1]; /-> ⊢ (if 1 = 0 then if k < p then if dUpar k % 2 = dUpar p % 2 then ∑ l ∈ range UM, GS k 3 l * UO (dUpar p % 2) l p else 0 else 0 else if 1 = 1 then (if k = p then 1 else 0) - ∑ q ∈ range p, GS p 0 q * GS q 3 k else if 1 = 2 then if k = 0 then ∑ m ∈ range UM, GS p 1 m * ∑ l ∈ range UM, GS p 1 l * UO (dUpar p % 2) m l else 0 else GS p 1 k / √(GS p 2 0)) * ip (ub (dUpar p % 2) k) (Uorb q) = … -/ simp [mem_range.1 hk, mv, sub_mul]
  rw [this, sum_eq_single_of_mem q (mem_range.2 lt), o q pq, ih q lt (by omega) q le_rfl, if_pos rfl, ← o q pq, ip_comm, Uip', GS.eq_1 p 0]
  · simp [lt, pq, bl, hp]
  --> ⊢ ∀ b ∈ range p, b ≠ q → GS p 0 b * ip (f (GS b 3)) (Uorb q) = 0
  intro r hr ne; rw [mem_range] at hr
  --> r : ℕ;  hr : r < p;  ne : r ≠ q  ⊢ GS p 0 r * ip (f (GS r 3)) (Uorb q) = 0
  by_cases h : dUpar r % 2 = dUpar p % 2
  --> h : dUpar r % 2 = dUpar p % 2
  · rw [o r h]; rcases le_total q r with l | l
    --> l : q ≤ r  ⊢ GS p 0 r * ip (Uorb r) (Uorb q) = 0
    · rw [ih r hr (by omega) q l, if_neg ne, mul_zero]
    --> l : r ≤ q  ⊢ GS p 0 r * ip (Uorb r) (Uorb q) = 0
    · rw [ip_comm, ih q lt (by omega) r l, if_neg ne.symm, mul_zero]
  --> h : ¬dUpar r % 2 = dUpar p % 2
  · rw [GS.eq_1 p 0]; /-> ⊢ (if 0 = 0 then if r < p then if dUpar r % 2 = dUpar p % 2 then ∑ l ∈ range UM, GS r 3 l * UO (dUpar p % 2) l p else 0 else 0 else if 0 = 1 then (if r = p then 1 else 0) - ∑ q ∈ range p, GS p 0 q * GS q 3 r else if 0 = 2 then if r = 0 then ∑ m ∈ range UM, GS p 1 m * ∑ l ∈ range UM, GS p 1 l * UO (dUpar p % 2) m l else 0 else GS p 1 r / √(GS p 2 0)) * ip (f (GS r 3)) (Uorb q) = 0 -/ simp [h]
end Y
end
end

-- Module Cid
section
noncomputable section
set_option maxHeartbeats 400000
namespace Y.Cid
open QM QM.CI Finset
variable {n : ℕ}
abbrev O := Fin 17
def A (a : Fin n) := ann (17 + a)
def C (a : Fin n) := cre (17 + a)
def H (i : O) := ann i
def K (i : O) := cre i
def Φ : CI.Vec := basis (range 17)
variable (a b c d : Fin n) (i j k l : O) (u w : CI.Vec)
theorem AC : A a (C b u) = (if a = b then u else 0) - C b (A a u) := by simp [A, C, ann_cre, Fin.val_inj]
theorem KH : K i (H j u) = (if i = j then u else 0) - H j (K i u) := by simp [K, H, ann_cre, Fin.val_inj, eq_comm (a := j)]
theorem AH : A a (H i u) = -H i (A a u) := ann_ann ..
theorem KC : K i (C a u) = -C a (K i u) := cre_cre ..
theorem AΦ : A a Φ = 0 := by simp [A, Φ, ann_basis]
theorem KΦ : K i Φ = 0 := by simp [K, Φ, cre_basis]
local notation "dt" => dot (17 + n)
theorem dC : dt (C a u) w = dt u (A a w) := dot_cre (by omega) ..
theorem dH : dt (H i u) w = dt u (K i w) := by rw [dot_comm, dot_comm u]; /-> ⊢ (dt w) ((H i) u) = (dt ((K i) w)) u -/ exact (dot_cre (by omega) ..).symm
theorem dΦ : dt Φ Φ = 1 := by rw [Φ, dot_basis (range_mono (by omega))]; /-> ⊢ basis (range 17) (range 17) = 1 -/ simp [basis]
theorem dH' : dt u (H i w) = dt (K i u) w := by rw [dot_comm, dH, dot_comm]
theorem dC' : dt u (C a w) = dt (A a u) w := by rw [dot_comm, dC, dot_comm]
theorem mi {V W : Type} [AddCommGroup V] [Module ℝ V] [AddCommGroup W] [Module ℝ W] (f : V →ₗ[ℝ] W) (p : Prop) [Decidable p] (x) :
    f (if p then x else 0) = if p then f x else 0 := by split_ifs <;> simp
structure Amp (n : ℕ) where
  t : Fin n → Fin n → O → O → ℝ
  ab : ∀ a b i j, t a b i j = -t b a i j
  ij : ∀ a b i j, t a b i j = -t a b j i
variable (T : Amp n)
def U := ∑ i, ∑ j, T.t a b i j • H i (H j Φ)
def v := Φ + ∑ a, ∑ b, C a (C b (U a b T))
theorem AU : A c (U a b T) = 0 := by simp [U, AH, AΦ]
theorem KU : K i (U a b T) = (2 : ℝ) • ∑ j, T.t a b i j • H j Φ := by
  simp [U, KH, KΦ, mi, smul_sub, T.ij a b _ i, two_smul, sum_add_distrib]
theorem Av : A a (v T) = (2 : ℝ) • ∑ b, C b (U a b T) := by
  have (b : Fin n) : U b a T = -U a b T := by simp [U, T.ab b a]
  simp [v, AC, AU, AΦ, mi, this, two_smul, sum_add_distrib]
theorem AAv : A b (A a (v T)) = (2 : ℝ) • U a b T := by simp [Av, AC, AU]
theorem KKU : K j (K i (U a b T)) = (2 * T.t a b i j) • Φ := by simp [KU, KH, KΦ, mul_smul]
theorem dU : dt (U a b T) w = ∑ i, ∑ j, T.t a b i j * dt Φ (K j (K i w)) := by simp [U, dH]
theorem dΦv : dt Φ (v T) = 1 := by simp [v, dΦ, dC', AΦ]
def Lv := ∑ i, ∑ j, T.t a b i j * T.t c d i j
def Lo := ∑ a, ∑ b, T.t a b i j * T.t a b k l
def Lr := ∑ b, ∑ j, T.t a b i j * T.t c b k j
theorem UU : dt (U a b T) (U c d T) = 2 * Lv a b c d T := by simp only [dU, KKU, map_smul, dΦ, Lv, mul_sum, smul_eq_mul]; /-> ⊢ ∑ x, ∑ x_1, T.t a b x x_1 * (2 * T.t c d x x_1 * 1) = ∑ x, ∑ i, 2 * (T.t a b x i * T.t c d x i) -/ sring
theorem g_vv : dt (A a (v T)) (A c (v T)) = 8 * ∑ b, Lv a b c b T := by
  rw [Av a]; simp [dC, AAv, UU, ← mul_sum]; /-> ⊢ 2 * (2 * (2 * ∑ i, Lv a i c i T)) = 8 * ∑ i, Lv a i c i T -/ ring
theorem nrm : dt (v T) (v T) = 1 + 4 * ∑ a, ∑ b, Lv a b a b T := by
  nth_rw 1 [v]; simp [dC, AAv, UU, dΦv, ← mul_sum]; /-> ⊢ 2 * (2 * ∑ i, ∑ i_1, Lv i i_1 i i_1 T) = 4 * ∑ a, ∑ b, Lv a b a b T -/ ring
theorem vvvv : dt (A b (A a (v T))) (A d (A c (v T))) = 8 * Lv a b c d T := by simp [AAv, UU]; /-> ⊢ 2 * (2 * (2 * Lv a b c d T)) = 8 * Lv a b c d T -/ ring
theorem AK : A a (K i u) = -K i (A a u) := by rw [A, K, ann_cre, if_neg (by omega), zero_sub]
theorem dKv : dt (K i (v T)) w = ∑ a, ∑ b, dt (K i (U a b T)) (A b (A a w)) := by simp [v, KΦ, KC, dC]
theorem dKKv : dt (K j (K i (v T))) w = ∑ a, ∑ b, 2 * T.t a b i j * dt Φ (A b (A a w)) := by simp [v, KΦ, KC, dC, KKU]
theorem dKAv : dt (K i (A a (v T))) w = -2 * ∑ b, dt (K i (U a b T)) (A b w) := by simp [Av, KC, dC]
theorem KUKU : dt (K i (U a b T)) (K k (U c d T)) = 4 * ∑ j, T.t a b i j * T.t c d k j := by
  rw [KU a]; simp [dH, KKU, dΦ, mul_sum]; /-> ⊢ ∑ i_1, 2 * (T.t a b i i_1 * (2 * T.t c d k i_1)) = ∑ i_1, 4 * (T.t a b i i_1 * T.t c d k i_1) -/ sring
theorem e_oo : dt (K i (v T)) (K k (v T)) = 8 * ∑ a, Lr a a i k T := by simp [dKv, AK, AAv, KUKU, Lr, ← mul_sum]; /-> ⊢ 2 * (4 * ∑ i_1, ∑ i_2, ∑ j, T.t i_1 i_2 i j * T.t i_1 i_2 k j) = 8 * ∑ a, ∑ b, ∑ j, T.t a b i j * T.t a b k j -/ ring
theorem KKKK : dt (K j (K i (v T))) (K l (K k (v T))) = 8 * Lo i j k l T := by simp [dKKv, AK, AAv, KKU, dΦ, Lo, mul_sum]; /-> ⊢ ∑ x, ∑ x_1, 2 * T.t x x_1 i j * (2 * (2 * T.t x x_1 k l)) = ∑ x, ∑ i_1, 8 * (T.t x i_1 i j * T.t x i_1 k l) -/ sring
theorem KAKA : dt (K i (A a (v T))) (K k (A c (v T))) = 16 * Lr a c i k T := by simp [dKAv, AK, AAv, KUKU, Lr, ← mul_sum]; /-> ⊢ 2 * (2 * (4 * ∑ i_1, ∑ j, T.t a i_1 i j * T.t c i_1 k j)) = 16 * ∑ i_1, ∑ j, T.t a i_1 i j * T.t c i_1 k j -/ ring
theorem HH : dt (H i u) (H k w) = (if i = k then dt u w else 0) - dt (K k u) (K i w) := by rw [dH, KH, map_sub, mi, dH']
theorem g_vo : dt (A a (v T)) (H i (v T)) = 0 := by
  rw [dH', dKAv]; /-> ⊢ -2 * ∑ b, (dt ((K i) (U a b T))) ((A b) (v T)) = 0 -/ simp [Av, dC', AK, AU]
theorem vovo : dt (H i (A a (v T))) (H k (A c (v T))) = (if i = k then dt (A a (v T)) (A c (v T)) else 0) - 16 * Lr a c k i T := by rw [HH, KAKA]
theorem vvoo : dt (A b (A a (v T))) (H j (H i (v T))) = 4 * T.t a b j i := by simp [AAv, dH', KKU, dΦv]; /-> ⊢ 2 * (2 * T.t a b j i) = 4 * T.t a b j i -/ ring
theorem vvvo : dt (A b (A a (v T))) (H k (A c (v T))) = 0 := by rw [dH', AAv]; /-> ⊢ (dt ((K k) (2 • U a b T))) ((A c) (v T)) = 0 -/ simp [Av, dC', AK, AU]
theorem vooo : dt (H i (A a (v T))) (H l (H k (v T))) = 0 := by
  have z : dt (K k (K l (A a (v T)))) (K i (v T)) = 0 := by rw [dot_comm, dKv]; /-> ⊢ ∑ a_1, ∑ b, (dt ((K i) (U a_1 b T))) ((A b) ((A a_1) ((K k) ((K l) ((A a) (v T)))))) = 0 -/ simp [AK, AAv, AU]
  rw [HH, g_vo, KH, map_sub, mi, ← dH' l _ (v T), g_vo, dH', z]; /-> ⊢ (if i = l then 0 else 0) - ((if i = k then 0 else 0) - 0) = 0 -/ simp
theorem oooo : dt (H j (H i (v T))) (H l (H k (v T))) = (if j = l then dt (H i (v T)) (H k (v T)) else 0) - (if j = k then dt (H i (v T)) (H l (v T)) else 0) +
    (if i = l then dt (K k (v T)) (K j (v T)) else 0) - (if i = k then dt (K l (v T)) (K j (v T)) else 0) + 8 * Lo l k j i T := by
  rw [dH j, KH j l, KH j k]; simp only [map_sub, mi]
  --> ⊢ … - ((if j = k then (dt ((H i) (v T))) ((H l) (v T)) else 0) - (dt ((H i) (v T))) ((H l) ((H k) ((K j) (v T))))) = ((((if j = l then (dt ((H i) (v T))) ((H k) (v T)) else 0) - …) + …) - …) + 8 * Lo l k j i T
  rw [HH i l _ (H k _), KH i k]; simp only [map_sub, mi]; rw [dH' k (v T), dH' k (K l _), KKKK]; /-> ⊢ … - (… - ((if i = l then (dt ((K k) (v T))) ((K j) (v T)) else 0) - ((if i = k then (dt ((K l) (v T))) ((K j) (v T)) else 0) - 8 * Lo l k j i T))) = … -/ ring
theorem v_mem : v T ∈ sector (17 + n) (· % 2) 9 8 ∨ ∃ (a b : Fin n) (i j : O), T.t a b i j ≠ 0 ∧ (17 + a.1) % 2 + (17 + b.1) % 2 ≠ i.1 % 2 + j.1 % 2 := by
  rw [or_iff_not_imp_right]; intro h; push Not at h
  --> h : ∀ (a b : Fin n) (i j : O), T.t a b i j ≠ 0 → (17 + ↑a) % 2 + (17 + ↑b) % 2 = ↑i % 2 + ↑j % 2
  --> ⊢ v T ∈ sector (17 + n) (fun x => x % 2) 9 8
  have z : Φ ∈ sector (17 + n) (· % 2) 9 8 := basis_mem ⟨range_mono (by omega), by decide, by decide, by decide⟩
  simp only [v, U, map_sum, map_smul]
  --> ⊢ Φ + ∑ x, ∑ x_1, ∑ x_2, ∑ x_3, T.t x x_1 x_2 x_3 • (C x) ((C x_1) ((H x_2) ((H x_3) Φ))) ∈ …
  refine add_mem z (sum_mem fun a _ => sum_mem fun b _ => sum_mem fun i _ => sum_mem fun j _ => ?_)
  --> a : Fin n;  x✝³ : a ∈ univ;  b : Fin n;  x✝² : b ∈ univ;  i : O;  x✝¹ : i ∈ univ;  j : O
  --> x✝ : j ∈ univ  ⊢ T.t a b i j • (C a) ((C b) ((H i) ((H j) Φ))) ∈ sector (17 + n) (fun x => x % 2) 9 8
  by_cases t : T.t a b i j = 0
  --> t : T.t a b i j = 0
  · simp [t]
  --> t : ¬T.t a b i j = 0
  have s := h a b i j t; refine Submodule.smul_mem _ _ ?_
  --> s : (17 + ↑a) % 2 + (17 + ↑b) % 2 = ↑i % 2 + ↑j % 2
  --> ⊢ (C a) ((C b) ((H i) ((H j) Φ))) ∈ sector (17 + n) (fun x => x % 2) 9 8
  have e (i j : O) (p : (17 + b.1) % 2 = i.1 % 2) (q : (17 + a.1) % 2 = j.1 % 2) : C a (C b (H i (H j Φ))) ∈ sector (17 + n) (· % 2) 9 8 := by
    have := excite_mem (p := 17 + b) (q := i) (excite_mem (p := 17 + a) (q := j) z (by omega) q) (by omega) p
    --> this : (cre (17 + ↑b)) ((ann ↑i) ((cre (17 + ↑a)) ((ann ↑j) Φ))) ∈ sector (17 + n) (fun x => x % 2) 9 8
    rwa [ann_cre, if_neg (by omega), zero_sub, map_neg, ← cre_cre] at this
  by_cases p : (17 + b.1) % 2 = i.1 % 2
  --> p : (17 + ↑b) % 2 = ↑i % 2
  · exact e i j p (by omega)
  --> p : ¬(17 + ↑b) % 2 = ↑i % 2
  · rw [show H i (H j Φ) = -H j (H i Φ) from ann_ann .., map_neg, map_neg]; /-> ⊢ -(C a) ((C b) ((H j) ((H i) Φ))) ∈ sector (17 + n) (fun x => x % 2) 9 8 -/ exact neg_mem (e j i (by omega) (by omega))
end Y.Cid
end
end

-- Module Up
def Up.Facts : Prop :=
  ((((17 : ℕ) + Numerics.«nv») = ((2 : ℕ) * Numerics.«UM»)) ∧ (∀ «p» : ℕ, «p» < ((17 : ℕ) + Numerics.«nv») → (∀ «q» : ℕ, «q» < ((17 : ℕ) + Numerics.«nv») → ((((Numerics.«dUpar» («q» / (2 : ℕ))) % (2 : ℕ)) = ((Numerics.«dUpar» («p» / (2 : ℕ))) % (2 : ℕ))) ∨ ((Numerics.«u1» «p» «q») = (0 : ℝ)))))) ∧
  (∀ «a» : ℕ, «a» < Numerics.«nv» → (∀ «b» : ℕ, «b» < Numerics.«nv» → (∀ «i» : ℕ, «i» < (17 : ℕ) → (∀ «j» : ℕ, «j» < (17 : ℕ) → ((((Numerics.«TN» «a» «b» «i» «j») + (Numerics.«TN» «b» «a» «i» «j»)) = (8388608 : ℕ)) ∧ ((((Numerics.«TN» «a» «b» «i» «j») + (Numerics.«TN» «a» «b» «j» «i»)) = (8388608 : ℕ)) ∧ (((Numerics.«TN» «a» «b» «i» «j») = (4194304 : ℕ)) ∨ (((((17 : ℕ) + «a») % (2 : ℕ)) + (((17 : ℕ) + «b») % (2 : ℕ))) = ((«i» % (2 : ℕ)) + («j» % (2 : ℕ))))))))))) ∧
  True
section
noncomputable section
set_option maxHeartbeats 400000
namespace Y
open QM Numerics QM.CI
open Finset hiding val
theorem cov_eq (n m : ℕ) (A B : ℕ → ℕ → ℕ) : cov (n * m) (∑ i ∈ range n, ∑ j ∈ range m, A i j * B i j) (∑ i ∈ range n, ∑ j ∈ range m, A i j)
    (∑ i ∈ range n, ∑ j ∈ range m, B i j) = ∑ i : Fin n, ∑ j : Fin m, dts * ((A i j : ℝ) - 4194304) * (dts * ((B i j : ℝ) - 4194304)) := by
  have (x y : ℝ) : dts * (x - 4194304) * (dts * (y - 4194304)) = dts ^ 2 * (x * y + 17592186044416 - 4194304 * (x + y)) := by ring
  simp only [this, ← mul_sum, sum_sub_distrib, sum_add_distrib, sum_const, card_univ, Fintype.card_fin, nsmul_eq_mul, cov, sum_range]; push_cast; /-> ⊢ dts ^ 2 * (∑ x, ∑ x_1, ↑(A ↑x ↑x_1) * ↑(B ↑x ↑x_1) + ↑n * ↑m * 17592186044416 - 4194304 * (∑ x, ∑ x_1, ↑(A ↑x ↑x_1) + ∑ x, ∑ x_1, ↑(B ↑x ↑x_1))) = dts ^ 2 * (∑ x, ∑ x_1, ↑(A ↑x ↑x_1) * ↑(B ↑x ↑x_1) + ↑m * (↑n * 17592186044416) - 4194304 * (∑ x, ∑ x_1, ↑(A ↑x ↑x_1) + ∑ x, ∑ x_1, ↑(B ↑x ↑x_1))) -/ ring
def amp (F : Up.Facts) : Cid.Amp nv where
  t a b i j := Numerics.tt a b i j
  ab a b i j := by
    --> ⊢ tt ↑a ↑b ↑i ↑j = -tt ↑b ↑a ↑i ↑j
    have := congrArg (Nat.cast (R := ℝ)) (F.2.1 a a.2 b b.2 i i.2 j j.2).1; push_cast at this; unfold Numerics.tt; /-> this : ↑(TN ↑a ↑b ↑i ↑j) + ↑(TN ↑b ↑a ↑i ↑j) = 8388608  ⊢ dts * (↑(TN ↑a ↑b ↑i ↑j) - 4194304) = -(dts * (↑(TN ↑b ↑a ↑i ↑j) - 4194304)) -/ linear_combination dts * this
  ij a b i j := by
    --> ⊢ tt ↑a ↑b ↑i ↑j = -tt ↑a ↑b ↑j ↑i
    have := congrArg (Nat.cast (R := ℝ)) (F.2.1 a a.2 b b.2 i i.2 j j.2).2.1; push_cast at this; unfold Numerics.tt; /-> this : ↑(TN ↑a ↑b ↑i ↑j) + ↑(TN ↑a ↑b ↑j ↑i) = 8388608  ⊢ dts * (↑(TN ↑a ↑b ↑i ↑j) - 4194304) = -(dts * (↑(TN ↑a ↑b ↑j ↑i) - 4194304)) -/ linear_combination dts * this
variable (F : Up.Facts)
theorem eLv (a b c d) : Cid.Lv a b c d (amp F) = nLv a b c d := (cov_eq 17 17 (TN a b) (TN c d)).symm
theorem eLo (i j k l) : Cid.Lo i j k l (amp F) = nLo i j k l := (cov_eq nv nv (TN · · i j) (TN · · k l)).symm
theorem eLr (a c i k) : Cid.Lr a c i k (amp F) = nLr a c i k := (cov_eq nv 17 (TN a · i ·) (TN c · k ·)).symm
theorem eN : dot (17 + nv) (Cid.v (amp F)) (Cid.v (amp F)) = Nrm := by simp only [Cid.nrm, eLv, Nrm, sum_range]
theorem eeo (i k) : dot (17 + nv) (Cid.K i (Cid.v (amp F))) (Cid.K k (Cid.v (amp F))) = eo i k := by simp only [Cid.e_oo, eLr, eo, sum_range]
theorem ov_cases {p} (hp : p < 17 + nv) : (∃ i : Cid.O, p = i) ∨ ∃ a : Fin nv, p = 17 + a :=
  if h : p < 17 then .inl ⟨⟨p, h⟩, rfl⟩ else .inr ⟨⟨p - 17, by omega⟩, by simp; /-> ⊢ p = 17 + (p - 17) -/ omega⟩
theorem nlt (a : ℕ) : ¬17 + a < 17 := by omega
theorem eu1 {p q} (hp : p < 17 + nv) (hq : q < 17 + nv) : dot (17 + nv) (ann p (Cid.v (amp F))) (ann q (Cid.v (amp F))) = u1 p q := by
  rcases ov_cases hp with ⟨p, rfl⟩ | ⟨p, rfl⟩ <;> rcases ov_cases hq with ⟨q, rfl⟩ | ⟨q, rfl⟩ <;>
    simp only [u1, Fin.is_lt, nlt, if_true, if_false, Nat.add_sub_cancel_left, Fin.val_inj]
  --> p : Cid.O;  hp : ↑p < 17 + nv;  q : Cid.O;  hq : ↑q < 17 + nv
  --> ⊢ ((dot (17 + nv)) ((ann ↑p) (Cid.v (amp F)))) ((ann ↑q) (Cid.v (amp F))) = (if p = q then Nrm else 0) - eo ↑q ↑p
  · rw [← eN F, ← eeo F]; /-> ⊢ … = (if p = q then ((dot (17 + nv)) (Cid.v (amp F))) (Cid.v (amp F)) else 0) - ((dot (17 + nv)) ((Cid.K q) (Cid.v (amp F)))) ((Cid.K p) (Cid.v (amp F))) -/ exact Cid.HH ..
  --> p : Cid.O;  hp : ↑p < 17 + nv;  q : Fin nv;  hq : 17 + ↑q < 17 + nv
  --> ⊢ ((dot (17 + nv)) ((ann ↑p) (Cid.v (amp F)))) ((ann (17 + ↑q)) (Cid.v (amp F))) = 0
  · rw [dot_comm]; /-> ⊢ ((dot (17 + nv)) ((ann (17 + ↑q)) (Cid.v (amp F)))) ((ann ↑p) (Cid.v (amp F))) = 0 -/ exact Cid.g_vo ..
  --> p : Fin nv;  hp : 17 + ↑p < 17 + nv;  q : Cid.O;  hq : ↑q < 17 + nv
  --> ⊢ ((dot (17 + nv)) ((ann (17 + ↑p)) (Cid.v (amp F)))) ((ann ↑q) (Cid.v (amp F))) = 0
  · exact Cid.g_vo ..
  --> p : Fin nv;  hp : 17 + ↑p < 17 + nv;  q : Fin nv;  hq : 17 + ↑q < 17 + nv
  --> ⊢ ((dot (17 + nv)) ((ann (17 + ↑p)) (Cid.v (amp F)))) ((ann (17 + ↑q)) (Cid.v (amp F))) = 8 * ∑ x ∈ range nv, nLv (↑p) x (↑q) x
  · simp only [sum_range, ← eLv F]; /-> ⊢ … = 8 * ∑ x, Cid.Lv p x q x (amp F) -/ exact Cid.g_vv ..
theorem eu2 {p q r s} (hp : p < 17 + nv) (hq : q < 17 + nv) (hr : r < p) (hs : s < q) :
    dot (17 + nv) (ann r (ann p (Cid.v (amp F)))) (ann s (ann q (Cid.v (amp F)))) = u2 p r q s := by
  rcases ov_cases (hr.trans hp) with ⟨r, rfl⟩ | ⟨r, rfl⟩ <;> rcases ov_cases (hs.trans hq) with ⟨s, rfl⟩ | ⟨s, rfl⟩ <;>
  rcases ov_cases hp with ⟨p, rfl⟩ | ⟨p, rfl⟩ <;> rcases ov_cases hq with ⟨q, rfl⟩ | ⟨q, rfl⟩ <;>
    first | (exfalso; have := p.2; have := q.2; omega) | simp (disch := omega) only [u2, Fin.is_lt, nlt, if_true, if_false, Nat.add_sub_cancel_left, Fin.val_inj, ← eu1 F, ← eeo F, ← eLo F, ← eLr F, ← eLv F]
  --> r s p : Cid.O;  hp : ↑p < 17 + nv;  hr : ↑r < ↑p;  q : Cid.O;  hq : ↑q < 17 + nv;  hs : ↑s < ↑q
  --> ⊢ (long)
  · exact Cid.oooo ..
  --> r s p : Cid.O;  hp : ↑p < 17 + nv;  hr : ↑r < ↑p;  q : Fin nv;  hq : 17 + ↑q < 17 + nv
  --> hs : ↑s < 17 + ↑q
  --> ⊢ ((dot (17 + nv)) ((ann ↑r) ((ann ↑p) (Cid.v (amp F))))) ((ann ↑s) ((ann (17 + ↑q)) (Cid.v (amp F)))) = 0
  · rw [dot_comm]; /-> ⊢ ((dot (17 + nv)) ((ann ↑s) ((ann (17 + ↑q)) (Cid.v (amp F))))) ((ann ↑r) ((ann ↑p) (Cid.v (amp F)))) = 0 -/ exact Cid.vooo ..
  --> r s : Cid.O;  p : Fin nv;  hp : 17 + ↑p < 17 + nv;  hr : ↑r < 17 + ↑p;  q : Cid.O;  hq : ↑q < 17 + nv
  --> hs : ↑s < ↑q
  --> ⊢ ((dot (17 + nv)) ((ann ↑r) ((ann (17 + ↑p)) (Cid.v (amp F))))) ((ann ↑s) ((ann ↑q) (Cid.v (amp F)))) = 0
  · exact Cid.vooo ..
  --> r s : Cid.O;  p : Fin nv;  hp : 17 + ↑p < 17 + nv;  hr : ↑r < 17 + ↑p;  q : Fin nv
  --> hq : 17 + ↑q < 17 + nv;  hs : ↑s < 17 + ↑q
  --> ⊢ ((dot (17 + nv)) ((ann ↑r) ((ann (17 + ↑p)) (Cid.v (amp F))))) ((ann ↑s) ((ann (17 + ↑q)) (Cid.v (amp F)))) = (if r = s then ((dot (17 + nv)) ((ann (17 + ↑p)) (Cid.v (amp F)))) ((ann (17 + ↑q)) (Cid.v (amp F))) else 0) - 16 * Cid.Lr p q s r (amp F)
  · exact Cid.vovo ..
  --> r : Cid.O;  s : Fin nv;  p : Cid.O;  hp : ↑p < 17 + nv;  hr : ↑r < ↑p;  q : Fin nv
  --> hq : 17 + ↑q < 17 + nv;  hs : 17 + ↑s < 17 + ↑q
  --> ⊢ ((dot (17 + nv)) ((ann ↑r) ((ann ↑p) (Cid.v (amp F))))) ((ann (17 + ↑s)) ((ann (17 + ↑q)) (Cid.v (amp F)))) = 4 * tt ↑q ↑s ↑r ↑p
  · rw [dot_comm]; /-> ⊢ ((dot (17 + nv)) …) ((ann ↑r) ((ann ↑p) (Cid.v (amp F)))) = 4 * tt ↑q ↑s ↑r ↑p -/ exact Cid.vvoo q s p r (amp F)
  --> r : Cid.O;  s p : Fin nv;  hp : 17 + ↑p < 17 + nv;  hr : ↑r < 17 + ↑p;  q : Fin nv
  --> hq : 17 + ↑q < 17 + nv;  hs : 17 + ↑s < 17 + ↑q
  --> ⊢ ((dot (17 + nv)) ((ann ↑r) ((ann (17 + ↑p)) (Cid.v (amp F))))) ((ann (17 + ↑s)) ((ann (17 + ↑q)) (Cid.v (amp F)))) = 0
  · rw [dot_comm]; /-> ⊢ ((dot (17 + nv)) …) ((ann ↑r) ((ann (17 + ↑p)) (Cid.v (amp F)))) = 0 -/ exact Cid.vvvo ..
  --> r : Fin nv;  s : Cid.O;  p : Fin nv;  hp : 17 + ↑p < 17 + nv;  hr : 17 + ↑r < 17 + ↑p;  q : Cid.O
  --> hq : ↑q < 17 + nv;  hs : ↑s < ↑q
  --> ⊢ ((dot (17 + nv)) ((ann (17 + ↑r)) ((ann (17 + ↑p)) (Cid.v (amp F))))) ((ann ↑s) ((ann ↑q) (Cid.v (amp F)))) = 4 * tt ↑p ↑r ↑s ↑q
  · exact Cid.vvoo p r q s (amp F)
  --> r : Fin nv;  s : Cid.O;  p : Fin nv;  hp : 17 + ↑p < 17 + nv;  hr : 17 + ↑r < 17 + ↑p;  q : Fin nv
  --> hq : 17 + ↑q < 17 + nv;  hs : ↑s < 17 + ↑q
  --> ⊢ ((dot (17 + nv)) ((ann (17 + ↑r)) ((ann (17 + ↑p)) (Cid.v (amp F))))) ((ann ↑s) ((ann (17 + ↑q)) (Cid.v (amp F)))) = 0
  · exact Cid.vvvo ..
  --> r s p : Fin nv;  hp : 17 + ↑p < 17 + nv;  hr : 17 + ↑r < 17 + ↑p;  q : Fin nv;  hq : 17 + ↑q < 17 + nv
  --> hs : 17 + ↑s < 17 + ↑q
  --> ⊢ ((dot (17 + nv)) ((ann (17 + ↑r)) ((ann (17 + ↑p)) (Cid.v (amp F))))) ((ann (17 + ↑s)) ((ann (17 + ↑q)) (Cid.v (amp F)))) = 8 * Cid.Lv p r q s (amp F)
  · exact Cid.vvvv ..
theorem tri (n : ℕ) (g G : ℕ → ℕ → ℝ) (h : ∀ p r, G p r = -G r p) :
    ∑ p ∈ range n, ∑ r ∈ range n, g p r * G p r = ∑ p ∈ range n, ∑ r ∈ range p, (g p r - g r p) * G p r := by
  induction n with
  | zero => simp
  | succ n ih =>
    simp only [sum_range_succ, sum_add_distrib]; rw [ih, show G n n = 0 by linarith [h n n]]
    simp only [h _ n, sub_mul, sum_sub_distrib, mul_neg, sum_neg_distrib]; ring
def tU : ℝ := 1 + 64 * deU
def sysU : Particles 17 := ⟨fun _ => 1, fun x => Ucon / tU + ∑ i, VU 0 96 (x i) / tU + ∑ i, ∑ j ∈ Iio i, 16384 / tU * UK (x i - x j), Pauli 9⟩
theorem sUK : Slow UK := slow_KF Ukt_nn
theorem wsysU : Weight sysU.potential := Slow.weight (
  ((Slow.const _).add (.sum _ fun i _ => ((Vslow 0 96).comp (Tempered.apply i)).div_const _)).add
    (.sum _ fun i _ => .sum _ fun j _ => (sUK.comp ((Tempered.apply i).sub (.apply j))).const_mul _))
theorem atleast (R : Rad.Facts) : AtLeast sysU (quantity / tU) := fun ψ hψ hP => by
  --> ⊢ quantity / tU * ∫ (x : Fin 17 → Space), ψ x ^ 2 ≤ sysU.energy ψ
  have e0 := R.1.2.1; have t0 : 0 < tU := by unfold tU; /-> e0 : 0 < deU  ⊢ 0 < 1 + 64 * deU -/ positivity
  --> e0 : 0 < deU
  have t := hψ.trial
  --> t : Trial ψ
  have h : quantity * _ ≤ _ := reg.atLeast ψ hψ hP
  --> h : quantity * ∫ (x : Fin 17 → Space), ψ x ^ 2 ≤ sys.energy ψ
  have h1 := (Mean.of t reg.weight).le (((Mean.of t wsysU).mul tU).add (.mul deU (.sum univ fun i : Fin 17 => .sum (Iio i) fun j =>
    .of (V := fun x => 1 / ‖x i - x j‖ ^ 2) t (by fun_prop)))) (by
      --> ⊢ ∀ᵐ (x : Config 17), sys.potential x ≤ tU * sysU.potential x + deU * ∑ i, ∑ i_1 < i, 1 / ‖x i - x i_1‖ ^ 2
      filter_upwards [ae_distinct, ae_all_iff.2 (ae_particle ae_off)] with x hx ho
      --> x : Config 17;  hx : ∀ (i j : Fin 17), i ≠ j → x i ≠ x j
      --> ho : ∀ (i : Fin 17) (a : ℕ), 0 < ‖x i - pt (XX a)‖
      have a := sum_le_sum (s := univ) fun i _ => sum_le_sum (s := Iio i) fun j hj => pw_U R (norm_pos_iff.2 (sub_ne_zero.2 (hx i j (mem_Iio.1 hj).ne')))
      --> a : ∑ i, ∑ i_1 < i, yuk ‖x i - x i_1‖ ≤ ∑ i, ∑ i_1 < i, (Rf 14 ‖x i - x i_1‖ + dU0 + deU / ‖x i - x i_1‖ ^ 2)
      have b : ∑ i, vtrue (x i) ≤ ∑ i, (VU 0 96 (x i) + (dB 3 + dB 4 + 2 * dB 5)) := sum_le_sum fun i _ => by
        --> i : Fin 17;  x✝ : i ∈ univ  ⊢ vtrue (x i) ≤ VU 0 96 (x i) + (dB 3 + dB 4 + 2 * dB 5)
        have p (a s) (hs : s < 3) := pw_up R hs (ho i a)
        --> p : ∀ (a s : ℕ), s < 3 → -ZZ s * yuk ‖x i - pt (XX a)‖ ≤ Rf (8 + s) ‖x i - pt (XX a)‖ + dB (3 + s)
        have a := p 0 0 (by omega); have b := p 1 1 (by omega); have c := p 2 2 (by omega); have d := p 3 2 (by omega)
        --> a : -ZZ 0 * yuk ‖x i - pt (XX 0)‖ ≤ Rf (8 + 0) ‖x i - pt (XX 0)‖ + dB (3 + 0)
        --> b : -ZZ 1 * yuk ‖x i - pt (XX 1)‖ ≤ Rf (8 + 1) ‖x i - pt (XX 1)‖ + dB (3 + 1)
        --> c : -ZZ 2 * yuk ‖x i - pt (XX 2)‖ ≤ Rf (8 + 2) ‖x i - pt (XX 2)‖ + dB (3 + 2)
        --> d : -ZZ 2 * yuk ‖x i - pt (XX 3)‖ ≤ Rf (8 + 2) ‖x i - pt (XX 3)‖ + dB (3 + 2)
        have : VU 0 96 (x i) = ∑ a ∈ range 4, RV (8 + min a 2) a (x i) := by simp only [VU, zero_add]; /-> ⊢ ∑ x_1 ∈ range 96, Vc x_1 * gs (Va x_1) (VX x_1) (x i) = ∑ a ∈ range 4, RV (8 + min a 2) a (x i) -/ exact sum24 4 (fun a => 8 + min a 2) id (by omega) (x i)
        simp [this, vtrue, sum_range_succ, RV, ZZ] at a b c d ⊢; linarith
      have k (y) : tU * (16384 / tU * UK y) = Rf 14 ‖y‖ := by simp only [UK, KF, Rf, mul_sum, Unt, Ukc, Ukt]; sums; /-> x✝¹ : ℕ;  x✝ : x✝¹ ∈ range (rn 14)  ⊢ tU * (16384 / tU * (rc 14 x✝¹ / 16384 * Real.exp (-ra 14 x✝¹ * ‖y‖ ^ 2))) = rc 14 x✝¹ * Real.exp (-ra 14 x✝¹ * ‖y‖ ^ 2) -/ field_simp
      simp only [sum_add_distrib, pair_const] at a; rw [sum_add_distrib, sum_const] at b
      --> b : ∑ i, vtrue (x i) ≤ ∑ x_1, VU 0 96 (x x_1) + #univ • (dB 3 + dB 4 + 2 * dB 5)
      --> a : ∑ i, ∑ i_1 < i, yuk ‖x i - x i_1‖ ≤ ∑ x_1, ∑ x_2 < x_1, Rf 14 ‖x x_1 - x x_2‖ + 136 * dU0 + ∑ x_1, ∑ x_2 < x_1, deU / ‖x x_1 - x x_2‖ ^ 2
      simp only [pot_eq, sysU, mul_add, mul_sum, k, mul_div_cancel₀ _ t0.ne', mul_one_div, Ucon]; simp at b; /-> b : ∑ i, vtrue (x i) ≤ ∑ x_1, VU 0 96 (x x_1) + (17 * dB 3 + 17 * dB 4 + 17 * (2 * dB 5))  ⊢ Enn + ∑ i, vtrue (x i) + ∑ i, ∑ j < i, yuk ‖x i - x j‖ ≤ Enn + 136 * dU0 + (17 * dB 3 + 17 * dB 4 + 17 * (2 * dB 5)) + ∑ x_1, VU 0 96 (x x_1) + ∑ x_1, ∑ x_2 < x_1, Rf 14 ‖x x_1 - x x_2‖ + ∑ x_1, ∑ x_2 < x_1, deU / ‖x x_1 - x x_2‖ ^ 2 -/ linarith)
  --> h1 : ∫ (x : Config 17), sys.potential x * ψ x ^ 2 ≤ (tU * ∫ (x : Config 17), sysU.potential x * ψ x ^ 2) + deU * ∑ i, ∑ i_1 < i, ∫ (x : Config 17), 1 / ‖x i - x i_1‖ ^ 2 * ψ x ^ 2
  have h2 : ∑ i : Fin 17, ∑ j ∈ Iio i, ∫ x, 1 / ‖x i - x j‖ ^ 2 * ψ x ^ 2 ≤ 32 * ∑ i, ∫ x, gradSqOf i ψ x := by
    refine le_trans (b := ∑ i : Fin 17, ∑ j ∈ Iio i, (2 * (∫ x, gradSqOf i ψ x) + 2 * ∫ x, gradSqOf j ψ x)) (sum_le_sum fun i _ => sum_le_sum fun j hj => ?_) (le_of_eq ?_)
    --> i : Fin 17;  x✝ : i ∈ univ;  j : Fin 17;  hj : j ∈ Iio i
    --> ⊢ … ≤ (2 * ∫ (x : Config 17), gradSqOf i ψ x) + 2 * ∫ (x : Config 17), gradSqOf j ψ x
    · have a := hardy_pair hψ (mem_Iio.1 hj).ne'; have b := hardy_pair hψ (mem_Iio.1 hj).ne
      --> a : ∫ (x : Config 17), 1 / ‖x i - x j‖ ^ 2 * ψ x ^ 2 ≤ 4 * ∫ (x : Config 17), gradSqOf i ψ x
      --> b : ∫ (x : Config 17), 1 / ‖x j - x i‖ ^ 2 * ψ x ^ 2 ≤ 4 * ∫ (x : Config 17), gradSqOf j ψ x
      conv_lhs at b => enter [2, x]; rw [norm_sub_rev]
      --> b : ∫ (x : Config 17), 1 / ‖x i - x j‖ ^ 2 * ψ x ^ 2 ≤ 4 * ∫ (x : Config 17), gradSqOf j ψ x
      linarith
    --> ⊢ ∑ i, ∑ j < i, ((2 * ∫ (x : Config 17), gradSqOf i ψ x) + 2 * ∫ (x : Config 17), gradSqOf j ψ x) = …
    · simp only [sum_add_distrib]; rw [sum_comm' (f := fun _ j => 2 * ∫ x, gradSqOf j ψ x) (t' := univ) (s' := Ioi) (by simp), ← sum_add_distrib, mul_sum]
      --> ⊢ ∑ x, ((∑ x_1 < x, 2 * ∫ (x_2 : Config 17), gradSqOf x ψ x_2) + ∑ x_1 > x, 2 * ∫ (x_2 : Config 17), gradSqOf x ψ x_2) = ∑ i, 32 * ∫ (x : Config 17), gradSqOf i ψ x
      refine sum_congr rfl fun i _ => ?_
      --> i : Fin 17;  x✝ : i ∈ univ
      --> ⊢ (∑ x < i, 2 * ∫ (x : Config 17), gradSqOf i ψ x) + ∑ x > i, 2 * ∫ (x : Config 17), gradSqOf i ψ x = …
      rw [sum_const, sum_const, ← add_smul, Fin.card_Iio, Fin.card_Ioi, show i.1 + (17 - 1 - i.1) = 16 by omega]; simp; /-> ⊢ 16 * (2 * ∫ (x : Config 17), gradSqOf i ψ x) = 32 * ∫ (x : Config 17), gradSqOf i ψ x -/ ring
  rw [energy_eq reg.weight t] at h; rw [energy_eq wsysU t, div_mul_eq_mul_div, div_le_iff₀ t0]
  --> h : … ≤ ∑ i, (∫ (x : Config 17), gradSqOf i ψ x) / (2 * sys.mass i) + ∫ (x : Fin 17 → Space), sys.potential x * ψ x ^ 2
  --> ⊢ quantity * ∫ (x : Fin 17 → Space), ψ x ^ 2 ≤ (∑ i, (∫ (x : Config 17), gradSqOf i ψ x) / (2 * sysU.mass i) + ∫ (x : Fin 17 → Space), sysU.potential x * ψ x ^ 2) * tU
  simp only [show ∀ i, sys.mass i = 1 from fun _ => rfl, show ∀ i, sysU.mass i = 1 from fun _ => rfl, ← sum_div] at h ⊢
  --> h : … ≤ (∑ i, ∫ (x : Config 17), gradSqOf i ψ x) / (2 * 1) + …
  --> ⊢ … ≤ ((∑ i, ∫ (x : Config 17), gradSqOf i ψ x) / (2 * 1) + …) * tU
  rw [tU] at h1 ⊢; /-> h1 : … ≤ ((1 + 64 * deU) * …) + …  ⊢ … ≤ … * (1 + 64 * deU) -/ linarith [mul_le_mul_of_nonneg_left h2 e0.le]
include F in
theorem upper (R : Rad.Facts) (U : UE.Facts) {E : ℝ} (h : Eup < E * Nrm) (pos : 0 < Nrm) : quantity < E := by
  have e0 := R.1.2.1; have t0 : 0 < tU := by unfold tU; positivity
  --> e0 : 0 < deU
  have hM := F.1.1
  --> hM : 17 + nv = 2 * UM
  have tr (p) : Trial (Uorb p) := trial_cb (trial_prim _)
  have hb : CI.SpinOrbitals (17 + nv) (· % 2) fun p => Uorb (p / 2) := ⟨fun _ _ => tr _, fun p hp q hq s => by
    --> p : ℕ;  hp : p < 17 + nv;  q : ℕ;  hq : q < 17 + nv;  s : p % 2 = q % 2
    --> ⊢ ∫ (y : Space), Uorb (p / 2) y * Uorb (q / 2) y = if p = q then 1 else 0
    change ip _ _ = _; rcases le_total q p with l | l
    --> l : q ≤ p  ⊢ ip (Uorb (p / 2)) (Uorb (q / 2)) = if p = q then 1 else 0
    · rw [ortho U _ (by omega) _ (by omega)]; /-> ⊢ (if p / 2 = q / 2 then 1 else 0) = if p = q then 1 else 0 -/ exact if_congr (by omega) rfl rfl
    --> l : p ≤ q  ⊢ ip (Uorb (p / 2)) (Uorb (q / 2)) = if p = q then 1 else 0
    · rw [ip_comm, ortho U _ (by omega) _ (by omega)]; /-> ⊢ (if q / 2 = p / 2 then 1 else 0) = if p = q then 1 else 0 -/ exact if_congr (by omega) rfl rfl⟩
  have mem := (Cid.v_mem (amp F)).resolve_right (by
    --> ⊢ ¬∃ a b i j, (amp F).t a b i j ≠ 0 ∧ (17 + ↑a) % 2 + (17 + ↑b) % 2 ≠ ↑i % 2 + ↑j % 2
    rintro ⟨a, b, i, j, x, y⟩; apply x; /-> a b : Fin nv;  i j : Cid.O;  x : (amp F).t a b i j ≠ 0;  y : (17 + ↑a) % 2 + (17 + ↑b) % 2 ≠ ↑i % 2 + ↑j % 2  ⊢ (amp F).t a b i j = 0 -/ simp [amp, Numerics.tt, (F.2.1 a a.2 b b.2 i i.2 j j.2).2.2.resolve_right y])
  --> mem : Cid.v (amp F) ∈ sector (17 + nv) (fun x => x % 2) 9 8
  have el := elements_form (S := sysU) (c := Ucon / tU) (v := fun x => VU 0 96 x / tU) (w := fun x y => 16384 / tU * UK (x - y)) (fun _ => rfl)
    ⟨fun _ => rfl, fun y z => by simp only [UK, KF, norm_sub_rev y], ((Vslow 0 96).div_const _).weight,
      fun n i j => ((sUK.comp ((Tempered.apply i).sub (.apply j))).const_mul _).weight⟩
  --> el : Elements (form sysU) (Ucon / tU) (form₁ fun x => VU 0 96 x / tU) fun ρ σ => ∫ (y : Space) (z : Space), ρ y * σ z * (16384 / tU * UK (y - z))
  have a := (atleast R).admits wsysU ((smoothable_pauli 9).admits (trial_wave (v := Cid.v (amp F)) hb) pauli_wave)
  --> a : quantity / tU * ∫ (x : Config 17), wave 17 9 (17 + nv) (fun x => x % 2) (fun p => Uorb (p / 2)) (Cid.v (amp F)) x ^ 2 ≤ sysU.energy (wave 17 9 (17 + nv) (fun x => x % 2) (fun p => Uorb (p / 2)) (Cid.v (amp F)))
  simp only [sq] at a
  --> a : quantity / tU * ∫ (x : Config 17), … * wave 17 9 (17 + nv) (fun x => x % 2) (fun p => Uorb (p / 2)) (Cid.v (amp F)) x ≤ …
  rw [← form_self, element_wave el hb rfl mem mem, overlap_wave (N := 17) hb rfl mem mem, element, eN, div_mul_eq_mul_div, div_le_iff₀ t0, add_mul, add_mul] at a
  refine lt_of_mul_lt_mul_right ((a.trans (add_le_add (add_le_add (le_of_eq (by field_simp)) (le_of_eq ?_)) ?_)).trans_lt h) pos.le
  --> ⊢ (∑ p ∈ range (17 + nv), ∑ q ∈ range (17 + nv), (if p % 2 = q % 2 then form₁ (fun x => VU 0 96 x / tU) (Uorb (p / 2)) (Uorb (q / 2)) else 0) * ((dot (17 + nv)) ((ann p) (Cid.v (amp F)))) ((ann q) (Cid.v (amp F)))) * tU = ∑ p ∈ range (17 + nv), ∑ q ∈ range (17 + nv), (if p % 2 = q % 2 then Uh (p / 2) (q / 2) else 0) * u1 p q
  · simp only [sum_mul]; refine sum_congr rfl fun p hp => sum_congr rfl fun q hq => ?_; rw [mem_range] at hp hq
    --> p : ℕ;  hp : p < 17 + nv;  q : ℕ;  hq : q < 17 + nv
    --> ⊢ (if p % 2 = q % 2 then form₁ (fun x => VU 0 96 x / tU) (Uorb (p / 2)) (Uorb (q / 2)) else 0) * ((dot (17 + nv)) ((ann p) (Cid.v (amp F)))) ((ann q) (Cid.v (amp F))) * tU = (if p % 2 = q % 2 then Uh (p / 2) (q / 2) else 0) * u1 p q
    rw [eu1 F hp hq]; rcases F.1.2 p hp q hq with e | e
    swap; /-> e : u1 p q = 0  ⊢ … * u1 p q * tU = … -/ simp [e]
    --> e : dUpar (q / 2) % 2 = dUpar (p / 2) % 2  ⊢ … * u1 p q * tU = …
    split_ifs; swap; /-> h✝ : ¬p % 2 = q % 2  ⊢ 0 * u1 p q * tU = 0 * u1 p q -/ simp
    --> h✝ : p % 2 = q % 2
    --> ⊢ form₁ (fun x => VU 0 96 x / tU) (Uorb (p / 2)) (Uorb (q / 2)) * u1 p q * tU = Uh (p / 2) (q / 2) * u1 p q
    rw [mul_right_comm]; congr 1; simp only [div_eq_inv_mul]
    --> ⊢ form₁ (fun x => tU⁻¹ * VU 0 96 x) (Uorb (p / 2)) (Uorb (q / 2)) * tU = Uh (p / 2) (q / 2)
    rw [form₁_split ((Vslow 0 96).const_mul _).weight (tr _) (tr _), wp_mul, Uorb, Uorb, e, Kin_cbcb (trial_prim _) (trial_prim _), wp_cbcb (Vslow ..) (rapid_prim _) (rapid_prim _)]
    --> ⊢ (bl (dUn (dUpar (p / 2) % 2)) (dUn (dUpar (p / 2) % 2)) (fun i j => Kin (prim (Uo + dUpar (p / 2) % 2) i) (prim (Uo + dUpar (p / 2) % 2) j)) (UC (p / 2)) (UC (q / 2)) + tU⁻¹ * bl (dUn (dUpar (p / 2) % 2)) (dUn (dUpar (p / 2) % 2)) (fun i j => wp (VU 0 96) (prim (Uo + dUpar (p / 2) % 2) i) (prim (Uo + dUpar (p / 2) % 2) j)) (UC (p / 2)) (UC (q / 2))) * tU = Uh (p / 2) (q / 2)
    simp only [Uh, bl, sum_range, Uh0, Fin.is_lt, and_self, if_true, one_ne_zero, if_false, mul_sum, ← sum_add_distrib, sum_mul]; sums
    --> x✝³ : Fin (dUn (dUpar (p / 2) % 2));  x✝² : x✝³ ∈ univ;  x✝¹ : Fin (dUn (dUpar (p / 2) % 2))
    --> x✝ : x✝¹ ∈ univ  ⊢ (long)
    rw [Kin_prim _ _ (trial_prim ..), lapm_eq, Vpot_eq, ← tU]; simp only [Uo, prim]; field_simp
  clear a
  let g (p q r s : ℕ) : ℝ := if p % 2 = q % 2 ∧ r % 2 = s % 2 then E4 UK (Uorb (p / 2)) (Uorb (q / 2)) (Uorb (r / 2)) (Uorb (s / 2)) else 0
  let G (p r q s) := dot (17 + nv) (ann r (ann p (Cid.v (amp F)))) (ann s (ann q (Cid.v (amp F))))
  have gs (p q r s) : g p q r s = g r s p q := if_congr and_comm (E4_swap Ukt_nn (UrO _) (UrO _) (UrO _) (UrO _)) rfl
  have e : ∑ p ∈ range (17 + nv), ∑ r ∈ range (17 + nv), ∑ q ∈ range (17 + nv), ∑ s ∈ range (17 + nv), g p q r s * G p r q s =
      2 * ∑ p ∈ range (17 + nv), ∑ r ∈ range p, ∑ q ∈ range (17 + nv), ∑ s ∈ range q, (g p q r s - g p s r q) * G p r q s := by
    rw [sum_congr rfl fun p _ => sum_congr rfl fun r _ => tri _ (g p · r ·) (G p r) fun q s => by simp only [G]; /-> p : ℕ;  x✝¹ : p ∈ range (17 + nv);  r : ℕ;  x✝ : r ∈ range (17 + nv);  q s : ℕ  ⊢ ((dot (17 + nv)) ((ann r) ((ann p) (Cid.v (amp F))))) ((ann s) ((ann q) (Cid.v (amp F)))) = -((dot (17 + nv)) ((ann r) ((ann p) (Cid.v (amp F))))) ((ann q) ((ann s) (Cid.v (amp F)))) -/ rw [ann_ann s q, map_neg]]
    --> ⊢ ∑ p ∈ range (17 + nv), ∑ r ∈ range (17 + nv), ∑ p_1 ∈ range (17 + nv), ∑ r_1 ∈ range p_1, (g p p_1 r r_1 - g p r_1 r p_1) * G p r p_1 r_1 = …
    have sw (S : ℕ → Finset ℕ) (f : ℕ → ℕ → ℕ → ℕ → ℝ) : ∑ p ∈ range (17 + nv), ∑ r ∈ S p, ∑ q ∈ range (17 + nv), ∑ s ∈ range q, f p r q s =
        ∑ q ∈ range (17 + nv), ∑ s ∈ range q, ∑ p ∈ range (17 + nv), ∑ r ∈ S p, f p r q s := by
      rw [sum_sigma', sum_comm]; refine sum_congr rfl fun q _ => ?_; rw [sum_comm]; /-> q : ℕ;  x✝ : q ∈ range (17 + nv)  ⊢ ∑ y ∈ range q, ∑ x ∈ (range (17 + nv)).sigma S, f x.fst x.snd q y = … -/ simp only [sum_sigma]
    rw [sw range, sw fun _ => range _, mul_sum]; refine sum_congr rfl fun q _ => ?_; rw [mul_sum]; refine sum_congr rfl fun s _ => ?_
    --> q : ℕ;  x✝¹ : q ∈ range (17 + nv);  s : ℕ;  x✝ : s ∈ range q
    --> ⊢ ∑ p ∈ range (17 + nv), ∑ r ∈ range (17 + nv), (g p q r s - g p s r q) * G p r q s = 2 * ∑ p ∈ range (17 + nv), ∑ r ∈ range p, (g p q r s - g p s r q) * G p r q s
    rw [tri _ _ (G · · q s) fun p r => by simp only [G]; rw [ann_ann r p, map_neg]; rfl]; simp only [mul_sum]
    --> ⊢ ∑ p ∈ range (17 + nv), ∑ r ∈ range p, (g p q r s - g p s r q - (g r q p s - g r s p q)) * G p r q s = ∑ x ∈ range (17 + nv), ∑ i ∈ range x, 2 * ((g x q i s - g x s i q) * G x i q s)
    refine sum_congr rfl fun p _ => sum_congr rfl fun r _ => ?_; rw [gs r, gs r]; /-> p : ℕ;  x✝¹ : p ∈ range (17 + nv);  r : ℕ;  x✝ : r ∈ range p  ⊢ (g p q r s - g p s r q - (g p s r q - g p q r s)) * G p r q s = 2 * ((g p q r s - g p s r q) * G p r q s) -/ ring
  refine le_of_eq_of_le (b := 8192 * ∑ p ∈ range (17 + nv), ∑ r ∈ range (17 + nv), ∑ q ∈ range (17 + nv), ∑ s ∈ range (17 + nv), g p q r s * G p r q s) ?_ ?_
  · simp only [sum_div, sum_mul, mul_sum]; refine sum_congr rfl fun p _ => ?_; rw [sum_comm]; sums
    --> p : ℕ;  x✝⁶ : p ∈ range (17 + nv);  x✝⁵ : ℕ;  x✝⁴ : x✝⁵ ∈ range (17 + nv);  x✝³ : ℕ
    --> x✝² : x✝³ ∈ range (17 + nv);  x✝¹ : ℕ;  x✝ : x✝¹ ∈ range (17 + nv)
    --> ⊢ (if p % 2 = x✝³ % 2 ∧ x✝⁵ % 2 = x✝¹ % 2 then ∫ (y : Space) (z : Space), (Uorb (p / 2) * Uorb (x✝³ / 2)) y * (Uorb (x✝⁵ / 2) * Uorb (x✝¹ / 2)) z * (16384 / tU * UK (y - z)) else 0) * ((dot (17 + nv)) ((ann x✝⁵) ((ann p) (Cid.v (amp F))))) ((ann x✝¹) ((ann x✝³) (Cid.v (amp F)))) / 2 * tU = 8192 * (g p x✝³ x✝⁵ x✝¹ * G p x✝⁵ x✝³ x✝¹)
    simp only [g, G, E4, G2, mul_left_comm _ (16384 / tU), integral_const_mul]; split_ifs
    --> h✝ : p % 2 = x✝³ % 2 ∧ x✝⁵ % 2 = x✝¹ % 2
    --> ⊢ (16384 / tU * ∫ (a : Space) (a_1 : Space), (Uorb (p / 2) * Uorb (x✝³ / 2)) a * (Uorb (x✝⁵ / 2) * Uorb (x✝¹ / 2)) a_1 * UK (a - a_1)) * … / 2 * tU = 8192 * ((∫ (x : Space) (y : Space), (Uorb (p / 2) * Uorb (x✝³ / 2)) x * (Uorb (x✝⁵ / 2) * Uorb (x✝¹ / 2)) y * UK (x - y)) * ((dot (17 + nv)) ((ann x✝⁵) ((ann p) (Cid.v (amp F))))) ((ann x✝¹) ((ann x✝³) (Cid.v (amp F)))))
    · field_simp; /-> ⊢ (16384 * …) * … = (∫ (a : Space) (a_1 : Space), (Uorb (p / 2) * Uorb (x✝³ / 2)) a * (Uorb (x✝⁵ / 2) * Uorb (x✝¹ / 2)) a_1 * UK (a - a_1)) * … * 2 * 8192 -/ ring
    --> h✝ : ¬(p % 2 = x✝³ % 2 ∧ x✝⁵ % 2 = x✝¹ % 2)
    --> ⊢ 0 * … / 2 * tU = 8192 * (0 * ((dot (17 + nv)) ((ann x✝⁵) ((ann p) (Cid.v (amp F))))) ((ann x✝¹) ((ann x✝³) (Cid.v (amp F)))))
    · simp
  --> ⊢ 8192 * ∑ p ∈ range (17 + nv), ∑ r ∈ range (17 + nv), ∑ q ∈ range (17 + nv), ∑ s ∈ range (17 + nv), g p q r s * G p r q s ≤ 16384 * ∑ p ∈ range (17 + nv), ∑ r ∈ range p, ∑ q ∈ range (17 + nv), ∑ s ∈ range q, if p % 2 + r % 2 = q % 2 + s % 2 ∧ (dUpar (p / 2) + dUpar (q / 2) + dUpar (r / 2) + dUpar (s / 2)) % 2 = 0 then uterm p r q s (u2 p r q s) else 0
  rw [e, ← mul_assoc, show (8192 : ℝ) * 2 = 16384 by norm_num]
  --> ⊢ 16384 * ∑ p ∈ range (17 + nv), ∑ r ∈ range p, ∑ q ∈ range (17 + nv), ∑ s ∈ range q, (g p q r s - g p s r q) * G p r q s ≤ …
  refine mul_le_mul_of_nonneg_left (sum_le_sum fun p hp => sum_le_sum fun r hr => sum_le_sum fun q hq => sum_le_sum fun s hs => ?_) (by norm_num)
  --> p : ℕ;  hp : p ∈ range (17 + nv);  r : ℕ;  hr : r ∈ range p;  q : ℕ;  hq : q ∈ range (17 + nv);  s : ℕ
  --> hs : s ∈ range q  ⊢ (g p q r s - g p s r q) * G p r q s ≤ …
  rw [mem_range] at hp hq hr hs; rw [show G p r q s = _ from eu2 F hp hq hr hs]
  --> hp : p < 17 + nv;  hr : r < p;  hq : q < 17 + nv;  hs : s < q
  --> ⊢ (g p q r s - g p s r q) * u2 p r q s ≤ …
  split_ifs with c
  --> c : p % 2 + r % 2 = q % 2 + s % 2 ∧ (dUpar (p / 2) + dUpar (q / 2) + dUpar (r / 2) + dUpar (s / 2)) % 2 = 0
  --> ⊢ (g p q r s - g p s r q) * u2 p r q s ≤ uterm p r q s (u2 p r q s)
  · have k (q s) (hq : q < 17 + nv) (hs : s < 17 + nv) : |gso p q r s - g p q r s| ≤ dUeps * (Uw (p / 2) * Uw (q / 2) * (Uw (r / 2) * Uw (s / 2))) := by
      have := UEE_ap U (fun p hp k hk => by simpa [Ueta, UCn] using val_rnd ((U.2.1.1 p hp).2 k hk) 0) (parU U) (r := p / 2) (s := q / 2) (q := r / 2) (p := s / 2) (by omega) (by omega) (by omega) (by omega)
      --> this : |val (UEE (p / 2) (q / 2) (r / 2) (s / 2)) - E4 UK (Uorb (p / 2)) (Uorb (q / 2)) (Uorb (r / 2)) (Uorb (s / 2))| ≤ dUeps * (Uw (p / 2) * Uw (q / 2) * (Uw (r / 2) * Uw (s / 2)))
      simp only [gso, g]; split_ifs; exact this; /-> h✝ : ¬(p % 2 = q % 2 ∧ r % 2 = s % 2)  ⊢ |0 - 0| ≤ dUeps * (Uw (p / 2) * Uw (q / 2) * (Uw (r / 2) * Uw (s / 2))) -/ simpa using (abs_nonneg _).trans this
    have x := abs_le.1 (k q s hq (by omega)); have y := abs_le.1 (k s q (by omega) hq)
    --> x : -(dUeps * (Uw (p / 2) * Uw (q / 2) * (Uw (r / 2) * Uw (s / 2)))) ≤ gso p q r s - g p q r s ∧ gso p q r s - g p q r s ≤ dUeps * (Uw (p / 2) * Uw (q / 2) * (Uw (r / 2) * Uw (s / 2)))
    --> y : -(dUeps * (Uw (p / 2) * Uw (s / 2) * (Uw (r / 2) * Uw (q / 2)))) ≤ gso p s r q - g p s r q ∧ gso p s r q - g p s r q ≤ dUeps * (Uw (p / 2) * Uw (s / 2) * (Uw (r / 2) * Uw (q / 2)))
    rw [uterm, ← sub_le_iff_le_add', ← sub_mul]; refine (le_abs_self _).trans ?_
    --> ⊢ |(g p q r s - g p s r q - (gso p q r s - gso p s r q)) * u2 p r q s| ≤ 2 * dUeps * (Uw (p / 2) * Uw (q / 2) * (Uw (r / 2) * Uw (s / 2))) * |u2 p r q s|
    rw [abs_mul]; /-> ⊢ |g p q r s - g p s r q - (gso p q r s - gso p s r q)| * |u2 p r q s| ≤ … -/ refine mul_le_mul_of_nonneg_right (abs_le.2 ⟨?_, ?_⟩) (abs_nonneg _) <;> linarith [x.1, x.2, y.1, y.2]
  --> c : ¬(p % 2 + r % 2 = q % 2 + s % 2 ∧ (dUpar (p / 2) + dUpar (q / 2) + dUpar (r / 2) + dUpar (s / 2)) % 2 = 0)
  --> ⊢ (g p q r s - g p s r q) * u2 p r q s ≤ 0
  · have z (q s) (c : ¬(p % 2 + r % 2 = q % 2 + s % 2 ∧ (dUpar (p / 2) + dUpar (q / 2) + dUpar (r / 2) + dUpar (s / 2)) % 2 = 0)) : g p q r s = 0 :=
      ite_eq_right_iff.2 fun h => E4_par (parU U _) (parU U _) (parU U _) (parU U _) (by omega)
    rw [z q s c, z s q (by omega)]; /-> ⊢ (0 - 0) * u2 p r q s ≤ 0 -/ simp
end Y
end
end

-- Module Main
def Main.Facts : Prop :=
  (((-(79.3441 : ℝ)) ≤ (Numerics.«Elow»)) ∧ (((0 : ℝ) < Numerics.«Nrm») ∧ (((Numerics.«Eup» / Numerics.«Nrm»)) < (-(78.114 : ℝ))))) ∧
  True
theorem Facts.Rad (h : _root_.Facts) : Rad.Facts := …  -- left out, as it's much like another proof
theorem Facts.One (h : _root_.Facts) : One.Facts := …  -- left out, as it's much like another proof
theorem Facts.WE (h : _root_.Facts) : WE.Facts :=
  ⟨h.2.2.2.2.2.2.2.2.2.2.2.2.2.2.2.2.1, trivial⟩
theorem Facts.Sdp (h : _root_.Facts) : Sdp.Facts := …  -- left out, as it's much like another proof
theorem Facts.Two (h : _root_.Facts) : Two.Facts := …  -- left out, as it's much like another proof
theorem Facts.Iv (h : _root_.Facts) : Iv.Facts :=
  ⟨h.2.2.2.2.2.2.2.2.2.2.2.2.2.2.2.2.2.2.2.2.2.2.2.2.2.2.2.1, h.2.2.2.2.2.2.2.2.2.2.2.2.2.2.2.2.2.2.2.2.2.2.2.2.2.2.2.2.1, trivial⟩
theorem Facts.Low (h : _root_.Facts) : Low.Facts := …  -- left out, as it's much like another proof
theorem Facts.UE (h : _root_.Facts) : UE.Facts :=
  ⟨h.2.2.2.2.2.2.2.2.2.2.2.2.2.2.2.2.2.2.2.2.2.2.2.2.2.2.2.2.2.2.2.2.1, h.2.2.2.2.2.2.2.2.2.2.2.2.2.2.2.2.2.2.2.2.2.2.2.2.2.2.2.2.2.2.2.2.2.1, trivial⟩
theorem Facts.Up (h : _root_.Facts) : Up.Facts :=
  ⟨h.2.2.2.2.2.2.2.2.2.2.2.2.2.2.2.2.2.2.2.2.2.2.2.2.2.2.2.2.2.2.2.2.2.2.1, h.2.2.2.2.2.2.2.2.2.2.2.2.2.2.2.2.2.2.2.2.2.2.2.2.2.2.2.2.2.2.2.2.2.2.2.1, trivial⟩
theorem Facts.Main (h : _root_.Facts) : Main.Facts :=
  ⟨h.2.2.2.2.2.2.2.2.2.2.2.2.2.2.2.2.2.2.2.2.2.2.2.2.2.2.2.2.2.2.2.2.2.2.2.2.1, trivial⟩
section
theorem main : Facts → Claim (-79.3441) ∧ ¬Claim (-78.114) := fun h =>
  ⟨h.Main.1.1.trans (Y.lower h.Rad h.One h.WE h.Sdp h.Two h.Iv h.Low),
   not_le.2 (Y.upper h.Up h.Rad h.UE ((div_lt_iff₀ h.Main.1.2.1).1 h.Main.1.2.2) h.Main.1.2.1)⟩
end
```
